# The best site for a proton on LiO₂: bounds proved in Lean

## Problem

I want rigorous lower and upper bounds on the infimum of the ground-state energy of LiO₂ (19 electrons) together with a proton, in hartree, over all positions of the added nucleus. The other nuclei stay at the positions that the Lean file below lists in bohr. The Hamiltonian is the nonrelativistic Coulomb one, with point nuclei clamped at each geometry, and the energy includes their repulsion.

## Result

The exact value is between -167.3197 and -157.4255. The bounds differ by 5.9% of the size of the lower one.

## The claim in Lean 4

```lean
import Mathlib

open MeasureTheory

abbrev Space := EuclideanSpace ℝ (Fin 3)

/-- `N` quantum particles: their masses, their potential energy, and a condition on their wave function. -/
structure Particles (N : ℕ) where
  mass : Fin N → ℝ
  potential : (Fin N → Space) → ℝ
  Allowed : ((Fin N → Space) → ℝ) → Prop

def Particles.IsState {N : ℕ} (S : Particles N) (ψ : (Fin N → Space) → ℝ) : Prop :=
  ContDiff ℝ (⊤ : ℕ∞) ψ ∧ HasCompactSupport ψ ∧ S.Allowed ψ ∧ ∫ x, ψ x ^ 2 = 1

noncomputable def kinetic {N : ℕ} (mass : Fin N → ℝ) (ψ : (Fin N → Space) → ℝ)
    (x : Fin N → Space) : ℝ :=
  ∑ i, ∑ k, fderiv ℝ ψ x (Pi.single i (EuclideanSpace.single k 1)) ^ 2 / (2 * mass i)

noncomputable def Particles.energy {N : ℕ} (S : Particles N) (ψ : (Fin N → Space) → ℝ) : ℝ :=
  ∫ x, (kinetic S.mass ψ x + S.potential x * ψ x ^ 2)

noncomputable def Particles.groundEnergy {N : ℕ} (S : Particles N) : ℝ :=
  sInf (S.energy '' {ψ | S.IsState ψ})

/-- The Pauli principle for electrons, of which the first `up` have spin up and the rest spin down. -/
def Pauli {N : ℕ} (up : ℕ) (ψ : (Fin N → Space) → ℝ) : Prop :=
  ∀ i j : Fin N, i ≠ j → (i.val < up ↔ j.val < up) → ∀ x, ψ (x ∘ Equiv.swap i j) = -ψ x

/-- The Coulomb energy of electrons at `x`, among nuclei given as (charge, position). -/
noncomputable def coulomb {N : ℕ} (nuclei : List (ℝ × Space)) (x : Fin N → Space) : ℝ :=
  ∑ i, ((∑ j ∈ Finset.Iio i, 1 / ‖x i - x j‖) - (nuclei.map fun n => n.1 / ‖x i - n.2‖).sum)

/-- The Coulomb repulsion of the nuclei, with each pair counted once. -/
noncomputable def nuclearRepulsion : List (ℝ × Space) → ℝ
  | [] => 0
  | n :: rest => (rest.map fun m => n.1 * m.1 / ‖n.2 - m.2‖).sum + nuclearRepulsion rest

/-- `N` electrons, `up` of them with spin up, among fixed nuclei. -/
noncomputable def molecule (N up : ℕ) (nuclei : List (ℝ × Space)) : Particles N where
  mass _ := 1
  potential x := coulomb nuclei x + nuclearRepulsion nuclei
  Allowed := Pauli up

/-- The same particles, with a further condition on their wave function. -/
def Particles.restrict {N : ℕ} (S : Particles N) (P : ((Fin N → Space) → ℝ) → Prop) : Particles N :=
  { S with Allowed := fun ψ => S.Allowed ψ ∧ P ψ }

/-- The same particles, with `V` added to their potential energy. -/
def Particles.perturb {N : ℕ} (S : Particles N) (V : (Fin N → Space) → ℝ) : Particles N :=
  { S with potential := fun x => S.potential x + V x }

/-- The energy levels, by the min-max principle. They are counted from 0, with multiplicity. -/
noncomputable def Particles.level {N : ℕ} (S : Particles N) (k : ℕ) : ℝ :=
  sInf {E | ∃ ψ : Fin (k + 1) → (Fin N → Space) → ℝ, ∀ c : Fin (k + 1) → ℝ, ∑ a, c a ^ 2 = 1 →
    S.IsState (∑ a, c a • ψ a) ∧ S.energy (∑ a, c a • ψ a) ≤ E}

noncomputable def mean {N : ℕ} (f ψ : (Fin N → Space) → ℝ) : ℝ :=
  ∫ x, f x * ψ x ^ 2

/-- The value of `A` in the ground state, or its least value if there are several: the lower limit of
`A ψ` as the energy of `ψ` tends to the lowest. -/
noncomputable def Particles.groundValue {N : ℕ} (S : Particles N) (A : ((Fin N → Space) → ℝ) → ℝ) : ℝ :=
  sSup {a | ∃ ε > 0, ∀ ψ, S.IsState ψ → S.energy ψ ≤ S.groundEnergy + ε → a ≤ A ψ}

noncomputable def nuclei : List (ℝ × Space) :=
  [(8, !₂[-1.279, 0, -0.491]), (8, !₂[1.279, 0, -0.491]), (3, !₂[0, 0, 2.616])]

noncomputable def quantity : ℝ :=
  sInf ((fun p => (molecule 19 10 ((1, p) :: nuclei)).groundEnergy) '' {p | ∀ n ∈ nuclei, p ≠ n.2})

def Claim (bound : ℝ) : Prop :=
  bound ≤ quantity
```

## Numerical facts

These assertions were checked in ball arithmetic. The proof assumes them, as the proposition `Facts` about exact real numbers, with their definitions in the namespace `Numerics`. A body of `...` stands for an array in the certificate.

```python
def fN(s:Nat,k:Nat,i:Nat)->Nat: ...
def ix(s:Nat,k:Nat,a:Nat)->Nat: ...
def sz(i:Nat)->Nat: ...
def nf(l:Nat,k:Nat)->Nat: ...
def fE(s:Nat,k:Nat,i:Nat)->Real: ...
def fC(s:Nat,k:Nat,i:Nat)->Real: ...
def fS(s:Nat,k:Nat,i:Nat)->Real: ...
@table(7400)
def Tt(i:Nat)->Nat:
    return 0 if i==0 else Tt(i-1)+i
@table(Tt(7300))
def ti(n:Nat)->Nat:
    return 0 if n==0 else (ti(n-1)+1 if Tt(ti(n-1)+1)<=n else ti(n-1))
def tj(n:Nat)->Nat:
    return n-Tt(ti(n))
def tri(i:Nat,j:Nat)->Nat:
    return Tt(max(i,j))+min(i,j)
def hgo(m:Nat,k:Nat,a:Real,x:Real,p:Real,q:Real)->Real:
    return q if m==0 else hgo(m-1,k+1,a,x,q,a*(x*q+k*p))
def hpo(n:Nat,a:Real,x:Real)->Real:
    return hgo(n,0,-(2*a),x,0,1)
def hg(n:Nat,a:Real,x:Real)->Real:
    return hpo(n,a,x)*exp(-(a*x**2))
def eco(k:Nat,n:Nat,a:Real,b:Real,t:Nat)->Real:
    return (real(1) if t==0 else 0) if k==0 else (1 if k<=n else -1)*eco(k-1,n,a,b,t)+(0 if t==0 else (a if k<=n else b)*eco(k-1,n,a,b,t-1))
def pE(n:Nat,a:Real,x:Real,m:Nat,b:Real,y:Real,t:Nat)->Real:
    return eco(n+m,n,a/(a+b),b/(a+b),t)*hg(n+m-t,a*b/(a+b),y-x)
@table(3,3,nf(3,3))
def fA(s:Nat,k:Nat,i:Nat)->Real:
    return 0.08+abs(fE(s,k,i))
def pC(d:Nat,s:Nat,r:Nat,k:Nat,i:Nat,j:Nat,t:Nat)->Real:
    return fS(s,k,i)*fS(r,k,j)*pE(fN(s,k,i)+d,fA(s,k,i),fC(s,k,i),fN(r,k,j)+d,fA(r,k,j),fC(r,k,j),t)
def pA(s:Nat,r:Nat,k:Nat,i:Nat,j:Nat)->Real:
    return fA(s,k,i)+fA(r,k,j)
def pP(s:Nat,r:Nat,k:Nat,i:Nat,j:Nat)->Real:
    return (fA(s,k,i)*fC(s,k,i)+fA(r,k,j)*fC(r,k,j))/pA(s,r,k,i,j)
def pL(d:Nat,s:Nat,r:Nat,k:Nat,i:Nat,j:Nat)->Nat:
    return fN(s,k,i)+d+(fN(r,k,j)+d)+1
def frc(a:Real,b:Real)->Real:
    return 0 if a+b==0 else b/(a+b)
def wI(d:Nat,s:Nat,r:Nat,k:Nat,i:Nat,j:Nat,a:Real,x:Real,b:Real,y:Real)->Real:
    f=frc(a,b)
    p=pA(s,r,k,i,j)
    c=p*(a+b)/(p+(a+b))
    z=x+(y-x)*f-pP(s,r,k,i,j)
    return sqrt(pi/(p+(a+b)))*exp(-(a*f*(x-y)**2)+-(c*z**2))*sum((pC(d,s,r,k,i,j,t)*hpo(t,c,z)) for t in range(pL(d,s,r,k,i,j)))
def eI(s:Nat,k:Nat,i:Nat,j:Nat,m:Nat,n:Nat,a:Real)->Real:
    p=pA(s,s,k,i,j)
    q=pA(s,s,k,m,n)
    d=p*q+a*(p+q)
    c=p*q*a/d
    z=pP(s,s,k,m,n)-pP(s,s,k,i,j)
    return pi/sqrt(d)*exp(-(c*z**2))*sum((pC(0,s,s,k,m,n,u)*(-1)**u*sum((pC(0,s,s,k,i,j,t)*hpo(t+u,c,z)) for t in range(pL(0,s,s,k,i,j)))) for u in range(pL(0,s,s,k,m,n)))
def ggI(n:Nat,p:Real,x:Real,m:Nat,q:Real,y:Real,a:Real)->Real:
    return pi/sqrt(p*q+a*(p+q))*((-1)**m*hg(n+m,p*q*a/(p*q+a*(p+q)),y-x))
def prim(n:Nat,c:Real,x:Real)->Real:
    return sqrt(pi)/(2*sqrt(c))*erf(sqrt(c)*x) if n==0 else hg(n-1,c,x)
def prim2(c:Real,x:Real)->Real:
    return x*prim(0,c,x)+hg(0,c,x)/(2*c)
@table(2,3,3,nf(3,3),nf(3,3))
def oI(d:Nat,s:Nat,k:Nat,i:Nat,j:Nat)->Real:
    return wI(d,s,s,k,i,j,0,0,0,0)
def ovl(s:Nat,a:Nat,b:Nat)->Real:
    return ((oI(0,s,0,ix(s,0,a),ix(s,0,b)))*(oI(0,s,1,ix(s,1,a),ix(s,1,b)))*(oI(0,s,2,ix(s,2,a),ix(s,2,b))))
def kin(s:Nat,a:Nat,b:Nat)->Real:
    return sum((((oI(1 if k==0 else 0,s,0,ix(s,0,a),ix(s,0,b)))*(oI(1 if k==1 else 0,s,1,ix(s,1,a),ix(s,1,b)))*(oI(1 if k==2 else 0,s,2,ix(s,2,a),ix(s,2,b))))) for k in range(3))
@table(3,3)
def RN(a:Nat,k:Nat)->Real:
    return (-1.279 if a==0 else 1.279 if a==1 else 0) if k==0 else 0 if k==1 else (-0.491 if a<2 else 2.616)
def ZN(a:Nat)->Real:
    return real(8) if a<2 else real(3) if a==2 else 1
def par(i:Nat)->Real: ...
def wC_(t:Nat)->Real: ...
def wT_(t:Nat)->Real: ...
def kC(t:Nat)->Real: ...
def kT_(t:Nat)->Real: ...
def bC(a:Nat,t:Nat)->Real: ...
def bT_(a:Nat,t:Nat)->Real: ...
def uC(t:Nat)->Real: ...
def uT_(t:Nat)->Real: ...
def sC(t:Nat)->Real: ...
def muA(a:Nat)->Real: ...
def thA(a:Nat)->Real: ...
def txA_(a:Nat)->Real: ...
def mjC_(a:Nat,t:Nat)->Real: ...
def mjT_(t:Nat)->Real: ...
def mj0(a:Nat)->Real: ...
def hC_(t:Nat)->Real: ...
def hT_(t:Nat)->Real: ...
def hiC(t:Nat)->Real: ...
def hiT_(t:Nat)->Real: ...
def loC(t:Nat)->Real: ...
def loT_(t:Nat)->Real: ...
def ffC(a:Nat,i:Nat)->Real: ...
def cP(c:Nat,i:Nat)->Real: ...
def cQ(c:Nat,t:Nat)->Real: ...
def cY_(c:Nat,t:Nat)->Real: ...
def cT_(c:Nat,t:Nat)->Real: ...
def cX(c:Nat,i:Nat,t:Nat)->Real: ...
def xT_(t:Nat)->Real: ...
def uA_(t:Nat)->Nat: ...
def cA_(c:Nat)->Nat: ...
nW=sz(0)
nK=sz(1)
nU=sz(2)
nJ=sz(3)
nH=sz(4)
nHi=sz(5)
nLo=sz(6)
nC=sz(7)
nXp=sz(8)
nP=sz(9)
nM=sz(10)
nG=sz(11)
nL=sz(12)
nS=sz(13)
nSg=sz(14)
nA=sz(15)
nB=sz(16)
nF=sz(17)
n2=sz(18)
n3=sz(19)
nV=sz(20)
nO=sz(21)
nUp=sz(22)
sigma=par(0)
a0=abs(par(1))
k0=abs(par(2))
tp=par(3)
beta=exp(par(4))
h0=abs(par(5))
V00=par(6)
M00=par(7)
rFar=abs(par(8))
def wC(t:Nat)->Real:
    return abs(wC_(t))
@table(nW)
def wT(t:Nat)->Real:
    return exp(wT_(t))
def kT(t:Nat)->Real:
    return abs(kT_(t))
def bT(a:Nat,t:Nat)->Real:
    return exp(bT_(a,t))
def uT(t:Nat)->Real:
    return 0 if t==0 else abs(uT_(t))
def uA(t:Nat)->Nat:
    return t if t<3 else uA_(t)%3
def txA(a:Nat)->Real:
    return abs(txA_(a))
def mjC(a:Nat,t:Nat)->Real:
    return abs(mjC_(a,t))
def mjT(t:Nat)->Real:
    return abs(mjT_(t))
def hC(t:Nat)->Real:
    return abs(hC_(t))
@table(nH)
def hT(t:Nat)->Real:
    return exp(hT_(t))
def hiT(t:Nat)->Real:
    return abs(hiT_(t))
def loT(t:Nat)->Real:
    return abs(loT_(t))
def cY(c:Nat,t:Nat)->Real:
    return abs(cY_(c,t))
def cT(c:Nat,t:Nat)->Real:
    return abs(cT_(c,t))
def xT(t:Nat)->Real:
    return abs(xT_(t))
def cA(c:Nat)->Nat:
    return 1 if cA_(c)==1 else 2
@table(3,nW)
def vC(a:Nat,t:Nat)->Real:
    return wC(t)*bC(a,t)*sqrt(4*wT(t)/(2*wT(t)+bT(a,t)))**3
@table(3,nW)
def vT(a:Nat,t:Nat)->Real:
    return 2*wT(t)*bT(a,t)/(2*wT(t)+bT(a,t))
gm=(1/2-sum((thA(a)) for a in range(3)))/a0-1
mu=sum((muA(a)) for a in range(3))-(1+gm)*k0
def rI(y:Nat,g:Nat)->Nat:
    return ((0 if g==0 else 0 if g==1 else 0 if g==2 else 0 if g==3 else 1) if y==0 else (0 if g==0 else 0 if g==1 else 0 if g==2 else 0 if g==3 else 0 if g==4 else 0 if g==5 else 0 if g==6 else 1) if y==1 else (0 if g==0 else 0 if g==1 else 0 if g==2 else 0 if g==3 else 0 if g==4 else 1) if y==2 else (0 if g==0 else 0 if g==1 else 0 if g==2 else 0) if y==3 else (0 if g==0 else 0) if y==4 else (0 if g==0 else 0 if g==1 else 0 if g==2 else 0) if y==5 else (0 if g==0 else 0 if g==1 else 0 if g==2 else 0) if y==6 else (0 if g==0 else 0 if g==1 else 2 if g==2 else 2 if g==3 else 3 if g==4 else 1 if g==5 else 1 if g==6 else 0 if g==7 else 0 if g==8 else 1 if g==9 else 0 if g==10 else 0 if g==11 else 1 if g==12 else 0 if g==13 else 0 if g==14 else 0 if g==15 else 0 if g==16 else 1 if g==17 else 1 if g==18 else 0 if g==19 else 0 if g==20 else 0 if g==21 else 1 if g==22 else 0 if g==23 else 1) if y==7 else (0 if g==0 else 0 if g==1 else 2 if g==2 else 2 if g==3 else 3 if g==4 else 1 if g==5 else 1 if g==6 else 0 if g==7 else 0 if g==8 else 1 if g==9 else 0 if g==10 else 0 if g==11 else 1 if g==12 else 0 if g==13 else 0 if g==14 else 0 if g==15 else 0 if g==16 else 1 if g==17 else 1 if g==18 else 0 if g==19 else 0 if g==20 else 0 if g==21 else 1 if g==22 else 0 if g==23 else 1))
# Left out here: 4 repetitive lines, which define rJ, rM.

def rN(y:Nat,g:Nat)->Nat:
    return ((1 if g==0 else 1 if g==1 else nW if g==2 else 1 if g==3 else nK) if y==0 else (nW if g==0 else nU if g==1 else 1 if g==2 else 1 if g==3 else 1 if g==4 else 1 if g==5 else 1 if g==6 else 1) if y==1 else (nHi if g==0 else 1 if g==1 else 1 if g==2 else 1 if g==3 else 1 if g==4 else 1) if y==2 else (nJ if g==0 else 1 if g==1 else nU if g==2 else 1) if y==3 else (1 if g==0 else nLo) if y==4 else (1 if g==0 else 1 if g==1 else nH if g==2 else nH) if y==5 else (1 if g==0 else nW if g==1 else 1 if g==2 else 1) if y==6 else (1 if g==0 else 1 if g==1 else 1 if g==2 else 1 if g==3 else 1 if g==4 else 1 if g==5 else 1 if g==6 else 1 if g==7 else 1 if g==8 else 1 if g==9 else nW if g==10 else nW if g==11 else nW if g==12 else 2 if g==13 else 2 if g==14 else nXp if g==15 else nXp if g==16 else nXp if g==17 else nXp if g==18 else nXp if g==19 else nXp if g==20 else nXp if g==21 else nXp if g==22 else nXp if g==23 else nXp) if y==7 else (1 if g==0 else 1 if g==1 else 1 if g==2 else 1 if g==3 else 1 if g==4 else 1 if g==5 else 1 if g==6 else 1 if g==7 else 1 if g==8 else 1 if g==9 else nW if g==10 else nW if g==11 else nW if g==12 else 2 if g==13 else 2 if g==14 else nXp if g==15 else nXp if g==16 else nXp if g==17 else nXp if g==18 else nXp if g==19 else nXp if g==20 else nXp if g==21 else nXp if g==22 else nXp if g==23 else nXp))
def rC(y:Nat,c:Nat,g:Nat,t:Nat)->Real:
    return ((real(1) if g==0 else real(sigma) if g==1 else real(-wC(t)) if g==2 else real(2) if g==3 else real(kC(t))) if y==0 else (real(vC(c,t)) if g==0 else real(-((uC(t)) if uA(t)==c else 0)) if g==1 else real(-muA(c)) if g==2 else real(-ZN(c)) if g==3 else real(2*(ZN(c)*0.5005)) if g==4 else real(-(2*(ZN(c)*0.5005*txA(c)))) if g==5 else real(2000*(ZN(c)*0.5005)) if g==6 else real(1000000*thA(c))) if y==1 else (real(hiC(t)) if g==0 else real(-1) if g==1 else real(2*0.5005) if g==2 else real(-(2*(0.5005*txA(3)))) if g==3 else real(2000*0.5005) if g==4 else real(1000000*thA(3))) if y==2 else (real(mjC(c,t)) if g==0 else real(mj0(c)) if g==1 else real(((uC(t)) if uA(t)==c else 0)) if g==2 else real(-sC(c))) if y==3 else (real(1) if g==0 else real(-loC(t))) if y==4 else (real(k0*h0-1) if g==0 else real(a0*h0) if g==1 else real(k0*hC(t)) if g==2 else real(a0*hC(t))) if y==5 else (real(ZN(c)) if g==0 else real(-(cQ(0,t)*vC(c,t))) if g==1 else real(ffC(c,0)) if g==2 else real(abs(ffC(c,1)))) if y==6 else (real(cP(c,0)) if g==0 else real(V00) if g==1 else real(cP(c,2)) if g==2 else real(M00) if g==3 else real(tp*a0) if g==4 else real(tp*k0+sC(0)) if g==5 else real(cP(c,7)) if g==6 else real(-1) if g==7 else real(-2) if g==8 else real(-1) if g==9 else real(cQ(c,t)*wC(t)) if g==10 else real(2*(cQ(c,t)*wC(t))) if g==11 else real(cQ(c,t)*wC(t)) if g==12 else real(cY(c,t)*exp(-(cT(c,t)*cP(c,4)))) if g==13 else real(2*(cY(c,t)*exp(-(cT(c,t)*cP(c,4))))) if g==14 else real(2*cX(c,1,t)) if g==15 else real(-(2*(cX(c,1,t)*xT(t)))) if g==16 else real(2*cX(c,0,t)) if g==17 else real(-(2*(cX(c,0,t)*xT(t)))) if g==18 else real(4*cX(c,2,t)) if g==19 else real(-(4*(cX(c,2,t)*xT(t)))) if g==20 else real(2*cX(c,1,t)) if g==21 else real(2*cX(c,2,t)) if g==22 else real(2*cX(c,2,t)) if g==23 else real(2*cX(c,0,t))) if y==7 else (real(cP(c,0)) if g==0 else real(V00) if g==1 else real(cP(c,2)) if g==2 else real(M00) if g==3 else real(tp*a0) if g==4 else real(tp*k0+sC(0)) if g==5 else real(cP(c,7)) if g==6 else real(-1) if g==7 else real(-2) if g==8 else real(-1) if g==9 else real(cQ(c,t)*wC(t)) if g==10 else real(2*(cQ(c,t)*wC(t))) if g==11 else real(cQ(c,t)*wC(t)) if g==12 else real(cY(c,t)) if g==13 else real(2*(cY(c,t))) if g==14 else real(2*cX(c,1,t)) if g==15 else real(-(2*(cX(c,1,t)*xT(t)))) if g==16 else real(2*cX(c,0,t)) if g==17 else real(-(2*(cX(c,0,t)*xT(t)))) if g==18 else real(4*cX(c,2,t)) if g==19 else real(-(4*(cX(c,2,t)*xT(t)))) if g==20 else real(2*cX(c,1,t)) if g==21 else real(2*cX(c,2,t)) if g==22 else real(2*cX(c,2,t)) if g==23 else real(2*cX(c,0,t))))
def rT(y:Nat,c:Nat,g:Nat,t:Nat)->Real:
    return ((real(0) if g==0 else real(0) if g==1 else real(wT(t)) if g==2 else real(0) if g==3 else real(kT(t))) if y==0 else (real(vT(c,t)) if g==0 else real(uT(t)) if g==1 else real(0) if g==2 else real(0) if g==3 else real(txA(c)) if g==4 else real(txA(c)) if g==5 else real(txA(c)) if g==6 else real(0)) if y==1 else (real(hiT(t)) if g==0 else real(0) if g==1 else real(txA(3)) if g==2 else real(txA(3)) if g==3 else real(txA(3)) if g==4 else real(0)) if y==2 else (real(mjT(t)) if g==0 else real(0) if g==1 else real(uT(t)) if g==2 else real(uT(c))) if y==3 else (real(0) if g==0 else real(loT(t))) if y==4 else (real(0) if g==0 else real(0) if g==1 else real(1/(4*hT(t))) if g==2 else real(1/(4*hT(t)))) if y==5 else (real(0) if g==0 else real(vT(c,t)) if g==1 else real(0) if g==2 else real(abs(ffC(c,2)))) if y==6 else (real(cP(c,1)) if g==0 else real(0) if g==1 else real(cP(c,3)) if g==2 else real(0) if g==3 else real(0) if g==4 else real(0) if g==5 else real(cP(c,8)) if g==6 else real(0) if g==7 else real(0) if g==8 else real(0) if g==9 else real(wT(t)) if g==10 else real(wT(t)) if g==11 else real(wT(t)) if g==12 else real(cT(c,t)) if g==13 else real(cT(c,t)) if g==14 else real(xT(t)) if g==15 else real(xT(t)) if g==16 else real(xT(t)) if g==17 else real(xT(t)) if g==18 else real(xT(t)) if g==19 else real(xT(t)) if g==20 else real(xT(t)) if g==21 else real(xT(t)) if g==22 else real(xT(t)) if g==23 else real(xT(t))) if y==7 else (real(cP(c,1)) if g==0 else real(0) if g==1 else real(cP(c,3)) if g==2 else real(0) if g==3 else real(0) if g==4 else real(0) if g==5 else real(cP(c,8)) if g==6 else real(0) if g==7 else real(0) if g==8 else real(0) if g==9 else real(wT(t)) if g==10 else real(wT(t)) if g==11 else real(wT(t)) if g==12 else real(cT(c,t)*(1-cT(c,t)*cP(c,5)/2)) if g==13 else real(cT(c,t)*(1-cT(c,t)*cP(c,5)/2)) if g==14 else real(xT(t)) if g==15 else real(xT(t)) if g==16 else real(xT(t)) if g==17 else real(xT(t)) if g==18 else real(xT(t)) if g==19 else real(xT(t)) if g==20 else real(xT(t)) if g==21 else real(xT(t)) if g==22 else real(xT(t)) if g==23 else real(xT(t))))
def rS(y:Nat,i:Nat)->Nat:
    return ((1 if i==0 else 0 if i==1 else 0) if y==0 else (1 if i==0 else 0 if i==1 else 0) if y==1 else (1 if i==0 else 0 if i==1 else 0) if y==2 else (0 if i==0 else 0 if i==1 else 0) if y==3 else (1 if i==0 else 0 if i==1 else 0) if y==4 else (2 if i==0 else 0 if i==1 else 0) if y==5 else (1 if i==0 else 0 if i==1 else 0) if y==6 else (1 if i==0 else 1 if i==1 else 0) if y==7 else (1 if i==0 else 1 if i==1 else 0))
def rCn(y:Nat)->Nat:
    return (1 if y==0 else 3 if y==1 else 1 if y==2 else 3 if y==3 else 1 if y==4 else 1 if y==5 else 3 if y==6 else nC if y==7 else nC)
def rG(y:Nat)->Nat:
    return (5 if y==0 else 8 if y==1 else 6 if y==2 else 4 if y==3 else 2 if y==4 else 4 if y==5 else 4 if y==6 else 25 if y==7 else 25)
def rD(y:Nat)->Nat:
    return (2 if y==0 else 2 if y==1 else 2 if y==2 else 1 if y==3 else 1 if y==4 else 1 if y==5 else 1 if y==6 else 4 if y==7 else 4)
def grid_(i:Nat)->Real: ...
def gridO(y:Nat,c:Nat)->Nat: ...
def gridN(y:Nat,c:Nat)->Nat: ...
def grid(y:Nat,c:Nat,l:Nat)->Real:
    return 0 if l==0 else abs(grid_(gridO(y,c)+l))
def mv(m:Nat,a:Real,x:Real)->Real:
    return x**m*exp(-(a*x**4))
def md(m:Nat,a:Real,x:Real,y:Real)->Real:
    return m*x**(m-1)*exp(-(a*y**4))-4*a*y**(m+3)*exp(-(a*x**4))
def rVal(y:Nat,c:Nat,g:Nat,x:Real)->Real:
    return sum((rC(y,c,g,t)*mv(rM(y,g),rT(y,c,g,t),x)) for t in range(rN(y,g)))
def rSS(y:Nat,g:Nat)->Nat:
    return rS(y,rI(y,g))+rS(y,rJ(y,g))
def rMid(y:Nat,c:Nat,l:Nat,g:Nat)->Real:
    a=grid(y,c,l-2)
    b=grid(y,c,l-1)
    return rVal(y,c,g,0) if l==0 else sum((rC(y,c,g,t)*((real(1)) if rT(y,c,g,t)==0 and rM(y,g)==rSS(y,g) else 0)) for t in range(rN(y,g))) if l==1 else sum((rC(y,c,g,t)*(mv(rM(y,g),rT(y,c,g,t),a)+(b-a)*(md(rM(y,g),rT(y,c,g,t),b,a)+md(rM(y,g),rT(y,c,g,t),a,b))/2)) for t in range(rN(y,g)))
def rErr(y:Nat,c:Nat,l:Nat,g:Nat)->Real:
    a=grid(y,c,l-2)
    b=grid(y,c,l-1)
    return 0 if l==0 else sum((abs(rC(y,c,g,t))*((1 if rT(y,c,g,t)==0 else 1/rT(y,c,g,t))/grid(y,c,gridN(y,c)))) for t in range(rN(y,g))) if l==1 else sum((abs(rC(y,c,g,t))*((b-a)*(md(rM(y,g),rT(y,c,g,t),b,a)-md(rM(y,g),rT(y,c,g,t),a,b))/2)) for t in range(rN(y,g)))
assert all((all((1<=grid(y,c,gridN(y,c)) and all((rI(y,g)<rD(y) and rJ(y,g)<rD(y) and all(((0<rT(y,c,g,t) and rM(y,g)<=rSS(y,g)+3) or (rT(y,c,g,t)==0 and rM(y,g)<=rSS(y,g))) for t in range(rN(y,g)))) for g in range(rG(y)))) for c in range(rCn(y)))) for y in range(9))
assert all((all((all((all((not 7*c+d<rCn(3*y+z) or all((psd(rD(3*y+z),lambda i,j:sum((((rMid(3*y+z,7*c+d,l,g)) if rI(3*y+z,g)==i and rJ(3*y+z,g)==j else 0)-((rErr(3*y+z,7*c+d,l,g)) if i==j and (rI(3*y+z,g)==i or rJ(3*y+z,g)==i) else 0)) for g in range(rG(3*y+z))))) for l in range(gridN(3*y+z,7*c+d)+2))) for d in range(7))) for c in range(7))) for z in range(3))) for y in range(3))
def oN(p:Nat)->Nat: ...
def oJ(p:Nat,j:Nat)->Nat: ...
def lP(m:Nat)->Nat: ...
def lQ(m:Nat)->Nat: ...
def lI(p:Nat,q:Nat)->Nat: ...
def lB(m:Nat)->Nat: ...
def lLo(m:Nat)->Nat: ...
def lLen(m:Nat)->Nat: ...
def lO(m:Nat)->Nat: ...
def yO(w:Nat,m:Nat)->Nat: ...
def yP(w:Nat,m:Nat)->Nat: ...
def oC(p:Nat,j:Nat)->Real: ...
def gP(z:Nat,p:Nat)->Real: ...
def gW_(z:Nat)->Real: ...
def gL(l:Nat,z:Nat)->Real: ...
def gX_(m:Nat,l:Nat)->Real: ...
def bY_(i:Nat)->Real: ...
def yD_(i:Nat)->Real: ...
def Sig(k:Nat,p:Nat,q:Nat)->Real: ...
@table(3,nf(2,3),nf(2,3),13)
def EpC(k:Nat,i:Nat,j:Nat,t:Nat)->Real:
    return pC(0,0,0,k,i,j,t)
def EeI(k:Nat,i:Nat,j:Nat,m:Nat,n:Nat,a:Real)->Real:
    p=pA(0,0,k,i,j)
    q=pA(0,0,k,m,n)
    d=p*q+a*(p+q)
    c=p*q*a/d
    z=pP(0,0,k,m,n)-pP(0,0,k,i,j)
    return pi/sqrt(d)*exp(-(c*z**2))*sum((EpC(k,m,n,u)*(-1)**u*sum((EpC(k,i,j,t)*hpo(t+u,c,z)) for t in range(pL(0,0,0,k,i,j)))) for u in range(pL(0,0,0,k,m,n)))
def EI0_1(i:Nat,j:Nat,t:Nat)->Real:
    return EeI(0,ti(i),tj(i),ti(j),tj(j),kT(t))
@table(Tt(Tt(nf(1,0))),nK)
def EI0_(w:Nat,t:Nat)->Real:
    return EI0_1(ti(w),tj(w),t)
def EI0(i:Nat,j:Nat,t:Nat)->Real:
    return EI0_(tri(i,j),t)
def EI1_1(i:Nat,j:Nat,t:Nat)->Real:
    return EeI(1,ti(i),tj(i),ti(j),tj(j),kT(t))
@table(Tt(Tt(nf(1,1))),nK)
def EI1_(w:Nat,t:Nat)->Real:
    return EI1_1(ti(w),tj(w),t)
def EI1(i:Nat,j:Nat,t:Nat)->Real:
    return EI1_(tri(i,j),t)
def EI2_1(i:Nat,j:Nat,t:Nat)->Real:
    return EeI(2,ti(i),tj(i),ti(j),tj(j),kT(t))
@table(Tt(Tt(nf(1,2))),nK)
def EI2_(w:Nat,t:Nat)->Real:
    return EI2_1(ti(w),tj(w),t)
def EI2(i:Nat,j:Nat,t:Nat)->Real:
    return EI2_(tri(i,j),t)
def EP_1(m:Nat,n:Nat)->Real:
    i0=tri(tri(ix(0,0,ti(m)),ix(0,0,tj(m))),tri(ix(0,0,ti(n)),ix(0,0,tj(n))))
    i1=tri(tri(ix(0,1,ti(m)),ix(0,1,tj(m))),tri(ix(0,1,ti(n)),ix(0,1,tj(n))))
    i2=tri(tri(ix(0,2,ti(m)),ix(0,2,tj(m))),tri(ix(0,2,ti(n)),ix(0,2,tj(n))))
    return sum((kC(t)*((EI0_(i0,t))*(EI1_(i1,t))*(EI2_(i2,t)))) for t in range(nK))
@table(Tt(Tt(nP)))
def EP_(w:Nat)->Real:
    return EP_1(ti(w),tj(w))
@table(Tt(nP),Tt(nP))
def EP(m:Nat,n:Nat)->Real:
    return EP_(tri(m,n))
@table(Tt(nP),nM,nP)
def EH1(m:Nat,q:Nat,a:Nat)->Real:
    return sum((oC(q,j)*EP(m,tri(a,oJ(q,j)))) for j in range(oN(q)))
@table(Tt(nP),Tt(nM))
def EH2(m:Nat,n:Nat)->Real:
    p=ti(n)
    q=tj(n)
    return sum((oC(p,j)*EH1(m,q,oJ(p,j))) for j in range(oN(p)))
@table(Tt(nM),nM,nP)
def EH3(n:Nat,q:Nat,a:Nat)->Real:
    return sum((oC(q,j)*EH2(tri(a,oJ(q,j)),n)) for j in range(oN(q)))
@table(nM,nM,Tt(nM))
def EH4(p:Nat,q:Nat,n:Nat)->Real:
    return sum((oC(p,j)*EH3(n,q,oJ(p,j))) for j in range(oN(p)))
def gW(z:Nat)->Real:
    return exp(gW_(z))
@table(nA+nG,nM)
def oPr(a:Nat,p:Nat)->Real:
    return sum((oC(p,j)*ovl(0,a,oJ(p,j))) for j in range(oN(p)))
@table(nM,nM)
def oS(p:Nat,q:Nat)->Real:
    return sum((oC(p,j)*oPr(oJ(p,j),q)) for j in range(oN(p)))
@table(nG)
def gE(z:Nat)->Real:
    return (ovl(0,nA+z,nA+z)+2*sum((gP(z,p)*oPr(nA+z,p)) for p in range(nM))+sum((sum((gP(z,p)*oS(p,q)*gP(z,q)) for q in range(nM))) for p in range(nM)))/(2*gW(z))
assert all((0<gE(z)) for z in range(nG))
@table(nf(1,0),nf(1,0),nf(2,0),nK)
def zI0(i:Nat,j:Nat,z:Nat,t:Nat)->Real:
    return EeI(0,i,z,j,z,kT(t))
@table(nf(1,1),nf(1,1),nf(2,1),nK)
def zI1(i:Nat,j:Nat,z:Nat,t:Nat)->Real:
    return EeI(1,i,z,j,z,kT(t))
@table(nf(1,2),nf(1,2),nf(2,2),nK)
def zI2(i:Nat,j:Nat,z:Nat,t:Nat)->Real:
    return EeI(2,i,z,j,z,kT(t))
@table(3,nf(2,3),nf(2,3),nK)
def zzI(k:Nat,i:Nat,j:Nat,t:Nat)->Real:
    return EeI(k,i,j,i,j,kT(t))
def zB_1(a:Nat,b:Nat,z:Nat)->Real:
    return sum((kC(t)*((zI0(ix(0,0,a),ix(0,0,b),ix(0,0,nA+z),t))*(zI1(ix(0,1,a),ix(0,1,b),ix(0,1,nA+z),t))*(zI2(ix(0,2,a),ix(0,2,b),ix(0,2,nA+z),t)))) for t in range(nK))
@table(Tt(nP),nG)
def zB_(w:Nat,z:Nat)->Real:
    return zB_1(ti(w),tj(w),z)
def zB(a:Nat,b:Nat,z:Nat)->Real:
    return zB_(tri(a,b),z)
def lB0_1(a:Nat,b:Nat,l:Nat)->Real:
    return sum((gL(l,z)*zB(a,b,z)) for z in range(nG))
@table(Tt(nP),nL)
def lB0_(w:Nat,l:Nat)->Real:
    return lB0_1(ti(w),tj(w),l)
def lB0(a:Nat,b:Nat,l:Nat)->Real:
    return lB0_(tri(a,b),l)
@table(nL,nP,nM)
def lB1(l:Nat,a:Nat,q:Nat)->Real:
    return sum((oC(q,j)*lB0(a,oJ(q,j),l)) for j in range(oN(q)))
@table(nL,nM,nM)
def lB2(l:Nat,p:Nat,q:Nat)->Real:
    return sum((oC(p,j)*lB1(l,oJ(p,j),q)) for j in range(oN(p)))
@table(nG,nG)
def zzB(y:Nat,z:Nat)->Real:
    return sum((kC(t)*((zzI(0,ix(0,0,nA+y),ix(0,0,nA+z),t))*(zzI(1,ix(0,1,nA+y),ix(0,1,nA+z),t))*(zzI(2,ix(0,2,nA+y),ix(0,2,nA+z),t)))) for t in range(nK))+((gE(z)) if y==z else 0)
@table(nG,nL)
def zlB(y:Nat,l:Nat)->Real:
    return sum((gL(l,z)*zzB(y,z)) for z in range(nG))
@table(nL,nL)
def llB(k:Nat,l:Nat)->Real:
    return sum((gL(k,y)*zlB(y,l)) for y in range(nG))
@table(nM,nM,nG)
def zPP(p:Nat,q:Nat,z:Nat)->Real:
    return gP(z,p)*gP(z,q)
@table(nM,nM,nL)
def lT(p:Nat,q:Nat,l:Nat)->Real:
    return sum((gL(l,z)*zPP(p,q,z)) for z in range(nG))
nQ=nM*nM
def sgn(p:Nat,q:Nat)->Real:
    return ((real(1)) if q<p else 0)-((real(1)) if p<q else 0)
@table(nQ)
def nu(m:Nat)->Real:
    return 1/(1+sgn(lP(m),lQ(m))**2)
assert all((lP(m)<nM and lQ(m)<nM and lI(lP(m),lQ(m))==m) for m in range(nQ)) and all((all((lI(p,q)<nQ and lP(lI(p,q))==p and lQ(lI(p,q))==q) for q in range(nM))) for p in range(nM))
assert all((lLo(m)+lLen(m)<=nQ and all(((lLo(m)<=n and n<lLo(m)+lLen(m)) if lB(m)==lB(n) else (n<lLo(m) or lLo(m)+lLen(m)<=n)) for n in range(nQ))) for m in range(nQ))
def mB1(p:Nat,q:Nat,n:Nat)->Real:
    return (EH4(p,lP(n),tri(q,lQ(n)))+sgn(lP(n),lQ(n))*EH4(p,lQ(n),tri(q,lP(n))))
def mB(m:Nat,n:Nat)->Real:
    return (mB1(lP(m),lQ(m),n)+sgn(lP(m),lQ(m))*mB1(lQ(m),lP(m),n))
tol=abs(par(9))
assert all((all((lB(m)==lB(n) or abs(mB(m,n))<=tol) for n in range(nQ))) for m in range(nQ))
@table(nQ,nQ)
def mBb(m:Nat,n:Nat)->Real:
    return ((mB(m,n)+((nQ*tol) if m==n else 0)) if lB(m)==lB(n) else 0)
@table(nQ,nQ)
def mY(m:Nat,n:Nat)->Real:
    return ((par(10)*bY_(lO(m)+n-lLo(m))) if lB(m)==lB(n) else 0)
@table(nQ,nQ)
def mYB(m:Nat,n:Nat)->Real:
    return ((sum((mY(m,lLo(m)+k)*mBb(n,lLo(m)+k)) for k in range(lLen(m)))) if lB(m)==lB(n) else 0)
@table(nL,nQ)
def mBl(l:Nat,m:Nat)->Real:
    return (lB2(l,lP(m),lQ(m))+sgn(lP(m),lQ(m))*lB2(l,lQ(m),lP(m)))
def gX(m:Nat,l:Nat)->Real:
    return ((gX_(m,l)) if m<nS else 0)
@table(nQ,nL)
def mE(m:Nat,l:Nat)->Real:
    return 2*(nu(m)*(lT(lP(m),lQ(m),l)+sgn(lP(m),lQ(m))*lT(lQ(m),lP(m),l)))-2*sum((mY(m,lLo(m)+k)*mBl(l,lLo(m)+k)) for k in range(lLen(m)))-sum((gX(m,k)*llB(k,l)) for k in range(nL))
def mV(m:Nat,n:Nat)->Real:
    return 2*mY(m,n)-((sum((mY(m,lLo(m)+k)*mYB(n,lLo(m)+k)) for k in range(lLen(m)))) if lB(m)==lB(n) else 0)+((sum((gX_(n,l)*mE(m,l)) for l in range(nL))) if n<nS else 0)
def yD(w:Nat,m:Nat,n:Nat)->Real:
    return ((par(11)*yD_(yO(w,m)+tri(yP(w,m),yP(w,n)))) if yO(w,m)==yO(w,n) else 0)
def yS(p:Nat,q:Nat,r:Nat,s:Nat)->Real:
    return yD(0,lI(p,q),lI(r,s))
def yT(p:Nat,q:Nat,r:Nat,s:Nat)->Real:
    return yD(1,lI(p,q),lI(r,s))
def yQ(p:Nat,q:Nat,r:Nat,s:Nat)->Real:
    return yD(2,lI(max(p,q),min(p,q)),lI(max(r,s),min(r,s)))+sgn(p,q)*sgn(r,s)*yD(2,lI(min(p,q),max(p,q)),lI(min(r,s),max(r,s)))
def yW(a:Nat,b:Nat,c:Nat,d:Nat)->Real:
    return yS(c,a,b,d)-yT(c,a,b,d)-yT(d,a,b,c)-yT(c,b,a,d)+yQ(a,b,c,d)
def yW1(p:Nat,q:Nat,n:Nat)->Real:
    return nu(n)*(yW(p,q,lP(n),lQ(n))+sgn(lP(n),lQ(n))*yW(p,q,lQ(n),lP(n)))
assert psd(nQ,lambda m,n:1/2*mV(m,n)-nu(m)*(yW1(lP(m),lQ(m),n)+sgn(lP(m),lQ(m))*yW1(lQ(m),lP(m),n)))
assert psd(nQ+nSg,lambda i,j:(yS(lP((i-(0))),lQ((i-(0))),lP((j-(0))),lQ((j-(0)))) if (0<=i and i<0+nQ) and (0<=j and j<0+nQ) else 0)+(-Sig((i-(nQ)),lP((j-(0))),lQ((j-(0)))) if (nQ<=i and i<nQ+nSg) and (0<=j and j<0+nQ) else 0)+(((1/4) if (i-(nQ))==(j-(nQ)) else 0) if (nQ<=i and i<nQ+nSg) and (nQ<=j and j<nQ+nSg) else 0))
assert psd(nQ,lambda m,n:yT(lP(m),lQ(m),lP(n),lQ(n)))
assert psd(nQ,lambda m,n:yQ(lP(m),lQ(m),lP(n),lQ(n)))
@table(nM,nM)
def yM(a:Nat,b:Nat)->Real:
    return sum((sum((oS(p,r)*(yS(p,a,r,b)+3*yT(p,a,r,b)-2*yQ(p,a,r,b)-2*yQ(a,p,b,r)+yQ(p,a,b,r)+yQ(a,p,r,b))) for r in range(nM))) for p in range(nM))
yC=sum((sum((sum((sum((yQ(p,q,r,s)*(4*oS(p,r)*oS(q,s)-2*oS(p,s)*oS(q,r))) for s in range(nM))) for r in range(nM))) for q in range(nM))) for p in range(nM))
def gp(w:Nat,k:Nat,i:Nat)->Real: ...
def tA(w:Nat,n:Nat,k:Nat)->Nat: ...
def tB(w:Nat,n:Nat,k:Nat)->Nat: ...
def tP(w:Nat,i:Nat)->Nat: ...
def tQ(w:Nat,n:Nat)->Nat: ...
def tK(w:Nat)->Nat: ...
def tD(w:Nat,j:Nat)->Nat: ...
def tlo(w:Nat,n:Nat,k:Nat)->Real:
    return gp(w,k,tA(w,n,k))
def thi(w:Nat,n:Nat,k:Nat)->Real:
    return gp(w,k,tB(w,n,k))
assert all((all((tP(w,i)<2*tK(w)+1 and tQ(w,tP(w,i))==i) for i in range(2*tK(w)+1)) and all((tD(w,j)<3 and all((tlo(w,2*j+1,k)==tlo(w,tP(w,tK(w)+1+j),k) and thi(w,2*j+2,k)==thi(w,tP(w,tK(w)+1+j),k) and ((thi(w,2*j+1,k)==tlo(w,2*j+2,k) and tlo(w,2*j+1,k)<=thi(w,2*j+1,k) and tlo(w,2*j+2,k)<=thi(w,2*j+2,k)) if k==tD(w,j) else (thi(w,2*j+1,k)==thi(w,2*j+2,k) and tlo(w,2*j+1,k)==tlo(w,2*j+2,k)))) for k in range(3))) for j in range(tK(w)))) for w in range(2))
def blo(w:Nat,b:Nat,k:Nat)->Real:
    return tlo(w,tP(w,b),k)
def bhi(w:Nat,b:Nat,k:Nat)->Real:
    return thi(w,tP(w,b),k)
assert all((all((all((blo(w,b,k)<bhi(w,b,k)) for k in range(3))) for b in range(tK(w)+1))) for w in range(2))
def bW_(b:Nat)->Real: ...
@table(nB)
def bW(b:Nat)->Real:
    return exp(bW_(b))
def bV(b:Nat)->Real:
    return ((bW(b)*((bhi(0,b,0)-blo(0,b,0))*(bhi(0,b,1)-blo(0,b,1))*(bhi(0,b,2)-blo(0,b,2)))) if b<nB else 0)
def mjF(a:Nat,d:Real)->Real:
    return sum((mjC(a,t)*exp(-(mjT(t)*d))) for t in range(nJ))+mj0(a)
assert nB<=tK(0)+1 and 0<a0 and 0<k0 and 0<=(gm-tp)*a0 and sum((mjF(a,10000)) for a in range(3))<=(gm-tp)*k0-beta and all((all((tlo(0,0,k)+100<=RN(a,k) and RN(a,k)+100<=thi(0,0,k)) for k in range(3))) for a in range(3)) and all((sum((mjF(a,sum((max(0,max(blo(0,b,k)-RN(a,k),RN(a,k)-bhi(0,b,k)))**2) for k in range(3)))) for a in range(3))<=bV(b)+((gm-tp)*k0-beta) and all((bV(b)*(bhi(0,b,k)-blo(0,b,k))**2<=9.86*((gm-tp)*a0)) for k in range(3))) for b in range(tK(0)+1))
def Lam(j:Nat,i:Nat)->Real: ...
def Lm_(j:Nat,a:Nat)->Real: ...
def Ls(j:Nat)->Real: ...
def Pf_(j:Nat,i:Nat)->Real: ...
def Ec(i:Nat,j:Nat)->Real: ...
def Rm(i:Nat,j:Nat)->Real: ...
def Mcc(p:Nat,q:Nat)->Real: ...
def Muc(i:Nat,p:Nat)->Real: ...
def Muu(i:Nat,j:Nat)->Real: ...
def Mcf(p:Nat,a:Nat)->Real: ...
def Muf(i:Nat,a:Nat)->Real: ...
def Mff(a:Nat,b:Nat)->Real: ...
nX=nB+nA+nG
nY=nM+n2
nZ=nB+nG+nF
@table(3,nf(5,3),nf(5,3),13)
def pvC(k:Nat,i:Nat,j:Nat,t:Nat)->Real:
    return pC(0,1,1,k,i,j,t)
def pvW(k:Nat,i:Nat,j:Nat,a:Real,x:Real,b:Real,y:Real)->Real:
    f=frc(a,b)
    p=pA(1,1,k,i,j)
    c=p*(a+b)/(p+(a+b))
    z=x+(y-x)*f-pP(1,1,k,i,j)
    return sqrt(pi/(p+(a+b)))*exp(-(a*f*(x-y)**2)+-(c*z**2))*sum((pvC(k,i,j,t)*hpo(t,c,z)) for t in range(pL(0,1,1,k,i,j)))
@table(3,nf(3,3),nf(5,3),13)
def paC(k:Nat,i:Nat,j:Nat,t:Nat)->Real:
    return pC(0,0,1,k,i,j,t)
def paW(k:Nat,i:Nat,j:Nat,a:Real,x:Real,b:Real,y:Real)->Real:
    f=frc(a,b)
    p=pA(0,1,k,i,j)
    c=p*(a+b)/(p+(a+b))
    z=x+(y-x)*f-pP(0,1,k,i,j)
    return sqrt(pi/(p+(a+b)))*exp(-(a*f*(x-y)**2)+-(c*z**2))*sum((paC(k,i,j,t)*hpo(t,c,z)) for t in range(pL(0,0,1,k,i,j)))
def vI0_1(i:Nat,j:Nat,n:Nat)->Real:
    return pvW(0,i,j,uT(ti(n)),RN(uA(ti(n)),0),uT(tj(n)),RN(uA(tj(n)),0))
@table(Tt(nf(5,0)),Tt(nU))
def vI0_(w:Nat,n:Nat)->Real:
    return vI0_1(ti(w),tj(w),n)
def vI0(i:Nat,j:Nat,n:Nat)->Real:
    return vI0_(tri(i,j),n)
def vI1_1(i:Nat,j:Nat,n:Nat)->Real:
    return pvW(1,i,j,uT(ti(n)),RN(uA(ti(n)),1),uT(tj(n)),RN(uA(tj(n)),1))
@table(Tt(nf(5,1)),Tt(nU))
def vI1_(w:Nat,n:Nat)->Real:
    return vI1_1(ti(w),tj(w),n)
def vI1(i:Nat,j:Nat,n:Nat)->Real:
    return vI1_(tri(i,j),n)
def vI2_1(i:Nat,j:Nat,n:Nat)->Real:
    return pvW(2,i,j,uT(ti(n)),RN(uA(ti(n)),2),uT(tj(n)),RN(uA(tj(n)),2))
@table(Tt(nf(5,2)),Tt(nU))
def vI2_(w:Nat,n:Nat)->Real:
    return vI2_1(ti(w),tj(w),n)
def vI2(i:Nat,j:Nat,n:Nat)->Real:
    return vI2_(tri(i,j),n)
def v3(a:Nat,b:Nat,n:Nat)->Real:
    return ((vI0(ix(1,0,a),ix(1,0,b),n))*(vI1(ix(1,1,a),ix(1,1,b),n))*(vI2(ix(1,2,a),ix(1,2,b),n)))
def vUU_1(a:Nat,b:Nat)->Real:
    return sum((uC(t)*(uC(t)*v3(a,b,tri(t,t))+2*sum((uC(u)*v3(a,b,tri(t,u))) for u in range(t)))) for t in range(nU))
@table(Tt(n2))
def vUU_(w:Nat)->Real:
    return vUU_1(ti(w),tj(w))
def vUU(a:Nat,b:Nat)->Real:
    return vUU_(tri(a,b))
def vUK_1(a:Nat,b:Nat)->Real:
    return sum((sC(u)*sum((uC(t)*v3(a,b,tri(u,t))) for t in range(nU))) for u in range(3))
@table(Tt(n2))
def vUK_(w:Nat)->Real:
    return vUK_1(ti(w),tj(w))
def vUK(a:Nat,b:Nat)->Real:
    return vUK_(tri(a,b))
def vU_1(a:Nat,b:Nat)->Real:
    return sum((uC(t)*v3(a,b,tri(t,0))) for t in range(nU))
@table(Tt(n2))
def vU_(w:Nat)->Real:
    return vU_1(ti(w),tj(w))
def vU(a:Nat,b:Nat)->Real:
    return vU_(tri(a,b))
@table(n2,n2)
def vS(a:Nat,b:Nat)->Real:
    return a0*kin(1,a,b)+k0*ovl(1,a,b)
@table(2,2,n2,n2)
def vR(m:Nat,n:Nat,a:Nat,b:Nat)->Real:
    return (gm-2*tp*m+tp*m*n)*vS(a,b)-vU(a,b)+real(m)*n*sum((sC(t)*v3(a,b,tri(t,0))) for t in range(3))+(vUU(a,b)-(real(m)+n)*vUK(a,b)+real(m)*n*sum((sC(u)*sum((sC(t)*v3(a,b,tri(u,t))) for t in range(3))) for u in range(3)))/beta
def em(j:Nat)->Nat:
    return 0 if j<n3 else 1
@table(2,n2,n2)
def vR1(m:Nat,j:Nat,a:Nat)->Real:
    return (vR(m,em(j),a,j)+sum((Lam(j,k)*vR(m,em(j),a,k)) for k in range(em(j)*sz(23))))
@table(n2,n2)
def vS1(j:Nat,a:Nat)->Real:
    return (vS(a,j)+sum((Lam(j,k)*vS(a,k)) for k in range(em(j)*sz(23))))
@table(nf(3,0),nf(5,0),nU)
def aI0(i:Nat,j:Nat,t:Nat)->Real:
    return paW(0,i,j,uT(t),RN(uA(t),0),0,0)
@table(nf(3,1),nf(5,1),nU)
def aI1(i:Nat,j:Nat,t:Nat)->Real:
    return paW(1,i,j,uT(t),RN(uA(t),1),0,0)
@table(nf(3,2),nf(5,2),nU)
def aI2(i:Nat,j:Nat,t:Nat)->Real:
    return paW(2,i,j,uT(t),RN(uA(t),2),0,0)
def a3(a:Nat,b:Nat,t:Nat)->Real:
    return ((aI0(ix(0,0,a),ix(1,0,b),t))*(aI1(ix(0,1,a),ix(1,1,b),t))*(aI2(ix(0,2,a),ix(1,2,b),t)))
@table(2,nA,n2)
def aU(m:Nat,a:Nat,b:Nat)->Real:
    return sum((uC(t)*a3(a,b,t)) for t in range(nU))-m*sum((sC(t)*a3(a,b,t)) for t in range(3))
@table(nA,nA)
def aS(a:Nat,b:Nat)->Real:
    return ovl(0,a,b)
@table(n2,nA)
def Lm(j:Nat,a:Nat)->Real:
    return Ls(j)*Lm_(j,a)
@table(n2,nA)
def aR(j:Nat,a:Nat)->Real:
    return sum((Lm(j,b)*aS(a,b)) for b in range(nA))-2*(aU(em(j),a,j)+sum((Lam(j,k)*aU(em(j),a,k)) for k in range(em(j)*sz(23))))
@table(2,3,nf(3,3),nf(7,3))
def bI(s:Nat,k:Nat,i:Nat,p:Nat)->Real:
    return fS(s,k,i)*prim(fN(s,k,i),fA(s,k,i),gp(0,k,p)-fC(s,k,i))
@table(nB,3)
def iA(b:Nat,k:Nat)->Nat:
    return tA(0,tP(0,b),k)
@table(nB,3)
def iB(b:Nat,k:Nat)->Nat:
    return tB(0,tP(0,b),k)
def bO(s:Nat,a:Nat,b:Nat)->Real:
    return ((bI(s,0,ix(s,0,a),iB(b,0))-bI(s,0,ix(s,0,a),iA(b,0)))*(bI(s,1,ix(s,1,a),iB(b,1))-bI(s,1,ix(s,1,a),iA(b,1)))*(bI(s,2,ix(s,2,a),iB(b,2))-bI(s,2,ix(s,2,a),iA(b,2))))
@table(nX,n2)
def xO(x:Nat,b:Nat)->Real:
    return bO(1,b,x) if x<nB else a3(x-nB,b,0)
@table(n2,nX)
def xV(j:Nat,x:Nat)->Real:
    return (xO(x,j)+sum((Lam(j,k)*xO(x,k)) for k in range(em(j)*sz(23))))
@table(n2,nB)
def Tm(j:Nat,x:Nat)->Real:
    return bW(x)*xV(j,x)
def vBx_1(i:Nat,j:Nat)->Real:
    return sum((Tm(i,x)*xV(j,x)) for x in range(nB))
@table(Tt(n2))
def vBx_(w:Nat)->Real:
    return vBx_1(ti(w),tj(w))
def vBx(i:Nat,j:Nat)->Real:
    return vBx_(tri(i,j))
@table(n2,n2)
def vL(i:Nat,j:Nat)->Real:
    return sum((Lm(i,a)*xV(j,nB+a)) for a in range(nA))
def Pp(i:Nat,j:Nat)->Real:
    return (vR1(em(i),j,i)+sum((Lam(i,k)*vR1(em(i),j,k)) for k in range(em(i)*sz(23))))+2*vL(i,j)+vBx(i,j)+sum((Lm(i,a)*aR(j,a)) for a in range(nA))/beta
@table(nH)
def hN(t:Nat)->Real:
    return hC(t)*sqrt(hT(t)/pi)**3
@table(3,nf(3,3),nf(3,3),nH)
def hgg(k:Nat,i:Nat,j:Nat,t:Nat)->Real:
    return fS(0,k,i)*fS(0,k,j)*ggI(fN(0,k,i),fA(0,k,i),fC(0,k,i),fN(0,k,j),fA(0,k,j),fC(0,k,j),hT(t))
@table(3,nf(3,3),nf(7,3),nH)
def hgb(k:Nat,i:Nat,p:Nat,t:Nat)->Real:
    return fS(0,k,i)*sqrt(pi/(fA(0,k,i)+hT(t)))*prim(fN(0,k,i),fA(0,k,i)*hT(t)/(fA(0,k,i)+hT(t)),gp(0,k,p)-fC(0,k,i))
@table(3,nf(7,3),nf(7,3),nH)
def hbb(k:Nat,p:Nat,q:Nat,t:Nat)->Real:
    return prim2(hT(t),gp(0,k,p)-gp(0,k,q))
def GH_1(x:Nat,y:Nat)->Real:
    return h0*((max(min(bhi(0,x,0),bhi(0,y,0))-max(blo(0,x,0),blo(0,y,0)),0))*(max(min(bhi(0,x,1),bhi(0,y,1))-max(blo(0,x,1),blo(0,y,1)),0))*(max(min(bhi(0,x,2),bhi(0,y,2))-max(blo(0,x,2),blo(0,y,2)),0)))+sum((hN(t)*((hbb(0,iB(x,0),iA(y,0),t)-hbb(0,iB(x,0),iB(y,0),t)-(hbb(0,iA(x,0),iA(y,0),t)-hbb(0,iA(x,0),iB(y,0),t)))*(hbb(1,iB(x,1),iA(y,1),t)-hbb(1,iB(x,1),iB(y,1),t)-(hbb(1,iA(x,1),iA(y,1),t)-hbb(1,iA(x,1),iB(y,1),t)))*(hbb(2,iB(x,2),iA(y,2),t)-hbb(2,iB(x,2),iB(y,2),t)-(hbb(2,iA(x,2),iA(y,2),t)-hbb(2,iA(x,2),iB(y,2),t))))) for t in range(nH)) if x<nB else h0*bO(0,x-nB,y)+sum((hN(t)*((hgb(0,ix(0,0,x-nB),iB(y,0),t)-hgb(0,ix(0,0,x-nB),iA(y,0),t))*(hgb(1,ix(0,1,x-nB),iB(y,1),t)-hgb(1,ix(0,1,x-nB),iA(y,1),t))*(hgb(2,ix(0,2,x-nB),iB(y,2),t)-hgb(2,ix(0,2,x-nB),iA(y,2),t)))) for t in range(nH)) if y<nB else h0*ovl(0,x-nB,y-nB)+sum((hN(t)*((hgg(0,ix(0,0,x-nB),ix(0,0,y-nB),t))*(hgg(1,ix(0,1,x-nB),ix(0,1,y-nB),t))*(hgg(2,ix(0,2,x-nB),ix(0,2,y-nB),t)))) for t in range(nH))
@table(Tt(nX))
def GH_(w:Nat)->Real:
    return GH_1(ti(w),tj(w))
def GH(x:Nat,y:Nat)->Real:
    return GH_(tri(x,y))
def gj(j:Nat)->Real:
    return gm-tp*em(j)
@table(nX,nA)
def GHf(x:Nat,a:Nat)->Real:
    return GH(x,nB+a)
@table(nX,nY)
def GF(x:Nat,i:Nat)->Real:
    return sum((oC(i,j)*GH(x,nB+oJ(i,j))) for j in range(oN(i))) if i<nM else sum((Lm(i-nM,a)*GHf(x,a)) for a in range(nA))+gj(i-nM)*xV(i-nM,x)
@table(nY,nA)
def GFt(i:Nat,a:Nat)->Real:
    return GF(nB+a,i)
def GV(i:Nat,l:Nat)->Real:
    return sum((oC(i,j)*xV(l,nB+oJ(i,j))) for j in range(oN(i))) if i<nM else vL(i-nM,l)+gj(i-nM)*(vS1(l,i-nM)+sum((Lam(i-nM,k)*vS1(l,k)) for k in range(em(i-nM)*sz(23))))
def GG_1(i:Nat,l:Nat)->Real:
    return sum((oC(i,j)*GFt(l,oJ(i,j))) for j in range(oN(i))) if i<nM else sum((Lm(i-nM,a)*GFt(l,a)) for a in range(nA))+gj(i-nM)*GV(l,i-nM)
@table(Tt(nY))
def GG_(w:Nat)->Real:
    return GG_1(ti(w),tj(w))
def GG(i:Nat,l:Nat)->Real:
    return GG_(tri(i,l))
@table(nF+nY,n2)
def EG(i:Nat,j:Nat)->Real:
    return sum((Ec(i,k)*vBx(k,j)) for k in range(n2))
def Pf(j:Nat,i:Nat)->Real:
    return (real(1) if j==i else 0) if j<nM else Pf_(max(j,i),min(j,i))
@table(nZ+nY,nY)
def Wm(i:Nat,j:Nat)->Real:
    return (Pf((j-(0)),(i-(nZ))) if (nZ<=i and i<nZ+nY) and (0<=j and j<0+nY) else 0)+(EG((i-(nB+nG)),(j-(nM))) if (nB+nG<=i and i<nB+nG+(nF+nY)) and (nM<=j and j<nM+n2) else 0)-(GF(((i-(0)) if (i-(0))<nB else (i-(0))+nA if (i-(0))<nB+nG else (i-(0))-nG),(j-(0))) if (0<=i and i<0+nZ) and (0<=j and j<0+nY) else 0)-(xV((j-(nM)),(i-(0))) if (0<=i and i<0+nB) and (nM<=j and j<nM+n2) else 0)
@table(nZ+nY,nY)
def Hm(i:Nat,k:Nat)->Real:
    return sum((Rm(k,j)*Wm(i,j)) for j in range(k+1))
def HH(i:Nat,j:Nat)->Real:
    return sum((Hm(i,k)*Hm(j,k)) for k in range(nY))
@table(nY,nY)
def RG(i:Nat,k:Nat)->Real:
    return sum((Rm(i,j)*GG(j,k)) for j in range(i+1))
assert psd(nY,lambda i,j:(real(1) if i==j else 0)-sum((Rm(j,k)*RG(i,k)) for k in range(j+1)))
assert 0<par(12) and psd(nY,lambda i,j:Pf(i,j)-((par(12)) if i==j else 0)) and n3<=n2
assert psd(nZ+nY,lambda i,j:(((1/bW((i-(0)))) if (i-(0))==(j-(0)) else 0) if (0<=i and i<0+nB) and (0<=j and j<0+nB) else 0)+(((1/gW((i-(nB)))) if (i-(nB))==(j-(nB)) else 0) if (nB<=i and i<nB+nG) and (nB<=j and j<nB+nG) else 0)+(2*gP((i-(nB)),(j-(nZ))) if (nB<=i and i<nB+nG) and (nZ<=j and j<nZ+nM) else 0)-(GH(((i-(0)) if (i-(0))<nB else (i-(0))+nA if (i-(0))<nB+nG else (i-(0))-nG),((j-(0)) if (j-(0))<nB else (j-(0))+nA if (j-(0))<nB+nG else (j-(0))-nG)) if (0<=i and i<0+nZ) and (0<=j and j<0+nZ) else 0)-(sum((Ec((j-(nB+nG)),k)*EG((i-(nB+nG)),k)) for k in range(n2)) if (nB+nG<=i and i<nB+nG+(nF+nY)) and (nB+nG<=j and j<nB+nG+(nF+nY)) else 0)+(2*HH(i,j) if j<i else ((HH(i,j)) if j==i else 0))+(2*Pf(nM+(i-(nZ+nM)),(j-(nZ))) if (nZ+nM<=i and i<nZ+nM+n2) and (nZ<=j and j<nZ+nY) else 0)-(Pp((i-(nZ+nM)),(j-(nZ+nM))) if (nZ+nM<=i and i<nZ+nM+n2) and (nZ+nM<=j and j<nZ+nM+n2) else 0)+(2*a3((i-(nB+nG)),(j-(nZ+nM)),0) if (nB+nG<=i and i<nB+nG+nF) and (nZ+nM<=j and j<nZ+nM+n3) else 0)-(Mcc((i-(nZ)),(j-(nZ))) if (nZ<=i and i<nZ+nM) and (nZ<=j and j<nZ+nM) else 0)-(Muc((i-(nZ+nM)),(j-(nZ))) if (nZ+nM<=i and i<nZ+nM+n3) and (nZ<=j and j<nZ+nM) else 0)-(Muu((i-(nZ+nM)),(j-(nZ+nM))) if (nZ+nM<=i and i<nZ+nM+n3) and (nZ+nM<=j and j<nZ+nM+n3) else 0)-(Mcf((i-(nZ)),(j-(nB+nG))) if (nZ<=i and i<nZ+nM) and (nB+nG<=j and j<nB+nG+nF) else 0)-(Muf((i-(nZ+nM)),(j-(nB+nG))) if (nZ+nM<=i and i<nZ+nM+n3) and (nB+nG<=j and j<nB+nG+nF) else 0)-(Mff((i-(nB+nG)),(j-(nB+nG))) if (nB+nG<=i and i<nB+nG+nF) and (nB+nG<=j and j<nB+nG+nF) else 0))
def cx(c:Nat,k:Nat,i:Nat)->Real: ...
def Zv_(v:Nat,p:Nat,o:Nat)->Real: ...
def Fv_(v:Nat,o:Nat,a:Nat)->Real: ...
def Xv_(v:Nat,k:Nat)->Real: ...
def vSc(v:Nat,i:Nat)->Real: ...
def Tv_(v:Nat,n:Nat)->Real: ...
def FT(c:Nat,a:Nat,b:Nat)->Real: ...
def X0(k:Nat)->Real: ...
def vc(v:Nat)->Nat: ...
def vi(v:Nat,k:Nat)->Nat: ...
def lc_(i:Nat)->Nat: ...
def lv(i:Nat,e:Nat)->Nat: ...
@table(3,nf(4,3),nf(4,3),13)
def puC(k:Nat,i:Nat,j:Nat,t:Nat)->Real:
    return pC(0,1,1,k,i,j,t)
def puW(k:Nat,i:Nat,j:Nat,a:Real,x:Real,b:Real,y:Real)->Real:
    f=frc(a,b)
    p=pA(1,1,k,i,j)
    c=p*(a+b)/(p+(a+b))
    z=x+(y-x)*f-pP(1,1,k,i,j)
    return sqrt(pi/(p+(a+b)))*exp(-(a*f*(x-y)**2)+-(c*z**2))*sum((puC(k,i,j,t)*hpo(t,c,z)) for t in range(pL(0,1,1,k,i,j)))
@table(3,nf(4,3),nf(4,3),13)
def pgC(k:Nat,i:Nat,j:Nat,t:Nat)->Real:
    return pC(1,1,1,k,i,j,t)
def pgW(k:Nat,i:Nat,j:Nat,a:Real,x:Real,b:Real,y:Real)->Real:
    f=frc(a,b)
    p=pA(1,1,k,i,j)
    c=p*(a+b)/(p+(a+b))
    z=x+(y-x)*f-pP(1,1,k,i,j)
    return sqrt(pi/(p+(a+b)))*exp(-(a*f*(x-y)**2)+-(c*z**2))*sum((pgC(k,i,j,t)*hpo(t,c,z)) for t in range(pL(1,1,1,k,i,j)))
@table(3,nf(4,3),nf(0,3),13)
def pfC(k:Nat,i:Nat,j:Nat,t:Nat)->Real:
    return pC(0,1,0,k,i,j,t)
def pfW(k:Nat,i:Nat,j:Nat,a:Real,x:Real,b:Real,y:Real)->Real:
    f=frc(a,b)
    p=pA(1,0,k,i,j)
    c=p*(a+b)/(p+(a+b))
    z=x+(y-x)*f-pP(1,0,k,i,j)
    return sqrt(pi/(p+(a+b)))*exp(-(a*f*(x-y)**2)+-(c*z**2))*sum((pfC(k,i,j,t)*hpo(t,c,z)) for t in range(pL(0,1,0,k,i,j)))
def vx(v:Nat,k:Nat)->Real:
    return cx(vc(v),k,vi(v,k))
def qA(c:Nat,t:Nat)->Real:
    return cP(c,1) if t==0 else cT(c,0) if t==1 else cT(c,1) if t==2 else cT(c,0)+cT(c,0) if t==3 else cT(c,0)+cT(c,1) if t==4 else cT(c,1)+cT(c,1) if t==5 else cP(c,3)
def qB(c:Nat,t:Nat)->Real:
    return ((-uT(cA(c))) if 2<t and t<6 else 0)
@table(nC+1,7)
def qC(c:Nat,t:Nat)->Real:
    return cP(c,0)*exp(cP(c,1)*cP(c,4)) if t==0 else cY(c,0) if t==1 else cY(c,1) if t==2 else cY(c,0)**2/cP(c,6) if t==3 else 2*cY(c,0)*cY(c,1)/cP(c,6) if t==4 else cY(c,1)**2/cP(c,6) if t==5 else cP(c,2)*exp(cP(c,3)*cP(c,4))
assert all((0<cP(c,6) and -0.16<cP(c,1) and -0.16<cP(c,3) and uT(cA(c))<cT(c,0) and uT(cA(c))<cT(c,1)) for c in range(nC+1)) and 0<=sC(1) and 0<=sC(2) and 0<nC and nC<=49 and all((all((0<=cP(c,i)) for i in range(9)) and cP(c,6)<=sC(cA(c)) and uT(cA(c))<cP(c,8) and all((all((0<=cQ(c,t)*vC(a,t)) for a in range(3))) for t in range(nW))) for c in range(nC))
def qI0_1(i:Nat,j:Nat,c:Nat,l:Nat,t:Nat)->Real:
    return puW(0,i,j,qA(c,t),cx(c,0,l),qB(c,t),RN(cA(c),0))
@table(Tt(nf(4,0)),nC+1,nf(8,0),7)
def qI0_(w:Nat,c:Nat,l:Nat,t:Nat)->Real:
    return qI0_1(ti(w),tj(w),c,l,t)
def qI0(i:Nat,j:Nat,c:Nat,l:Nat,t:Nat)->Real:
    return qI0_(tri(i,j),c,l,t)
def qI1_1(i:Nat,j:Nat,c:Nat,l:Nat,t:Nat)->Real:
    return puW(1,i,j,qA(c,t),cx(c,1,l),qB(c,t),RN(cA(c),1))
@table(Tt(nf(4,1)),nC+1,nf(8,1),7)
def qI1_(w:Nat,c:Nat,l:Nat,t:Nat)->Real:
    return qI1_1(ti(w),tj(w),c,l,t)
def qI1(i:Nat,j:Nat,c:Nat,l:Nat,t:Nat)->Real:
    return qI1_(tri(i,j),c,l,t)
def qI2_1(i:Nat,j:Nat,c:Nat,l:Nat,t:Nat)->Real:
    return puW(2,i,j,qA(c,t),cx(c,2,l),qB(c,t),RN(cA(c),2))
@table(Tt(nf(4,2)),nC+1,nf(8,2),7)
def qI2_(w:Nat,c:Nat,l:Nat,t:Nat)->Real:
    return qI2_1(ti(w),tj(w),c,l,t)
def qI2(i:Nat,j:Nat,c:Nat,l:Nat,t:Nat)->Real:
    return qI2_(tri(i,j),c,l,t)
def qG0_1(i:Nat,j:Nat,c:Nat,l:Nat)->Real:
    return pgW(0,i,j,qA(c,6),cx(c,0,l),qB(c,6),RN(cA(c),0))
@table(Tt(nf(4,0)),nC+1,nf(8,0))
def qG0_(w:Nat,c:Nat,l:Nat)->Real:
    return qG0_1(ti(w),tj(w),c,l)
def qG0(i:Nat,j:Nat,c:Nat,l:Nat)->Real:
    return qG0_(tri(i,j),c,l)
def qG1_1(i:Nat,j:Nat,c:Nat,l:Nat)->Real:
    return pgW(1,i,j,qA(c,6),cx(c,1,l),qB(c,6),RN(cA(c),1))
@table(Tt(nf(4,1)),nC+1,nf(8,1))
def qG1_(w:Nat,c:Nat,l:Nat)->Real:
    return qG1_1(ti(w),tj(w),c,l)
def qG1(i:Nat,j:Nat,c:Nat,l:Nat)->Real:
    return qG1_(tri(i,j),c,l)
def qG2_1(i:Nat,j:Nat,c:Nat,l:Nat)->Real:
    return pgW(2,i,j,qA(c,6),cx(c,2,l),qB(c,6),RN(cA(c),2))
@table(Tt(nf(4,2)),nC+1,nf(8,2))
def qG2_(w:Nat,c:Nat,l:Nat)->Real:
    return qG2_1(ti(w),tj(w),c,l)
def qG2(i:Nat,j:Nat,c:Nat,l:Nat)->Real:
    return qG2_(tri(i,j),c,l)
@table(nC+1,nf(8,0),nf(4,0),nf(0,0),2)
def qF0(c:Nat,l:Nat,i:Nat,j:Nat,t:Nat)->Real:
    return pfW(0,i,j,cT(c,t),cx(c,0,l),-uT(cA(c)),RN(cA(c),0))
@table(nC+1,nf(8,1),nf(4,1),nf(0,1),2)
def qF1(c:Nat,l:Nat,i:Nat,j:Nat,t:Nat)->Real:
    return pfW(1,i,j,cT(c,t),cx(c,1,l),-uT(cA(c)),RN(cA(c),1))
@table(nC+1,nf(8,2),nf(4,2),nf(0,2),2)
def qF2(c:Nat,l:Nat,i:Nat,j:Nat,t:Nat)->Real:
    return pfW(2,i,j,cT(c,t),cx(c,2,l),-uT(cA(c)),RN(cA(c),2))
assert all((all((uT(1)<2*fA(0,k,ix(0,k,a)) and uT(2)<2*fA(0,k,ix(0,k,a))) for k in range(3))) for a in range(nF))
@table(nC+1,nF,nF)
def qO(c:Nat,a:Nat,b:Nat)->Real:
    return Mff(a,b)-1/cP(c,6)*((wI(0,0,0,0,ix(0,0,a),ix(0,0,b),-uT(cA(c)),RN(cA(c),0),0,0))*(wI(0,0,0,1,ix(0,1,a),ix(0,1,b),-uT(cA(c)),RN(cA(c),1),0,0))*(wI(0,0,0,2,ix(0,2,a),ix(0,2,b),-uT(cA(c)),RN(cA(c),2),0,0)))
@table(nV,nO)
def vZn(v:Nat,o:Nat)->Real:
    return vSc(v,0)/sqrt(sum((Zv_(o,p,v)**2) for p in range(nM)))
@table(nV,Tt(nO))
def vTv(v:Nat,n:Nat)->Real:
    return vZn(v,ti(n))*Tv_(n,v)
@table(nV,nM,nO)
def Zv(v:Nat,p:Nat,o:Nat)->Real:
    return sum((Zv_(o+n,p,v)*vTv(v,Tt(o+n)+o)) for n in range(nO-o))
@table(nV,nO)
def vFn(v:Nat,o:Nat)->Real:
    return vSc(v,1)/sqrt(sum((Zv(v,p,o)**2) for p in range(nM)))
@table(nV,nO,nF)
def Fv(v:Nat,o:Nat,a:Nat)->Real:
    return vFn(v,o)*sum((Fv_(o,b,v)*FT(vc(v),a,b)) for b in range(nF))
@table(nV,nSg)
def Xv(v:Nat,k:Nat)->Real:
    return X0(k)+vSc(v,2)*Xv_(k,v)
@table(nV,n3,nF)
def q1(v:Nat,i:Nat,a:Nat)->Real:
    return Muf(i,a)+2/cP(vc(v),6)*sum((cY(vc(v),t)*((qF0(vc(v),vi(v,0),ix(1,0,i),ix(0,0,a),t))*(qF1(vc(v),vi(v,1),ix(1,1,i),ix(0,1,a),t))*(qF2(vc(v),vi(v,2),ix(1,2,i),ix(0,2,a),t)))) for t in range(2))
@table(nV,n3,nO)
def q2(v:Nat,i:Nat,o:Nat)->Real:
    return sum((Fv(v,o,a)*q1(v,i,a)) for a in range(nF))
@table(nV,nF,nO)
def q3(v:Nat,a:Nat,o:Nat)->Real:
    return sum((Fv(v,o,b)*qO(vc(v),a,b)) for b in range(nF))
@table(nV,nO,nO)
def q4(v:Nat,n:Nat,o:Nat)->Real:
    return (real(1) if n==o else 0)+sum((Fv(v,n,a)*q3(v,a,o)) for a in range(nF))
@table(nV,nM,nO)
def q5(v:Nat,p:Nat,o:Nat)->Real:
    return sum((Zv(v,p,n)*q4(v,n,o)) for n in range(nO))+sum((Fv(v,o,a)*Mcf(p,a)) for a in range(nF))
@table(nM,nM,nSg)
def SgS(p:Nat,q:Nat,k:Nat)->Real:
    return (Sig(k,p,q)+Sig(k,q,p))/2
@table(n3,n3)
def Mu0(i:Nat,j:Nat)->Real:
    return Muu(i,j)-V00*ovl(1,i,j)-M00*kin(1,i,j)
def qV(v:Nat,a:Nat,b:Nat)->Real:
    c=vc(v)
    i0=tri(ix(1,0,a),ix(1,0,b))
    i1=tri(ix(1,1,a),ix(1,1,b))
    i2=tri(ix(1,2,a),ix(1,2,b))
    l0=vi(v,0)
    l1=vi(v,1)
    l2=vi(v,2)
    return sum((qC(c,t)*(qI0_(i0,c,l0,t)*qI1_(i1,c,l1,t)*qI2_(i2,c,l2,t))) for t in range(6))+qC(c,6)*((qG0_(i0,c,l0)*qI1_(i1,c,l1,6)+qI0_(i0,c,l0,6)*qG1_(i1,c,l1))*qI2_(i2,c,l2,6)+qI0_(i0,c,l0,6)*qI1_(i1,c,l1,6)*qG2_(i2,c,l2))
def qS(v:Nat,p:Nat,q:Nat)->Real:
    return sum((Xv(v,k)*SgS(p,q,k)) for k in range(nSg))
@table(nV)
def vE(v:Nat)->Real:
    return sum((Xv(v,k)**2) for k in range(nSg))/4+2*sum((sum((Zv(v,p,o)*sum((Zv(v,q,o)*oS(p,q)) for q in range(nM))) for p in range(nM))) for o in range(nO))
def dNN(a:Nat,b:Nat)->Real:
    return sum(((RN(a,k)-RN(b,k))**2) for k in range(3))
D0=sum((wC(t)*sum((sum((bC(a,t)*bC(b,t)*(sqrt(4*wT(t)/(bT(a,t)+bT(b,t)))**3*exp(-(bT(a,t)*bT(b,t)/(bT(a,t)+bT(b,t))*dNN(a,b))))) for b in range(3))) for a in range(3))) for t in range(nW))/2
Enn=64/sqrt(dNN(0,1))+24/sqrt(dNN(0,2))+24/sqrt(dNN(1,2))
@table(nC)
def cE(c:Nat)->Real:
    return Enn+19*mu-171*sigma-D0-sum((wC(t)*(19+cQ(c,t)**2)) for t in range(nW))/2-yC-par(13)
def bt(e:Nat,k:Nat)->Nat:
    return e//2**k%2
def lw(t:Real,b:Nat)->Real:
    return 1-t if b==0 else t
def bh(i:Nat,k:Nat)->Real:
    return bhi(1,i,k)-blo(1,i,k)
def cD(i:Nat,a:Nat,x:Real,y:Real,z:Real)->Real:
    return (RN(a,0)-(blo(1,i,0)+x*bh(i,0)))**2+(RN(a,1)-(blo(1,i,1)+y*bh(i,1)))**2+(RN(a,2)-(blo(1,i,2)+z*bh(i,2)))**2
def cR(i:Nat,a:Nat,x:Nat,y:Nat,z:Nat)->Real:
    return sqrt(cD(i,a,(x+1/2)/3,(y+1/2)/3,(z+1/2)/3)+cP(lc_(i),4)/9)+0.001
def cF(c:Nat,a:Nat,s:Real,d:Real)->Real:
    return ZN(a)*(2/s-sqrt(d)/s**2)-sum((cQ(c,t)*vC(a,t)*(exp(vT(a,t)*(cP(c,4)/9))*exp(-(vT(a,t)*d)))) for t in range(nW))
def cI(i:Nat,x:Real,y:Real,z:Real)->Real:
    return sum((lw(x,bt(e,0))*lw(y,bt(e,1))*lw(z,bt(e,2))*vE(lv(i,e))) for e in range(8))
assert all((lc_(i)<nC and sum((bh(i,k)**2) for k in range(3))/4<=cP(lc_(i),4) and all((bh(i,k)**2<=cP(lc_(i),5)) for k in range(3)) and cP(lc_(i),7)<=(sC(cA(lc_(i)))-cP(lc_(i),6))*exp(-(uT(cA(lc_(i)))*cP(lc_(i),8)/(cP(lc_(i),8)-uT(cA(lc_(i))))*sum((max(bhi(1,i,k)-RN(cA(lc_(i)),k),RN(cA(lc_(i)),k)-blo(1,i,k))**2) for k in range(3)))) and all((lv(i,e)<nV and vc(lv(i,e))==lc_(i) and all((vx(lv(i,e),k)==(blo(1,i,k) if bt(e,k)==0 else bhi(1,i,k))) for k in range(3))) for e in range(8))) for i in range(tK(1)+1))
assert all((all((all((all((all((cI(i,(real(x)+bt(e,0))/3,(real(y)+bt(e,1))/3,(real(z)+bt(e,2))/3)<=cE(lc_(i))+sum((cF(lc_(i),a,cR(i,a,x,y,z),cD(i,a,(real(x)+bt(e,0))/3,(real(y)+bt(e,1))/3,(real(z)+bt(e,2))/3))) for a in range(3))) for e in range(8))) for z in range(3))) for y in range(3))) for x in range(3))) for i in range(tK(1)+1))
assert 0<nV and vc(0)==nC and all((vx(0,k)==0) for k in range(3)) and tlo(1,0,0)<=0 and tlo(1,0,1)<=0 and tlo(1,0,2)<=-(rFar+3) and all((rFar+3<=thi(1,0,k)) for k in range(3)) and cP(0,7)==0 and cP(nC,4)==0 and cA(nC)==cA(0) and cP(nC,6)==cP(0,6) and all((cY(0,t)==0 and cY(nC,t)==0 and cP(nC,2*t+1)<0 and cP(0,2*t)*exp(-(cP(0,2*t+1)*-cP(nC,2*t+1)/(cP(0,2*t+1)+-cP(nC,2*t+1))*(rFar+3)**2))<=cP(nC,2*t)) for t in range(2)) and vE(0)+sum((ffC(a,0)+abs(ffC(a,1))*exp(-(abs(ffC(a,2))*rFar**2))) for a in range(3))<=cE(0)
assert all((psd(nM+n3,lambda i,j:(Mcc((i-(0)),(j-(0)))-yM((i-(0)),(j-(0)))+sum((Zv(v,(j-(0)),o)*q5(v,(i-(0)),o)) for o in range(nO))+(2*qS(v,(i-(0)),(j-(0))) if (j-(0))<(i-(0)) else ((qS(v,(i-(0)),(j-(0)))) if (j-(0))==(i-(0)) else 0)) if (0<=i and i<0+nM) and (0<=j and j<0+nM) else 0)+(Muc((i-(nM)),(j-(0)))+sum((Zv(v,(j-(0)),o)*q2(v,(i-(nM)),o)) for o in range(nO)) if (nM<=i and i<nM+n3) and (0<=j and j<0+nM) else 0)+(Mu0((i-(nM)),(j-(nM)))-(2*qV(v,(i-(nM)),(j-(nM))) if (j-(nM))<(i-(nM)) else ((qV(v,(i-(nM)),(j-(nM)))) if (j-(nM))==(i-(nM)) else 0)) if (nM<=i and i<nM+n3) and (nM<=j and j<nM+n3) else 0))) for v in range(nV))
def uO(i:Nat,a:Nat)->Real: ...
@table(nUp,19)
def uS1(a:Nat,j:Nat)->Real:
    return sum((uO(j,b)*ovl(2,a,b)) for b in range(nUp))
@table(19,19)
def uS(i:Nat,j:Nat)->Real:
    return sum((uO(i,a)*uS1(a,j)) for a in range(nUp))
@table(19,19)
def uR(i:Nat,a:Nat)->Real:
    return (real(1) if i==a else 0)-sum((((sum((uR(j,c)*uS(i,c)) for c in range(19))/sum((sum((uR(j,b)*uS(b,c)*uR(j,c)) for c in range(19))) for b in range(19))) if i//10==j//10 else 0)*uR(j,a)) for j in range(i))
@table(19)
def uN(i:Nat)->Real:
    return sum((sum((uR(i,b)*uS(b,c)*uR(i,c)) for c in range(19))) for b in range(19))
assert all((0<uN(i)) for i in range(19))
@table(19,nUp)
def uF(i:Nat,a:Nat)->Real:
    return 1/sqrt(uN(i))*sum((uR(i,j)*uO(j,a)) for j in range(19))
@table(3,nf(6,3),nf(6,3),13)
def UpC(k:Nat,i:Nat,j:Nat,t:Nat)->Real:
    return pC(0,2,2,k,i,j,t)
def UeI(k:Nat,i:Nat,j:Nat,m:Nat,n:Nat,a:Real)->Real:
    p=pA(2,2,k,i,j)
    q=pA(2,2,k,m,n)
    d=p*q+a*(p+q)
    c=p*q*a/d
    z=pP(2,2,k,m,n)-pP(2,2,k,i,j)
    return pi/sqrt(d)*exp(-(c*z**2))*sum((UpC(k,m,n,u)*(-1)**u*sum((UpC(k,i,j,t)*hpo(t+u,c,z)) for t in range(pL(0,2,2,k,i,j)))) for u in range(pL(0,2,2,k,m,n)))
def UI0_1(i:Nat,j:Nat,t:Nat)->Real:
    return UeI(0,ti(i),tj(i),ti(j),tj(j),hiT(t))
@table(Tt(Tt(nf(6,0))),nHi)
def UI0_(w:Nat,t:Nat)->Real:
    return UI0_1(ti(w),tj(w),t)
def UI0(i:Nat,j:Nat,t:Nat)->Real:
    return UI0_(tri(i,j),t)
def UI1_1(i:Nat,j:Nat,t:Nat)->Real:
    return UeI(1,ti(i),tj(i),ti(j),tj(j),hiT(t))
@table(Tt(Tt(nf(6,1))),nHi)
def UI1_(w:Nat,t:Nat)->Real:
    return UI1_1(ti(w),tj(w),t)
def UI1(i:Nat,j:Nat,t:Nat)->Real:
    return UI1_(tri(i,j),t)
def UI2_1(i:Nat,j:Nat,t:Nat)->Real:
    return UeI(2,ti(i),tj(i),ti(j),tj(j),hiT(t))
@table(Tt(Tt(nf(6,2))),nHi)
def UI2_(w:Nat,t:Nat)->Real:
    return UI2_1(ti(w),tj(w),t)
def UI2(i:Nat,j:Nat,t:Nat)->Real:
    return UI2_(tri(i,j),t)
def UP_1(m:Nat,n:Nat)->Real:
    i0=tri(tri(ix(2,0,ti(m)),ix(2,0,tj(m))),tri(ix(2,0,ti(n)),ix(2,0,tj(n))))
    i1=tri(tri(ix(2,1,ti(m)),ix(2,1,tj(m))),tri(ix(2,1,ti(n)),ix(2,1,tj(n))))
    i2=tri(tri(ix(2,2,ti(m)),ix(2,2,tj(m))),tri(ix(2,2,ti(n)),ix(2,2,tj(n))))
    return sum((hiC(t)*((UI0_(i0,t))*(UI1_(i1,t))*(UI2_(i2,t)))) for t in range(nHi))
@table(Tt(Tt(nUp)))
def UP_(w:Nat)->Real:
    return UP_1(ti(w),tj(w))
def UP(m:Nat,n:Nat)->Real:
    return UP_(tri(m,n))
@table(Tt(nUp),19,nUp)
def UH1(m:Nat,q:Nat,a:Nat)->Real:
    return sum((uF(q,j)*UP(m,tri(a,j))) for j in range(nUp))
@table(Tt(nUp),Tt(19))
def UH2(m:Nat,n:Nat)->Real:
    p=ti(n)
    q=tj(n)
    return sum((uF(p,j)*UH1(m,q,j)) for j in range(nUp))
@table(Tt(19),19,nUp)
def UH3(n:Nat,q:Nat,a:Nat)->Real:
    return sum((uF(q,j)*UH2(tri(a,j),n)) for j in range(nUp))
@table(19,19,Tt(19))
def UH4(p:Nat,q:Nat,n:Nat)->Real:
    return sum((uF(p,j)*UH3(n,q,j)) for j in range(nUp))
@table(3,3,nf(6,3),nf(6,3),nLo)
def uI(c:Nat,k:Nat,i:Nat,j:Nat,t:Nat)->Real:
    return wI(0,2,2,k,i,j,loT(t),RN(c,k),0,0)
@table(nUp,nUp)
def uH(a:Nat,b:Nat)->Real:
    return (1/2+9*thA(3))*kin(2,a,b)-sum((ZN(c)*sum((loC(t)*((uI(c,0,ix(2,0,a),ix(2,0,b),t))*(uI(c,1,ix(2,1,a),ix(2,1,b),t))*(uI(c,2,ix(2,2,a),ix(2,2,b),t)))) for t in range(nLo))) for c in range(3))-sum((loC(t)*((wI(0,2,2,0,ix(2,0,a),ix(2,0,b),loT(t),par(14+0),0,0))*(wI(0,2,2,1,ix(2,1,a),ix(2,1,b),loT(t),par(14+1),0,0))*(wI(0,2,2,2,ix(2,2,a),ix(2,2,b),loT(t),par(14+2),0,0)))) for t in range(nLo))
def uD(a:Nat)->Real:
    return sum(((par(14+k)-RN(a,k))**2) for k in range(3))
def uNN(a:Nat,b:Nat)->Real:
    return sqrt(sum(((RN(a,k)-RN(b,k))**2) for k in range(3)))
assert all((0<uD(a)) for a in range(3)) and show(sum((sum((sum((uF(i,a)*uH(a,b)*uF(i,b)) for b in range(nUp))) for a in range(nUp))) for i in range(19))+sum((sum((UH4(i,i,tri(j,j))-((UH4(i,j,tri(j,i))) if i//10==j//10 else 0)) for j in range(19))) for i in range(19))/2+sum((ZN(a)/sqrt(uD(a))) for a in range(3))+(64/uNN(0,1)+24/uNN(0,2)+24/uNN(1,2)))<par(17)
assert -167.3197<=par(13) and par(17)<-157.4255
```

## Proof

Comments that start with `-->` or `/->` are Lean's own output: what is new in the first goal and its hypotheses before the next tactic, apart from very long entries. In them, … is a subterm that hasn't changed since that goal or hypothesis was last shown.

```lean
class FF : Prop where
  out : Facts
noncomputable section
open Numerics
namespace P
def sy (f : ℕ → ℕ → ℝ) (i j : ℕ) : ℝ := f (ti (tri i j)) (tj (tri i j))

-- Left out here: 10 repetitive declarations (f_rad0, f_rad1, f_gE, …, f_pQ).
lemma EI0_eq (i j t : ℕ) : EI0 i j t = sy (fun i j => EI0_1 i j t) i j := rfl
lemma EI1_eq (i j t : ℕ) : EI1 i j t = sy (fun i j => EI1_1 i j t) i j := rfl
lemma EI2_eq (i j t : ℕ) : EI2 i j t = sy (fun i j => EI2_1 i j t) i j := rfl
lemma EP_eq (m n : ℕ) : EP m n = sy (fun i j => EP_1 i j ) m n := rfl
lemma EeI_eq : EeI = eI 0 := rfl
lemma zB_eq (a b z : ℕ) : zB a b z = sy (fun i j => zB_1 i j z) a b := rfl
lemma lB0_eq (a b l : ℕ) : lB0 a b l = sy (fun i j => lB0_1 i j l) a b := rfl

-- Left out here: 6 repetitive declarations (f_tree, f_leaf, f_box, …, f_big).
lemma pvW_eq : pvW = wI 0 1 1 := rfl
lemma paW_eq : paW = wI 0 0 1 := rfl
lemma vI0_eq (i j n : ℕ) : vI0 i j n = sy (fun i j => vI0_1 i j n) i j := rfl
lemma vI1_eq (i j n : ℕ) : vI1 i j n = sy (fun i j => vI1_1 i j n) i j := rfl
lemma vI2_eq (i j n : ℕ) : vI2 i j n = sy (fun i j => vI2_1 i j n) i j := rfl
lemma vUU_eq (a b : ℕ) : vUU a b = sy (fun i j => vUU_1 i j ) a b := rfl
lemma vUK_eq (a b : ℕ) : vUK a b = sy (fun i j => vUK_1 i j ) a b := rfl
lemma vU_eq (a b : ℕ) : vU a b = sy (fun i j => vU_1 i j ) a b := rfl
lemma vBx_eq (i j : ℕ) : vBx i j = sy (fun i j => vBx_1 i j ) i j := rfl
lemma GH_eq (x y : ℕ) : GH x y = sy (fun i j => GH_1 i j ) x y := rfl
lemma GG_eq (i l : ℕ) : GG i l = sy (fun i j => GG_1 i j ) i l := rfl

-- Left out here: 6 repetitive declarations (f_cls, f_om, f_cell, …, f_vert).
lemma puW_eq : puW = wI 0 1 1 := rfl
lemma pgW_eq : pgW = wI 1 1 1 := rfl
lemma pfW_eq : pfW = wI 0 1 0 := rfl
lemma qI0_eq (i j c l t : ℕ) : qI0 i j c l t = sy (fun i j => qI0_1 i j c l t) i j := rfl
lemma qI1_eq (i j c l t : ℕ) : qI1 i j c l t = sy (fun i j => qI1_1 i j c l t) i j := rfl
lemma qI2_eq (i j c l t : ℕ) : qI2 i j c l t = sy (fun i j => qI2_1 i j c l t) i j := rfl
lemma qG0_eq (i j c l : ℕ) : qG0 i j c l = sy (fun i j => qG0_1 i j c l) i j := rfl
lemma qG1_eq (i j c l : ℕ) : qG1 i j c l = sy (fun i j => qG1_1 i j c l) i j := rfl
lemma qG2_eq (i j c l : ℕ) : qG2 i j c l = sy (fun i j => qG2_1 i j c l) i j := rfl
end P
end
lemma f_uN [h : FF] : (∀ «i» : ℕ, «i» < (19 : ℕ) → ((0 : ℝ) < (Numerics.«uN» «i»))) := h.out.2.2.2.2.2.2.2.2.2.2.2.2.2.2.2.2.2.2.2.2.2.2.1
lemma f_up [h : FF] : ((∀ «a» : ℕ, «a» < (3 : ℕ) → ((0 : ℝ) < (Numerics.«uD» «a»))) ∧ ((((((∑ «i» ∈ Finset.range (19 : ℕ), (∑ «a» ∈ Finset.range Numerics.«nUp», (∑ «b» ∈ Finset.range Numerics.«nUp», (((Numerics.«uF» «i» «a») * (Numerics.«uH» «a» «b»)) * (Numerics.«uF» «i» «b»))))) + ((∑ «i» ∈ Finset.range (19 : ℕ), (∑ «j» ∈ Finset.range (19 : ℕ), ((Numerics.«UH4» «i» «i» (Numerics.«tri» «j» «j»)) - (if ((«i» / (10 : ℕ)) = («j» / (10 : ℕ))) then (Numerics.«UH4» «i» «j» (Numerics.«tri» «j» «i»)) else (0 : ℝ))))) / (2 : ℝ))) + (∑ «a» ∈ Finset.range (3 : ℕ), ((Numerics.«ZN» «a») / (Real.sqrt (Numerics.«uD» «a»))))) + ((((64 : ℝ) / (Numerics.«uNN» (0 : ℕ) (1 : ℕ))) + ((24 : ℝ) / (Numerics.«uNN» (0 : ℕ) (2 : ℕ)))) + ((24 : ℝ) / (Numerics.«uNN» (1 : ℕ) (2 : ℕ)))))) < (Numerics.«par» (17 : ℕ)))) := h.out.2.2.2.2.2.2.2.2.2.2.2.2.2.2.2.2.2.2.2.2.2.2.2.1
noncomputable section
open Numerics
namespace P
lemma UI0_eq (i j t : ℕ) : UI0 i j t = sy (fun i j => UI0_1 i j t) i j := rfl
lemma UI1_eq (i j t : ℕ) : UI1 i j t = sy (fun i j => UI1_1 i j t) i j := rfl
lemma UI2_eq (i j t : ℕ) : UI2 i j t = sy (fun i j => UI2_1 i j t) i j := rfl
lemma UP_eq (m n : ℕ) : UP m n = sy (fun i j => UP_1 i j ) m n := rfl
lemma UeI_eq : UeI = eI 2 := rfl
end P
end
lemma f_fin [h : FF] : (((-(167.3197 : ℝ)) ≤ (Numerics.«par» (13 : ℕ))) ∧ ((Numerics.«par» (17 : ℕ)) < (-(157.4255 : ℝ)))) := h.out.2.2.2.2.2.2.2.2.2.2.2.2.2.2.2.2.2.2.2.2.2.2.2.2.1
noncomputable section
open Numerics
namespace P
end P
end

-- Part Base
section
noncomputable section
open MeasureTheory Finset Real
namespace P

class Wt (α : Type) [MeasureSpace α] where
  wt : α → ℝ
  pos : ∀ x, 0 < wt x
  le : ∀ x, wt x ≤ 1
  meas : Measurable wt
  int : Integrable wt
export Wt (wt)

section
variable {α β : Type} [MeasureSpace α] [MeasureSpace β]
def Bd (f : α → ℝ) : Prop := Measurable f ∧ ∃ C, ∀ x, |f x| ≤ C
lemma Bd.const (c : ℝ) : Bd (fun _ : α => c) := ⟨measurable_const, |c|, fun _ => le_rfl⟩
lemma Bd.add {f g : α → ℝ} : Bd f → Bd g → Bd (fun x => f x + g x)
  | ⟨a, C, h⟩, ⟨b, D, k⟩ => ⟨a.add b, C + D, fun x => (abs_add_le _ _).trans (add_le_add (h x) (k x))⟩
lemma Bd.mul {f g : α → ℝ} : Bd f → Bd g → Bd (fun x => f x * g x) := …  -- left out, as it's much like another proof
lemma Bd.sum {ι : Type} (s : Finset ι) {f : ι → α → ℝ} (h : ∀ i, Bd (f i)) : Bd (fun x => ∑ i ∈ s, f i x) := …  -- left out, as it's much like another proof
lemma Bd.comp {f : α → ℝ} (h : Bd f) {g : β → α} (hg : Measurable g) : Bd (fun x => f (g x)) :=
  ⟨h.1.comp hg, h.2.imp fun _ h _ => h _⟩
lemma Bd.congr {f g : α → ℝ} (h : Bd f) (e : ∀ x, f x = g x) : Bd g := funext e ▸ h
lemma Bd.exp {f : α → ℝ} (h : Measurable f) (p : ∀ x, 0 ≤ f x) : Bd (fun x => exp (-f x)) :=
  ⟨by fun_prop, 1, fun x => by simpa using p x⟩
lemma Bd.imul {f g : α → ℝ} (h : Bd f) (k : Integrable g) : Integrable (fun x => f x * g x) :=
  let ⟨a, _, h⟩ := h; k.bdd_mul a.aestronglyMeasurable (ae_of_all _ h)

variable [Wt α] [Wt β]
def Dc (f : α → ℝ) : Prop := Bd (fun x => f x / wt x)
def Kato (v : α → ℝ) : Prop := Integrable (fun x => v x * wt x)
lemma wt_ne (x : α) : wt x ≠ 0 := (Wt.pos x).ne'
lemma wt_bd : Bd (wt : α → ℝ) := ⟨Wt.meas, 1, fun x => by rw [abs_of_pos (Wt.pos x)]; /-> ⊢ wt x ≤ 1 -/ exact Wt.le x⟩
variable {f g v w : α → ℝ}
lemma Dc.congr (h : Dc f) (e : ∀ x, f x = g x) : Dc g := funext e ▸ h
lemma Dc.bd (h : Dc f) : Bd f := (Bd.mul h wt_bd).congr fun x => div_mul_cancel₀ _ (wt_ne x)
lemma Dc.add (h : Dc f) (k : Dc g) : Dc (fun x => f x + g x) := (Bd.add h k).congr fun x => by ring
lemma Bd.dc (h : Bd f) (k : Dc g) : Dc (fun x => f x * g x) := (Bd.mul h k).congr fun x => by ring
lemma Dc.mulb (h : Dc f) (k : Bd g) : Dc (fun x => f x * g x) := (Bd.mul h k).congr fun x => by ring
lemma Dc.mul (h : Dc f) (k : Dc g) : Dc (fun x => f x * g x) := h.bd.dc k
lemma Dc.cmul (h : Dc f) (c : ℝ) : Dc (fun x => c * f x) := (Bd.const c).dc h
lemma Dc.sq (h : Dc f) : Dc (fun x => f x ^ 2) := (h.mul h).congr fun x => by ring
lemma Dc.zero : Dc (fun _ : α => (0:ℝ)) := (Bd.const 0).congr (by simp)
lemma Dc.sum {ι : Type} (s : Finset ι) {f : ι → α → ℝ} (h : ∀ i, Dc (f i)) : Dc (fun x => ∑ i ∈ s, f i x) :=
  (Bd.sum s h).congr fun x => by rw [sum_div]
lemma Bd.kato (h : Bd v) : Kato v := h.imul Wt.int
lemma Kato.const (c : ℝ) : Kato (fun _ : α => c) := (Bd.const c).kato
lemma Kato.int (h : Kato v) (k : Dc f) : Integrable (fun x => v x * f x) :=
  (Bd.imul k h).congr (ae_of_all _ fun x => by have := wt_ne x; dsimp; /-> this : wt x ≠ 0  ⊢ f x / wt x * (v x * wt x) = v x * f x -/ field_simp)
lemma Dc.int (k : Dc f) : Integrable f := by simpa using (Kato.const 1).int k
lemma Kato.congr (h : Kato f) (e : ∀ x, f x = g x) : Kato g := funext e ▸ h
lemma Kato.add (h : Kato v) (k : Kato w) : Kato (fun x => v x + w x) := by
  simpa only [Kato, add_mul] using! Integrable.add h k
lemma Kato.sub (h : Kato v) (k : Kato w) : Kato (fun x => v x - w x) := by
  simpa only [Kato, sub_mul] using! Integrable.sub h k
lemma Kato.cmul (h : Kato v) (c : ℝ) : Kato (fun x => c * v x) := by
  simpa only [Kato, mul_assoc] using Integrable.const_mul h c
lemma Kato.sum {ι : Type} (s : Finset ι) {f : ι → α → ℝ} (h : ∀ i ∈ s, Kato (f i)) : Kato (fun x => ∑ i ∈ s, f i x) := by
  simpa only [Kato, sum_mul] using integrable_finset_sum s h

variable (α) in
def Dec : Submodule ℝ (α → ℝ) where
  carrier := {f | Dc f}
  add_mem' := Dc.add
  zero_mem' := Dc.zero
  smul_mem' c _ h := Dc.cmul h c
lemma dc (f : Dec α) : Dc f.1 := f.2

def itg (h : Kato v) : Dec α →ₗ[ℝ] ℝ where
  toFun f := ∫ x, v x * f.1 x
  map_add' f g := by simpa [mul_add] using integral_add (h.int (dc f)) (h.int (dc g))
  map_smul' c f := by simp [mul_left_comm _ c, integral_const_mul]
def mulD : Dec α →ₗ[ℝ] Dec α →ₗ[ℝ] Dec α :=
  LinearMap.mk₂ ℝ (fun f g => ⟨fun x => f.1 x * g.1 x, (dc f).mul (dc g)⟩)
    (by intros; ext; simp; ring) (by intros; ext; simp; ring) (by intros; ext; simp; ring) (by intros; ext; simp; /-> c✝ : ℝ;  m✝ n✝ : ↥(Dec α);  x✝ : α  ⊢ ↑m✝ x✝ * (c✝ * ↑n✝ x✝) = c✝ * (↑m✝ x✝ * ↑n✝ x✝) -/ ring)
def ipw (h : Kato v) : Dec α →ₗ[ℝ] Dec α →ₗ[ℝ] ℝ := mulD.compr₂ (itg h)
lemma ipw_eq (h : Kato v) (f g : Dec α) : ipw h f g = ∫ x, v x * (f.1 x * g.1 x) := rfl
lemma ipw_comm (h : Kato v) (f g : Dec α) : ipw h f g = ipw h g f := by simp only [ipw_eq, mul_comm (f.1 _)]
def ip : Dec α →ₗ[ℝ] Dec α →ₗ[ℝ] ℝ := ipw (Kato.const 1)
lemma ip_eq (f g : Dec α) : ip f g = ∫ x, f.1 x * g.1 x := by simp [ip, ipw_eq]
lemma ip_comm (f g : Dec α) : ip f g = ip g f := ipw_comm _ f g
lemma ip_pos (f : Dec α) : 0 ≤ ip f f := by rw [ip_eq]; /-> ⊢ 0 ≤ ∫ (x : α), ↑f x * ↑f x -/ exact integral_nonneg fun _ => mul_self_nonneg _

structure MP (T : β → α) : Prop where
  mp : MeasurePreserving T
  w : ∀ x, wt (T x) = wt x
lemma MP.dc {T : β → α} (h : MP T) (k : Dc f) : Dc (fun x => f (T x)) :=
  (Bd.comp k h.mp.measurable).congr fun x => by rw [h.w]
lemma MP.int {T : β → α} (h : MP T) (k : Integrable f) : Integrable (fun x => f (T x)) :=
  h.mp.integrable_comp_of_integrable k
lemma MP.eq {T : β → α} (h : MP T) (k : Integrable f) : ∫ x, f x = ∫ x, f (T x) := by
  rw [← integral_map h.mp.measurable.aemeasurable] <;> rw [h.mp.map_eq]; /-> ⊢ AEStronglyMeasurable f volume -/ exact k.1
lemma MP.kato {T : β → α} (h : MP T) (k : Kato f) : Kato (fun x => f (T x)) := by
  simpa only [Kato, h.w] using h.int k
lemma MP.comp {γ : Type} [MeasureSpace γ] [Wt γ] {T : β → α} {S : γ → β} (h : MP T) (k : MP S) : MP (fun x => T (S x)) :=
  ⟨h.mp.comp k.mp, fun x => by rw [h.w, k.w]⟩

instance : Wt ℝ := ⟨fun x => (1 + x ^ 2)⁻¹, fun x => by positivity, fun x => inv_le_one_of_one_le₀ (by nlinarith),
  by fun_prop, integrable_inv_one_add_sq⟩
variable [SigmaFinite (volume : Measure α)] [SigmaFinite (volume : Measure β)]
instance : Wt (α × β) := ⟨fun x => wt x.1 * wt x.2, fun _ => mul_pos (Wt.pos _) (Wt.pos _),
  fun _ => mul_le_one₀ (Wt.le _) (Wt.pos _).le (Wt.le _), (Wt.meas.comp measurable_fst).mul (Wt.meas.comp measurable_snd),
  Wt.int.mul_prod Wt.int⟩
instance (n : ℕ) : Wt (Fin n → α) := ⟨fun x => ∏ i, wt (x i), fun _ => prod_pos fun _ _ => Wt.pos _,
  fun _ => prod_le_one (fun _ _ => (Wt.pos _).le) fun _ _ => Wt.le _,
  Finset.measurable_prod _ fun i _ => Wt.meas.comp (measurable_pi_apply i), Integrable.fintype_prod fun _ => Wt.int⟩
instance : Wt Space := ⟨fun x => wt x.ofLp, fun _ => Wt.pos _, fun _ => Wt.le _, Wt.meas.comp (by fun_prop),
  (PiLp.volume_preserving_ofLp _).integrable_comp_of_integrable Wt.int⟩
lemma wt_prod (x : α × β) : wt x = wt x.1 * wt x.2 := rfl
lemma wt_pi {n} (x : Fin n → α) : wt x = ∏ i, wt (x i) := rfl
lemma wt_sp (x : Space) : wt x = ∏ i, (1 + x i ^ 2)⁻¹ := rfl

lemma Dc.tens {g : β → ℝ} (h : Dc f) (k : Dc g) : Dc (fun x : α × β => f x.1 * g x.2) :=
  ((Bd.comp h measurable_fst).mul (Bd.comp k measurable_snd)).congr fun x => by rw [wt_prod]; /-> ⊢ f x.1 / wt x.1 * (g x.2 / wt x.2) = (fun x => f x.1 * g x.2) x / (wt x.1 * wt x.2) -/ ring
lemma Kato.tens {g : β → ℝ} (h : Kato f) (k : Kato g) : Kato (fun x : α × β => f x.1 * g x.2) :=
  (Integrable.mul_prod h k).congr (ae_of_all _ fun x => by simp only [wt_prod]; /-> ⊢ f x.1 * wt x.1 * (g x.2 * wt x.2) = f x.1 * g x.2 * (wt x.1 * wt x.2) -/ ring)
lemma Kato.fst (h : Kato f) : Kato (fun x : α × β => f x.1) := (h.tens (Kato.const 1)).congr (by simp)
variable {F : α × β → ℝ}
lemma Dc.left (h : Dc F) (b : β) : Dc (fun a => F (a, b)) :=
  ((Bd.comp h (g := fun a => (a, b)) (by fun_prop)).mul (Bd.const (wt b))).congr fun x => by
    --> ⊢ F (x, b) / wt (x, b) * wt b = (fun a => F (a, b)) x / wt x
    have := wt_ne b; simp only [wt_prod]; /-> this : wt b ≠ 0  ⊢ F (x, b) / (wt x * wt b) * wt b = F (x, b) / wt x -/ field_simp
lemma Dc.right (h : Dc F) (a : α) : Dc (fun b => F (a, b)) :=
  ((Bd.comp h (g := fun b => (a, b)) (by fun_prop)).mul (Bd.const (wt a))).congr fun x => by
    --> ⊢ F (a, x) / wt (a, x) * wt a = (fun b => F (a, b)) x / wt x
    have := wt_ne a; simp only [wt_prod]; /-> this : wt a ≠ 0  ⊢ F (a, x) / (wt a * wt x) * wt a = F (a, x) / wt x -/ field_simp
lemma Dc.integ (h : Dc F) : Dc (fun b => ∫ a, F (a, b)) := by
  refine ⟨(h.bd.1.stronglyMeasurable.integral_prod_left').measurable.div Wt.meas, ?_⟩
  --> ⊢ ∃ C, ∀ (x : β), |(fun x => (fun b => ∫ (a : α), F (a, b)) x / wt x) x| ≤ C
  obtain ⟨C, hC⟩ := h.2
  --> C : ℝ;  hC : ∀ (x : α × β), |(fun x => F x / wt x) x| ≤ C
  refine ⟨∫ a : α, C * wt a, fun b => ?_⟩
  --> b : β  ⊢ |(fun x => (fun b => ∫ (a : α), F (a, b)) x / wt x) b| ≤ ∫ (a : α), C * wt a
  simp only [← integral_div]
  --> ⊢ |∫ (a : α), F (a, b) / wt b| ≤ ∫ (a : α), C * wt a
  refine norm_integral_le_of_norm_le (f := fun a => F (a, b) / wt b) (Wt.int.const_mul C) (ae_of_all _ fun a => ?_)
  --> a : α  ⊢ ‖F (a, b) / wt b‖ ≤ C * wt a
  have := hC (a, b)
  --> this : |(fun x => F x / wt x) (a, b)| ≤ C
  simp only [wt_prod] at this
  --> this : |F (a, b) / (wt a * wt b)| ≤ C
  rwa [mul_comm, ← div_div, abs_div, abs_of_pos (Wt.pos a), div_le_iff₀ (Wt.pos a)] at this
lemma Dc.contr (h : Dc F) (k : Dc f) : Dc (fun b => ∫ a, f a * F (a, b)) :=
  ((k.bd.comp measurable_fst).dc h).integ
def tens : Dec α →ₗ[ℝ] Dec α →ₗ[ℝ] Dec (α × α) :=
  LinearMap.mk₂ ℝ (fun f g => ⟨fun x => f.1 x.1 * g.1 x.2, (dc f).tens (dc g)⟩)
    (by intros; ext; simp; ring) (by intros; ext; simp; ring) (by intros; ext; simp; ring) (by intros; ext; simp; /-> c✝ : ℝ;  m✝ n✝ : ↥(Dec α);  x✝ : α × α  ⊢ ↑m✝ x✝.1 * (c✝ * ↑n✝ x✝.2) = c✝ * (↑m✝ x✝.1 * ↑n✝ x✝.2) -/ ring)
lemma tens_ap (f g : Dec α) (x) : (tens f g).1 x = f.1 x.1 * g.1 x.2 := rfl
end

def ek (k : Fin 3) : Space := EuclideanSpace.single k 1
def pd (k : Fin 3) (f : Space → ℝ) (y : Space) : ℝ := deriv (fun t : ℝ => f (y + t • ek k)) 0
abbrev Smo {E : Type} [NormedAddCommGroup E] [NormedSpace ℝ E] (f : E → ℝ) := ContDiff ℝ (⊤ : ℕ∞) f
lemma pd_eq {f : Space → ℝ} (h : Smo f) (k y) : pd k f y = fderiv ℝ f y (ek k) :=
  (h.differentiable (by simp) y).lineDeriv_eq_fderiv
lemma pd_has {f : Space → ℝ} (h : Smo f) (k y) (t : ℝ) : HasDerivAt (fun t : ℝ => f (y + t • ek k)) (pd k f (y + t • ek k)) t := by
  rw [pd_eq h]
  --> ⊢ HasDerivAt (fun t => f (y + t • ek k)) ((fderiv ℝ f (y + t • ek k)) (ek k)) t
  exact (h.differentiable (by simp) _).hasFDerivAt.comp_hasDerivAt t (by simpa using ((hasDerivAt_id t).smul_const (ek k)).const_add y)
lemma pd_cont {f : Space → ℝ} (h : Smo f) (k) : Continuous (pd k f) := by
  rw [funext (pd_eq h k)]; /-> ⊢ Continuous fun x => (fderiv ℝ f x) (ek k) -/ exact (h.continuous_fderiv (by simp)).clm_apply continuous_const
lemma pd_add {f g : Space → ℝ} (h : Smo f) (h' : Smo g) (k y) : pd k (f + g) y = pd k f y + pd k g y := by
  simpa using! ((pd_has h k y 0).add (pd_has h' k y 0)).deriv
lemma pd_smul (f : Space → ℝ) (c : ℝ) (k y) : pd k (fun x => c * f x) y = c * pd k f y := by
  simp [pd]
def H1 : Submodule ℝ (Space → ℝ) where
  carrier := {f | Smo f ∧ Dc f ∧ ∀ k, Dc (pd k f)}
  add_mem' h g := ⟨h.1.add g.1, h.2.1.add g.2.1, fun k => ((h.2.2 k).add (g.2.2 k)).congr fun x => (pd_add h.1 g.1 k x).symm⟩
  zero_mem' := ⟨contDiff_const, Dc.zero, fun k => Dc.zero.congr (by simp [pd])⟩
  smul_mem' c f h := ⟨h.1.const_smul c, h.2.1.cmul c, fun k => ((h.2.2 k).cmul c).congr fun x => (pd_smul f c k x).symm⟩
lemma smo (f : H1) : Smo f.1 := f.2.1
def vl : H1 →ₗ[ℝ] Dec Space := ⟨⟨fun f => ⟨f.1, f.2.2.1⟩, fun _ _ => rfl⟩, fun _ _ => rfl⟩
def dr (k : Fin 3) : H1 →ₗ[ℝ] Dec Space := ⟨⟨fun f => ⟨pd k f.1, f.2.2.2 k⟩,
  fun f g => Subtype.ext (funext (pd_add f.2.1 g.2.1 k))⟩, fun c f => Subtype.ext (funext (pd_smul f.1 c k))⟩
lemma vl_ap (f : H1) : (vl f).1 = f.1 := rfl
lemma dr_ap (k) (f : H1) : (dr k f).1 = pd k f.1 := rfl
lemma dcv (f : H1) : Dc f.1 := f.2.2.1
lemma dcd (f : H1) (k) : Dc (pd k f.1) := f.2.2.2 k
def g2 (f : Space → ℝ) (x : Space) : ℝ := ∑ k, pd k f x ^ 2
lemma g2_pos (f x) : 0 ≤ g2 f x := by unfold g2; /-> ⊢ 0 ≤ ∑ k, pd k f x ^ 2 -/ positivity
lemma dcg (f : H1) : Dc (g2 f.1) := Dc.sum _ fun k => (dcd f k).sq
def Vf {v : Space → ℝ} (h : Kato v) : H1 →ₗ[ℝ] H1 →ₗ[ℝ] ℝ := (ipw h).compl₁₂ vl vl
def Gf {v : Space → ℝ} (h : Kato v) : H1 →ₗ[ℝ] H1 →ₗ[ℝ] ℝ := ∑ k, (ipw h).compl₁₂ (dr k) (dr k)
lemma Vf_eq {v : Space → ℝ} (h : Kato v) (f g : H1) : Vf h f g = ∫ x, v x * (f.1 x * g.1 x) := rfl
lemma Gf_eq {v : Space → ℝ} (h : Kato v) (f g : H1) : Gf h f g = ∑ k, ∫ x, v x * (pd k f.1 x * pd k g.1 x) := by
  simp [Gf, ipw_eq, dr_ap]
lemma Vf_sq {v : Space → ℝ} (h : Kato v) (f : H1) : Vf h f f = ∫ x, v x * f.1 x ^ 2 := by simp only [Vf_eq, sq]
lemma Gf_sq {v : Space → ℝ} (h : Kato v) (f : H1) : Gf h f f = ∫ x, v x * g2 f.1 x := by
  simp only [Gf_eq, g2, mul_sum, ← sq]; /-> ⊢ ∑ x, ∫ (x_1 : Space), v x_1 * pd x (↑f) x_1 ^ 2 = ∫ (x : Space), ∑ i, v x * pd i (↑f) x ^ 2 -/ rw [integral_finset_sum _ fun k _ => h.int (dcd f k).sq]
lemma Vf_comm {v : Space → ℝ} (h : Kato v) (f g : H1) : Vf h f g = Vf h g f := ipw_comm h _ _
lemma Gf_comm {v : Space → ℝ} (h : Kato v) (f g : H1) : Gf h f g = Gf h g f := by
  simp only [Gf_eq, mul_comm (pd _ f.1 _)]

def sing (x : Space) : ℝ := (Metric.ball (0 : Space) 1).indicator (fun x => 1 / ‖x‖) x
lemma sing_int : Integrable sing := …  -- left out, as it's much like another proof
lemma sing_le (x : Space) {a : ℝ} (h : 0 < a) (h1 : a ≤ 1) : 1 / ‖x‖ * a ≤ sing x + a := by
  unfold sing
  --> ⊢ 1 / ‖x‖ * a ≤ (Metric.ball 0 1).indicator (fun x => 1 / ‖x‖) x + a
  by_cases k : ‖x‖ < 1
  --> k : ‖x‖ < 1
  · rw [Set.indicator_of_mem (by simpa using k)]; have : 0 ≤ 1 / ‖x‖ := by positivity
    --> ⊢ 1 / ‖x‖ * a ≤ 1 / ‖x‖ + a
    nlinarith
  --> k : ¬‖x‖ < 1
  · rw [Set.indicator_of_notMem (by simpa using k)]
    --> ⊢ 1 / ‖x‖ * a ≤ 0 + a
    have : 1 / ‖x‖ ≤ 1 := div_le_one_of_le₀ (not_lt.1 k) (norm_nonneg _)
    nlinarith
lemma kato1 (p : Space) : Kato (fun x : Space => 1 / ‖x - p‖) := by
  refine ((sing_int.comp_sub_right p).add Wt.int).mono' ((Measurable.mul (by fun_prop) Wt.meas).aestronglyMeasurable) (ae_of_all _ fun x => ?_)
  --> x : Space  ⊢ ‖(fun x => 1 / ‖x - p‖) x * wt x‖ ≤ ((fun t => sing (t - p)) + wt) x
  have := Wt.pos x
  --> this : 0 < wt x
  rw [norm_of_nonneg (by positivity)]; /-> ⊢ (fun x => 1 / ‖x - p‖) x * wt x ≤ ((fun t => sing (t - p)) + wt) x -/ exact sing_le _ this (Wt.le x)
lemma kato2 : Kato (fun x : Space × Space => 1 / ‖x.1 - x.2‖) := by
  have h : Integrable (fun x : Space × Space => wt x.2 * sing (x.1 - x.2)) :=
    Integrable.convolution_integrand (ContinuousLinearMap.mul ℝ ℝ) Wt.int sing_int
  refine (h.add Wt.int).mono' ((Measurable.mul (by fun_prop) Wt.meas).aestronglyMeasurable) (ae_of_all _ fun x => ?_)
  --> x : Space × Space
  --> ⊢ ‖(fun x => 1 / ‖x.1 - x.2‖) x * wt x‖ ≤ ((fun x => wt x.2 * sing (x.1 - x.2)) + wt) x
  have := Wt.pos x
  --> this : 0 < wt x
  rw [norm_of_nonneg (by positivity)]
  --> ⊢ (fun x => 1 / ‖x.1 - x.2‖) x * wt x ≤ ((fun x => wt x.2 * sing (x.1 - x.2)) + wt) x
  have := mul_le_mul_of_nonneg_right (sing_le (x.1 - x.2) (Wt.pos x.1) (Wt.le _)) (Wt.pos x.2).le
  --> this : 1 / ‖x.1 - x.2‖ * wt x.1 * wt x.2 ≤ (sing (x.1 - x.2) + wt x.1) * wt x.2
  simp only [Pi.add_apply, wt_prod]; /-> ⊢ 1 / ‖x.1 - x.2‖ * (wt x.1 * wt x.2) ≤ wt x.2 * sing (x.1 - x.2) + wt x.1 * wt x.2 -/ linarith

inductive Lin {V : Type} : ((V → V → ℝ) → ℝ) → Prop
  | ev (c f g) : Lin (fun B => c * B f g)
  | zero : Lin (fun _ => 0)
  | add {L M} : Lin L → Lin M → Lin (fun B => L B + M B)
section
variable {V ι : Type} {L : (V → V → ℝ) → ℝ}
lemma Lin.sum (s : Finset ι) {L : ι → (V → V → ℝ) → ℝ} (h : ∀ i, Lin (L i)) : Lin (fun B => ∑ i ∈ s, L i B) := by
  induction s using Finset.cons_induction with
  --> ⊢ Lin fun B => ∑ i ∈ ∅, L i B
  | empty => simpa using Lin.zero
  --> a : ι;  ha : a ∉ s;  ih : Lin fun B => ∑ i ∈ s, L i B  ⊢ Lin fun B => ∑ i ∈ cons a s ha, L i B
  | cons a s ha ih => simpa only [sum_cons] using (h a).add ih
lemma Lin.msum (h : Lin L) (s : Finset ι) (B : ι → V → V → ℝ) : L (fun f g => ∑ i ∈ s, B i f g) = ∑ i ∈ s, L (B i) := by
  induction h <;> simp [*, mul_sum, sum_add_distrib]
lemma Lin.smul (h : Lin L) (c : ℝ) (B : V → V → ℝ) : L (fun f g => c * B f g) = c * L B := by
  induction h <;> simp only [*] <;> ring
lemma Lin.int {α : Type} [MeasureSpace α] (h : Lin L) (B : α → V → V → ℝ) (k : ∀ f g, Integrable (B · f g)) :
    Integrable (fun x => L (B x)) ∧ L (fun f g => ∫ x, B x f g) = ∫ x, L (B x) := by
  induction h with
  --> c : ℝ;  f g : V
  --> ⊢ Integrable (fun x => (fun B => c * B f g) (B x)) volume ∧ ((fun B => c * B f g) fun f g => ∫ (x : α), B x f g) = ∫ (x : α), (fun B => c * B f g) (B x)
  | ev c f g => exact ⟨(k f g).const_mul c, (integral_const_mul _ _).symm⟩
  --> ⊢ Integrable (fun x => (fun x => 0) (B x)) volume ∧ ((fun x => 0) fun f g => ∫ (x : α), B x f g) = ∫ (x : α), (fun x => 0) (B x)
  | zero => simp
  --> a✝¹ : Lin L✝;  a✝ : Lin M✝
  --> a : Integrable (fun x => L✝ (B x)) volume ∧ (L✝ fun f g => ∫ (x : α), B x f g) = ∫ (x : α), L✝ (B x)
  --> b : Integrable (fun x => M✝ (B x)) volume ∧ (M✝ fun f g => ∫ (x : α), B x f g) = ∫ (x : α), M✝ (B x)
  --> ⊢ Integrable (fun x => (fun B => L✝ B + M✝ B) (B x)) volume ∧ ((fun B => L✝ B + M✝ B) fun f g => ∫ (x : α), B x f g) = ∫ (x : α), (fun B => L✝ B + M✝ B) (B x)
  | add _ _ a b => exact ⟨a.1.add b.1, by simp only [integral_add a.1 b.1, a.2, b.2]⟩
end
end P
end

end

-- Part Hi
section
noncomputable section
open MeasureTheory Finset Real
namespace P
def HI {α : Type} [MeasureSpace α] (f : α → ℝ) (a : ℝ) : Prop := Integrable f ∧ ∫ x, f x = a
section
variable {α : Type} [MeasureSpace α] {f g : α → ℝ} {a b : ℝ}
lemma HI.of (h : Integrable f) : HI f (∫ x, f x) := ⟨h, rfl⟩
lemma HI.add (h : HI f a) (k : HI g b) : HI (fun x => f x + g x) (a + b) := ⟨h.1.add k.1, by rw [integral_add h.1 k.1, h.2, k.2]⟩
lemma HI.sub (h : HI f a) (k : HI g b) : HI (fun x => f x - g x) (a - b) := ⟨h.1.sub k.1, by rw [integral_sub h.1 k.1, h.2, k.2]⟩
lemma HI.cmul (h : HI f a) (c : ℝ) : HI (fun x => c * f x) (c * a) := ⟨h.1.const_mul c, by rw [integral_const_mul, h.2]⟩
lemma HI.sum {ι : Type} (s : Finset ι) {f : ι → α → ℝ} {a : ι → ℝ} (h : ∀ i ∈ s, HI (f i) (a i)) : HI (fun x => ∑ i ∈ s, f i x) (∑ i ∈ s, a i) := …  -- left out, as it's much like another proof
lemma HI.congr (h : HI f a) (e : ∀ x, f x = g x) (k : a = b := by rfl) : HI g b := funext e ▸ k ▸ h
lemma HI.le (h : HI f a) (k : HI g b) (e : ∀ x, f x ≤ g x) : a ≤ b := h.2 ▸ k.2 ▸ integral_mono h.1 k.1 e
end
end P
end

end

-- Part Fock
section
noncomputable section
open MeasureTheory Finset Real
namespace P
open Equiv Function
abbrev Cf (n : ℕ) := Fin n → Space
abbrev Wf (n : ℕ) := (Fin n → Bool) → Cf n → ℝ
variable {n : ℕ}
def sg (e : Perm (Fin n)) : ℝ := ((Perm.sign e : ℤ) : ℝ)
lemma sg_mul (e f : Perm (Fin n)) : sg (e * f) = sg e * sg f := by simp [sg]
lemma sg_sq (e : Perm (Fin n)) : sg e * sg e = 1 := by
  rcases Int.units_eq_one_or (Perm.sign e) with h | h <;> simp [sg, h]
lemma sg_swap (i j : Fin n) : sg (Equiv.swap i j) = if i = j then 1 else -1 := by
  by_cases h : i = j <;> simp [sg, h]
def cs {α : Type} (y : α) (x : Fin n → α) : Fin (n + 1) → α := Fin.cons y x
@[simp] lemma cs0 {α : Type} (y : α) (x : Fin n → α) : cs y x 0 = y := rfl
@[simp] lemma csS {α : Type} (y : α) (x : Fin n → α) (i : Fin n) : cs y x i.succ = x i := rfl
@[simp] lemma csT {α : Type} (y : α) (x : Fin n → α) : Fin.tail (cs y x) = x := rfl
lemma mp_cs : MP (fun z : Space × Cf n => cs z.1 z.2) := by
  refine ⟨?_, fun x => by simp [wt_pi, wt_prod, Fin.prod_univ_succ]⟩
  --> ⊢ MeasurePreserving (fun z => cs z.1 z.2) volume volume
  have : (fun z : Space × Cf n => cs z.1 z.2) = (MeasurableEquiv.piFinSuccAbove (fun _ : Fin (n+1) => Space) 0).symm := by
    ext1 z; /-> z : Space × Cf n  ⊢ cs z.1 z.2 = (MeasurableEquiv.piFinSuccAbove (fun x => Space) 0).symm z -/ simp [cs, Fin.consEquiv]
  --> this : (fun z => cs z.1 z.2) = ⇑(MeasurableEquiv.piFinSuccAbove (fun x => Space) 0).symm
  rw [this]; /-> ⊢ MeasurePreserving (⇑(MeasurableEquiv.piFinSuccAbove (fun x => Space) 0).symm) volume volume -/ exact (volume_preserving_piFinSuccAbove (fun _ : Fin (n+1) => Space) 0).symm
lemma mp_un : MP (fun x : Cf (n + 1) => ((x 0, Fin.tail x) : Space × Cf n)) :=
  ⟨volume_preserving_piFinSuccAbove (fun _ : Fin (n+1) => Space) 0, fun x => by simp [wt_pi, wt_prod, Fin.prod_univ_succ, Fin.tail]⟩
lemma mp_perm (e : Perm (Fin n)) : MP (fun x : Cf n => x ∘ e) :=
  ⟨volume_preserving_arrowCongr' e.symm (MeasurableEquiv.refl Space) (MeasurePreserving.id _), fun x => Equiv.prod_comp e (fun i => wt (x i))⟩
lemma int_perm (e : Perm (Fin n)) (f : Cf n → ℝ) : ∫ x : Cf n, f (x ∘ e) = ∫ x, f x :=
  (volume_preserving_arrowCongr' e.symm (MeasurableEquiv.refl Space) (MeasurePreserving.id _)).integral_comp' f
def tot (F : Wf n) : ℝ := ∑ σ, ∫ x, F σ x
lemma tot_perm (e : Perm (Fin n)) (F : Wf n) : tot (fun σ x => F (σ ∘ e) (x ∘ e)) = tot F := by
  simp only [tot, int_perm]
  --> ⊢ ∑ x, ∫ (x_1 : Cf n), F (x ∘ ⇑e) x_1 = ∑ σ, ∫ (x : Cf n), F σ x
  exact (Equiv.arrowCongr e.symm (Equiv.refl Bool)).sum_comp (fun σ => ∫ x, F σ x)
lemma sum_cs (F : (Fin (n + 1) → Bool) → ℝ) : ∑ σ, F σ = ∑ s, ∑ σ, F (cs s σ) := by
  rw [← (Fin.consEquiv fun _ => Bool).sum_comp, Fintype.sum_prod_type]; rfl
lemma int_cs {f : Cf (n + 1) → ℝ} (h : Integrable f) : ∫ x, f x = ∫ x, ∫ y, f (cs y x) := by
  rw [mp_cs.eq h]; /-> ⊢ ∫ (x : Space × Cf n), f (cs x.1 x.2) = ∫ (x : Fin n → Space) (y : Space), f (cs y x) -/ exact integral_prod_symm _ (mp_cs.int h)
def Anti (F : Wf n) : Prop := ∀ (e : Perm (Fin n)) σ x, F (σ ∘ e) (x ∘ e) = sg e * F σ x
def alt (F : Wf n) : Wf n := fun σ x => ∑ e : Perm (Fin n), sg e * F (σ ∘ e) (x ∘ e)
lemma alt_anti (F : Wf n) : Anti (alt F) := fun e σ x => by
  --> ⊢ alt F (σ ∘ ⇑e) (x ∘ ⇑e) = sg e * alt F σ x
  unfold alt
  --> ⊢ ∑ e_1, sg e_1 * F ((σ ∘ ⇑e) ∘ ⇑e_1) ((x ∘ ⇑e) ∘ ⇑e_1) = sg e * ∑ e, sg e * F (σ ∘ ⇑e) (x ∘ ⇑e)
  rw [mul_sum, ← Equiv.sum_comp (Equiv.mulLeft e) (fun f => sg e * (sg f * F (σ ∘ f) (x ∘ f)))]
  --> ⊢ … = ∑ i, sg e * (sg ((Equiv.mulLeft e) i) * F (σ ∘ ⇑((Equiv.mulLeft e) i)) (x ∘ ⇑((Equiv.mulLeft e) i)))
  refine sum_congr rfl fun f _ => ?_
  --> f : Perm (Fin n);  x✝ : f ∈ univ
  --> ⊢ sg f * F ((σ ∘ ⇑e) ∘ ⇑f) ((x ∘ ⇑e) ∘ ⇑f) = sg e * (sg ((Equiv.mulLeft e) f) * F (σ ∘ ⇑((Equiv.mulLeft e) f)) (x ∘ ⇑((Equiv.mulLeft e) f)))
  simp only [coe_mulLeft, sg_mul, ← mul_assoc, sg_sq, one_mul]; /-> ⊢ sg f * F ((σ ∘ ⇑e) ∘ ⇑f) ((x ∘ ⇑e) ∘ ⇑f) = sg f * F (σ ∘ ⇑(e * f)) (x ∘ ⇑(e * f)) -/ rfl
lemma alt_dc {F : Wf n} (h : ∀ σ, Dc (F σ)) (σ) : Dc (alt F σ) :=
  Dc.sum _ fun e => ((mp_perm e).dc (h _)).cmul _

def Fk : Submodule ℝ (∀ n, Wf n) where
  carrier := {F | ∀ n, Anti (F n) ∧ ∀ σ, Dc (F n σ)}
  add_mem' h k n := ⟨fun e σ x => by simp [(h n).1 e, (k n).1 e, mul_add], fun σ => ((h n).2 σ).add ((k n).2 σ)⟩
  zero_mem' n := ⟨fun e σ x => by simp, fun σ => Dc.zero⟩
  smul_mem' c F h n := ⟨fun e σ x => by simp [(h n).1 e, mul_left_comm], fun σ => ((h n).2 σ).cmul c⟩
lemma fa (F : Fk) (n) : Anti (F.1 n) := (F.2 n).1
lemma fd (F : Fk) (n σ) : Dc (F.1 n σ) := (F.2 n).2 σ
lemma fd2 (F : Fk) (n σ) : Dc (fun z : Space × Cf n => F.1 (n + 1) σ (cs z.1 z.2)) := mp_cs.dc (fd F _ σ)
lemma fext {F G : Fk} (h : ∀ n σ x, F.1 n σ x = G.1 n σ x) : F = G := by ext n σ x; /-> n : ℕ;  σ : Fin n → Bool;  x : Cf n  ⊢ ↑F n σ x = ↑G n σ x -/ exact h n σ x
lemma cs_perm {α : Type} (y : α) (x : Fin n → α) (e : Perm (Fin n)) : cs y (x ∘ e) = cs y x ∘ Perm.decomposeFin.symm (0, e) := by
  ext i; induction i using Fin.cases <;> simp
lemma fa_cs (F : Fk) (e : Perm (Fin n)) (s σ y x) :
    F.1 (n + 1) (cs s (σ ∘ e)) (cs y (x ∘ e)) = sg e * F.1 (n + 1) (cs s σ) (cs y x) := by
  rw [cs_perm, cs_perm, fa]; /-> ⊢ sg (Perm.decomposeFin.symm (0, e)) * ↑F (n + 1) (cs s σ) (cs y x) = sg e * ↑F (n + 1) (cs s σ) (cs y x) -/ simp [sg]
def ev (s : Bool) (y : Space) : Fk →ₗ[ℝ] Fk where
  toFun F := ⟨fun n σ x => F.1 (n + 1) (cs s σ) (cs y x), fun n => ⟨fun e σ x => fa_cs F e s σ y x, fun σ => (fd2 F n _).right y⟩⟩
  map_add' _ _ := rfl
  map_smul' _ _ := rfl
lemma ev_ap (s y) (F : Fk) (n σ x) : (ev s y F).1 n σ x = F.1 (n + 1) (cs s σ) (cs y x) := rfl
lemma ev_dc (s) (F : Fk) (n σ x) : Dc (fun y => (ev s y F).1 n σ x) := (fd2 F n _).left x
def an0 (s : Bool) (f : Dec Space) (F : Fk) : Fk :=
  ⟨fun n σ x => ∫ y, f.1 y * (ev s y F).1 n σ x, fun n => ⟨fun e σ x => by
    --> ⊢ (fun n σ x => ∫ (y : Space), ↑f y * ↑((ev s y) F) n σ x) n (σ ∘ ⇑e) (x ∘ ⇑e) = sg e * (fun n σ x => ∫ (y : Space), ↑f y * ↑((ev s y) F) n σ x) n σ x
    simp only [fa _ n e, mul_left_comm _ (sg e), integral_const_mul], fun σ => (fd2 F n _).contr (dc f)⟩⟩
lemma an_int (s) (f : Dec Space) (F : Fk) (n σ x) : Integrable (fun y => f.1 y * (ev s y F).1 n σ x) :=
  ((dc f).mul (ev_dc s F n σ x)).int
def an (s : Bool) : Dec Space →ₗ[ℝ] Fk →ₗ[ℝ] Fk := LinearMap.mk₂ ℝ (an0 s)
  (fun f g F => fext fun n σ x => by simp [an0, add_mul, integral_add, an_int])
  (fun c f F => fext fun n σ x => by simp [an0, mul_assoc, integral_const_mul])
  (fun f F G => fext fun n σ x => by simp [an0, mul_add, integral_add, an_int])
  (fun c f F => fext fun n σ x => by simp [an0, mul_left_comm _ c, integral_const_mul])
lemma an_ap (s f) (F : Fk) (n σ x) : (an s f F).1 n σ x = ∫ y, f.1 y * (ev s y F).1 n σ x := rfl
def dl (s t : Bool) : ℝ := if s = t then 1 else 0
def pre (s : Bool) (f : Dec Space) (F : Fk) (n : ℕ) : Wf (n + 1) := fun σ x => dl (σ 0) s * f.1 (x 0) * F.1 n (Fin.tail σ) (Fin.tail x)
lemma pre_dc (s f F n σ) : Dc (pre s f F n σ) := mp_un.dc (((dc f).cmul _).tens (fd F n _))
def cr1 (s : Bool) (f : Dec Space) (F : Fk) : ∀ n, Wf n
  | 0 => 0
  | n + 1 => fun σ x => ∑ p, sg (Equiv.swap 0 p) * pre s f F n (σ ∘ Equiv.swap 0 p) (x ∘ Equiv.swap 0 p)
lemma cr1_alt (s f F n σ x) : cr1 s f F (n + 1) σ x = (n.factorial : ℝ)⁻¹ * alt (pre s f F n) σ x := by
  rw [alt, ← Perm.decomposeFin.symm.sum_comp, Fintype.sum_prod_type, mul_sum]
  --> ⊢ cr1 s f F (n + 1) σ x = ∑ i, (↑n.factorial)⁻¹ * ∑ y, sg (Perm.decomposeFin.symm (i, y)) * pre s f F n (σ ∘ ⇑(Perm.decomposeFin.symm (i, y))) (x ∘ ⇑(Perm.decomposeFin.symm (i, y)))
  refine sum_congr rfl fun p _ => ?_
  --> p : Fin (n + 1);  x✝ : p ∈ univ
  --> ⊢ sg (Equiv.swap 0 p) * pre s f F n (σ ∘ ⇑(Equiv.swap 0 p)) (x ∘ ⇑(Equiv.swap 0 p)) = (↑n.factorial)⁻¹ * ∑ y, sg (Perm.decomposeFin.symm (p, y)) * pre s f F n (σ ∘ ⇑(Perm.decomposeFin.symm (p, y))) (x ∘ ⇑(Perm.decomposeFin.symm (p, y)))
  have h {α : Type} (x : Fin (n + 1) → α) (e) : Fin.tail (x ∘ Perm.decomposeFin.symm (p, e)) = Fin.tail (x ∘ Equiv.swap 0 p) ∘ e := by
    ext i; /-> i : Fin n  ⊢ Fin.tail (x ∘ ⇑(Perm.decomposeFin.symm (p, e))) i = (Fin.tail (x ∘ ⇑(Equiv.swap 0 p)) ∘ ⇑e) i -/ simp [Fin.tail]
  have k (e) : sg (Perm.decomposeFin.symm (p, e)) = sg (Equiv.swap 0 p) * sg e := by
    rw [sg_swap]; /-> ⊢ sg (Perm.decomposeFin.symm (p, e)) = (if 0 = p then 1 else -1) * sg e -/ by_cases h : p = 0 <;> simp [sg, h, eq_comm]
  rw [sum_congr rfl (g := fun _ => sg (Equiv.swap 0 p) * pre s f F n (σ ∘ Equiv.swap 0 p) (x ∘ Equiv.swap 0 p))]
  --> ⊢ … = (↑n.factorial)⁻¹ * ∑ x_1, sg (Equiv.swap 0 p) * pre s f F n (σ ∘ ⇑(Equiv.swap 0 p)) (x ∘ ⇑(Equiv.swap 0 p))
  · simp [Fintype.card_perm]; /-> ⊢ … = (↑n.factorial)⁻¹ * (↑n.factorial * (sg (Equiv.swap 0 p) * …)) -/ field_simp
  --> ⊢ ∀ x_1 ∈ univ, sg (Perm.decomposeFin.symm (p, x_1)) * pre s f F n (σ ∘ ⇑(Perm.decomposeFin.symm (p, x_1))) (x ∘ ⇑(Perm.decomposeFin.symm (p, x_1))) = …
  intro e _
  --> e : Perm (Fin n);  a✝ : e ∈ univ
  --> ⊢ sg (Perm.decomposeFin.symm (p, e)) * pre s f F n (σ ∘ ⇑(Perm.decomposeFin.symm (p, e))) (x ∘ ⇑(Perm.decomposeFin.symm (p, e))) = …
  simp only [pre, h, k, fa F n e, comp_apply, Perm.decomposeFin_symm_apply_zero, swap_apply_left]
  --> ⊢ sg (Equiv.swap 0 p) * sg e * (dl (σ p) s * ↑f (x p) * (sg e * ↑F n (Fin.tail (σ ∘ ⇑(Equiv.swap 0 p))) (Fin.tail (x ∘ ⇑(Equiv.swap 0 p))))) = sg (Equiv.swap 0 p) * (dl (σ p) s * ↑f (x p) * ↑F n (Fin.tail (σ ∘ ⇑(Equiv.swap 0 p))) (Fin.tail (x ∘ ⇑(Equiv.swap 0 p))))
  have := sg_sq e; /-> this : sg e * sg e = 1 -/ grind
def cr (s : Bool) (f : Dec Space) : Fk →ₗ[ℝ] Fk where
  toFun F := ⟨cr1 s f F, fun n => by
    --> ⊢ Anti (cr1 s f F n) ∧ ∀ (σ : Fin n → Bool), Dc (cr1 s f F n σ)
    cases n with
    --> ⊢ Anti (cr1 s f F 0) ∧ ∀ (σ : Fin 0 → Bool), Dc (cr1 s f F 0 σ)
    | zero => exact Fk.zero_mem 0
    --> ⊢ Anti (cr1 s f F (n + 1)) ∧ ∀ (σ : Fin (n + 1) → Bool), Dc (cr1 s f F (n + 1) σ)
    | succ n => exact ⟨fun e σ x => by rw [cr1_alt, cr1_alt, alt_anti]; /-> e : Perm (Fin (n + 1));  σ : Fin (n + 1) → Bool;  x : Fin (n + 1) → Space  ⊢ (↑n.factorial)⁻¹ * (sg e * alt (pre s f F n) σ x) = sg e * ((↑n.factorial)⁻¹ * alt (pre s f F n) σ x) -/ ring,
        fun σ => ((alt_dc (pre_dc s f F n) σ).cmul _).congr fun x => (cr1_alt ..).symm⟩⟩
  map_add' F G := fext fun n σ x => by cases n <;> simp [cr1, pre, mul_add, sum_add_distrib]
  map_smul' c F := fext fun n σ x => by cases n <;> simp [cr1, pre, mul_sum, mul_left_comm _ c]
lemma cr_ap (s f) (F : Fk) : (cr s f F).1 = cr1 s f F := rfl
lemma cr_zero (s f) (F : Fk) (σ x) : (cr s f F).1 0 σ x = 0 := rfl
lemma ev_cr (t y s f) (F : Fk) : ev t y (cr s f F) = (dl t s * f.1 y) • F - cr s f (ev t y F) := by
  refine fext fun n σ x => ?_
  --> n : ℕ;  σ : Fin n → Bool;  x : Cf n
  --> ⊢ ↑((ev t y) ((cr s f) F)) n σ x = ↑((dl t s * ↑f y) • F - (cr s f) ((ev t y) F)) n σ x
  show cr1 s f F (n + 1) (cs t σ) (cs y x) = dl t s * f.1 y * F.1 n σ x - cr1 s f (ev t y F) n σ x
  rw [cr1]; dsimp only; rw [Fin.sum_univ_succ, sub_eq_add_neg]; congr 1
  --> ⊢ sg (Equiv.swap 0 0) * pre s f F n (cs t σ ∘ ⇑(Equiv.swap 0 0)) (cs y x ∘ ⇑(Equiv.swap 0 0)) = dl t s * ↑f y * ↑F n σ x
  · simp [sg, pre]
  --> ⊢ ∑ i, sg (Equiv.swap 0 i.succ) * pre s f F n (cs t σ ∘ ⇑(Equiv.swap 0 i.succ)) (cs y x ∘ ⇑(Equiv.swap 0 i.succ)) = -cr1 s f ((ev t y) F) n σ x
  cases n with
  --> σ : Fin 0 → Bool;  x : Cf 0
  --> ⊢ ∑ i, sg (Equiv.swap 0 i.succ) * pre s f F 0 (cs t σ ∘ ⇑(Equiv.swap 0 i.succ)) (cs y x ∘ ⇑(Equiv.swap 0 i.succ)) = -cr1 s f ((ev t y) F) 0 σ x
  | zero => simp [cr1]
  | succ n =>
    --> σ : Fin (n + 1) → Bool;  x : Cf (n + 1)
    --> ⊢ ∑ i, sg (Equiv.swap 0 i.succ) * pre s f F (n + 1) (cs t σ ∘ ⇑(Equiv.swap 0 i.succ)) (cs y x ∘ ⇑(Equiv.swap 0 i.succ)) = -cr1 s f ((ev t y) F) (n + 1) σ x
    simp only [cr1, ← sum_neg_distrib]
    --> ⊢ … = ∑ x_1, -(sg (Equiv.swap 0 x_1) * pre s f ((ev t y) F) n (σ ∘ ⇑(Equiv.swap 0 x_1)) (x ∘ ⇑(Equiv.swap 0 x_1)))
    refine sum_congr rfl fun j _ => ?_
    --> j : Fin (n + 1);  x✝ : j ∈ univ
    --> ⊢ sg (Equiv.swap 0 j.succ) * pre s f F (n + 1) (cs t σ ∘ ⇑(Equiv.swap 0 j.succ)) (cs y x ∘ ⇑(Equiv.swap 0 j.succ)) = -(sg (Equiv.swap 0 j) * pre s f ((ev t y) F) n (σ ∘ ⇑(Equiv.swap 0 j)) (x ∘ ⇑(Equiv.swap 0 j)))
    have h {α : Type} (y : α) (x : Fin (n + 1) → α) : cs y (Fin.tail (x ∘ Equiv.swap 0 j)) = Fin.tail (cs y x ∘ Equiv.swap 0 j.succ) ∘ Equiv.swap 0 j := by
      ext i; induction i using Fin.cases with
      --> ⊢ cs y (Fin.tail (x ∘ ⇑(Equiv.swap 0 j))) 0 = (Fin.tail (cs y x ∘ ⇑(Equiv.swap 0 j.succ)) ∘ ⇑(Equiv.swap 0 j)) 0
      | zero => simp [Fin.tail]
      | succ i =>
        --> i : Fin n  ⊢ cs y (Fin.tail (x ∘ ⇑(Equiv.swap 0 j))) i.succ = (… ∘ ⇑(Equiv.swap 0 j)) i.succ
        simp only [csS, Fin.tail, comp_apply]
        --> ⊢ x ((Equiv.swap 0 j) i.succ) = cs y x ((Equiv.swap 0 j.succ) ((Equiv.swap 0 j) i.succ).succ)
        rw [swap_apply_of_ne_of_ne (a := 0) (b := j.succ) (Fin.succ_ne_zero _)]; /-> ⊢ x ((Equiv.swap 0 j) i.succ) = cs y x ((Equiv.swap 0 j) i.succ).succ -/ rfl
        --> ⊢ ((Equiv.swap 0 j) i.succ).succ ≠ j.succ
        simp [swap_apply_eq_iff]
    simp only [pre, ev_ap, h, fa F _ (Equiv.swap 0 j), comp_apply, swap_apply_left, csS, sg_swap 0 j.succ, (Fin.succ_ne_zero j).symm, if_false]
    --> ⊢ -1 * (dl (σ j) s * ↑f (x j) * ↑F (n + 1) (Fin.tail (cs t σ ∘ ⇑(Equiv.swap 0 j.succ))) (Fin.tail (cs y x ∘ ⇑(Equiv.swap 0 j.succ)))) = -(sg (Equiv.swap 0 j) * (dl (σ j) s * ↑f (x j) * (sg (Equiv.swap 0 j) * ↑F (n + 1) (Fin.tail (cs t σ ∘ ⇑(Equiv.swap 0 j.succ))) (Fin.tail (cs y x ∘ ⇑(Equiv.swap 0 j.succ))))))
    have := sg_sq (Equiv.swap 0 j); /-> this : sg (Equiv.swap 0 j) * sg (Equiv.swap 0 j) = 1 -/ grind
lemma cr_cs (s f) (F : Fk) (n t σ y x) : (cr s f F).1 (n + 1) (cs t σ) (cs y x) =
    dl t s * f.1 y * F.1 n σ x - (cr s f (ev t y F)).1 n σ x := by
  rw [← ev_ap, ev_cr]; /-> ⊢ ↑((dl t s * ↑f y) • F - (cr s f) ((ev t y) F)) n σ x = … -/ rfl
lemma an_cr (t g s f) (F : Fk) : an t g (cr s f F) = (dl t s * ip g f) • F - cr s f (an t g F) := by
  refine fext fun n σ x => ?_
  --> n : ℕ;  σ : Fin n → Bool;  x : Cf n
  --> ⊢ ↑(((an t) g) ((cr s f) F)) n σ x = ↑((dl t s * (ip g) f) • F - (cr s f) (((an t) g) F)) n σ x
  have h : (cr s f (an t g F)).1 n σ x = ∫ y, g.1 y * (cr s f (ev t y F)).1 n σ x := by
    cases n with
    --> σ : Fin 0 → Bool;  x : Cf 0
    --> ⊢ ↑((cr s f) (((an t) g) F)) 0 σ x = ∫ (y : Space), ↑g y * ↑((cr s f) ((ev t y) F)) 0 σ x
    | zero => simp [cr_zero]
    | succ n =>
      --> σ : Fin (n + 1) → Bool;  x : Cf (n + 1)
      --> ⊢ ↑((cr s f) (((an t) g) F)) (n + 1) σ x = ∫ (y : Space), ↑g y * ↑((cr s f) ((ev t y) F)) (n + 1) σ x
      simp only [cr_ap, cr1, pre, an_ap, ← integral_const_mul, mul_sum]
      rw [← integral_finset_sum _ fun p _ => ((an_int ..).const_mul _).const_mul _]
      --> ⊢ ∫ (a : Space), ∑ i, sg (Equiv.swap 0 i) * (dl ((σ ∘ ⇑(Equiv.swap 0 i)) 0) s * ↑f ((x ∘ ⇑(Equiv.swap 0 i)) 0) * (↑g a * ↑((ev t a) F) n (Fin.tail (σ ∘ ⇑(Equiv.swap 0 i))) (Fin.tail (x ∘ ⇑(Equiv.swap 0 i))))) = ∫ (y : Space), ∑ i, ↑g y * (sg (Equiv.swap 0 i) * (dl ((σ ∘ ⇑(Equiv.swap 0 i)) 0) s * ↑f ((x ∘ ⇑(Equiv.swap 0 i)) 0) * ↑((ev t y) F) n (Fin.tail (σ ∘ ⇑(Equiv.swap 0 i))) (Fin.tail (x ∘ ⇑(Equiv.swap 0 i)))))
      congr 1; ext y; /-> y : Space  ⊢ ∑ i, sg (Equiv.swap 0 i) * (… * (↑g y * …)) = ∑ i, ↑g y * (sg (Equiv.swap 0 i) * (dl ((σ ∘ ⇑(Equiv.swap 0 i)) 0) s * ↑f ((x ∘ ⇑(Equiv.swap 0 i)) 0) * ↑((ev t y) F) n (Fin.tail (σ ∘ ⇑(Equiv.swap 0 i))) (Fin.tail (x ∘ ⇑(Equiv.swap 0 i))))) -/ exact sum_congr rfl fun _ _ => by ring
  show _ = dl t s * ip g f * F.1 n σ x - (cr s f (an t g F)).1 n σ x
  --> ⊢ ↑(((an t) g) ((cr s f) F)) n σ x = dl t s * (ip g) f * ↑F n σ x - ↑((cr s f) (((an t) g) F)) n σ x
  rw [h, show ∀ a b c : ℝ, a = b - c ↔ c = b - a by grind, an_ap, ip_eq, ← integral_const_mul, ← integral_mul_const,
    ← integral_sub ((((dc g).mul (dc f)).int.const_mul _).mul_const _) (an_int ..)]
  --> ⊢ ∫ (y : Space), ↑g y * ↑((cr s f) ((ev t y) F)) n σ x = ∫ (a : Space), dl t s * (↑g a * ↑f a) * ↑F n σ x - ↑g a * ↑((ev t a) ((cr s f) F)) n σ x
  congr 1; ext y; rw [ev_ap _ _ (cr s f F), cr_cs]; /-> y : Space  ⊢ … = dl t s * (↑g y * ↑f y) * ↑F n σ x - ↑g y * (dl t s * ↑f y * ↑F n σ x - ↑((cr s f) ((ev t y) F)) n σ x) -/ ring
lemma an_an2 (t g s f) (F : Fk) (n σ x) : (an t g (an s f F)).1 n σ x =
    ∫ z : Space × Space, (tens f g).1 z * F.1 (n + 2) (cs s (cs t σ)) (cs z.1 (cs z.2 x)) := by
  have h : Measurable fun z : Space × Space => cs z.1 (cs z.2 x) :=
    mp_cs.mp.measurable.comp (measurable_fst.prodMk (mp_cs.mp.measurable.comp (measurable_snd.prodMk measurable_const)))
  refine Eq.trans ?_ (integral_prod_symm _ ((dc (tens f g)).mulb ((fd F _ _).bd.comp h)).int).symm
  --> ⊢ ↑(((an t) g) (((an s) f) F)) n σ x = ∫ (y : Space) (x_1 : Space), ↑((tens f) g) (x_1, y) * ↑F (n + 1 + 1) (cs s (cs t σ)) (cs (x_1, y).1 (cs (x_1, y).2 x))
  simp only [an_ap, ev_ap, ← integral_const_mul, tens_ap]
  --> ⊢ ∫ (y : Space) (a : Space), ↑g y * (↑f a * ↑F (n + 1 + 1) (cs s (cs t σ)) (cs a (cs y x))) = ∫ (y : Space) (x_1 : Space), ↑f x_1 * ↑g y * ↑F (n + 1 + 1) (cs s (cs t σ)) (cs x_1 (cs y x))
  congr 1; ext z; congr 1; ext y; /-> z y : Space  ⊢ ↑g z * (↑f y * ↑F (n + 1 + 1) (cs s (cs t σ)) (cs y (cs z x))) = ↑f y * ↑g z * ↑F (n + 1 + 1) (cs s (cs t σ)) (cs y (cs z x)) -/ ring
lemma an_an (t g s f) (F : Fk) : an t g (an s f F) = -an s f (an t g F) := by
  refine fext fun n σ x => ?_
  --> n : ℕ;  σ : Fin n → Bool;  x : Cf n
  --> ⊢ ↑(((an t) g) (((an s) f) F)) n σ x = ↑(-((an s) f) (((an t) g) F)) n σ x
  show _ = -(an s f (an t g F)).1 n σ x
  --> ⊢ ↑(((an t) g) (((an s) f) F)) n σ x = -↑(((an s) f) (((an t) g) F)) n σ x
  rw [an_an2, an_an2, ← integral_neg]
  --> ⊢ ∫ (z : Space × Space), ↑((tens f) g) z * ↑F (n + 2) (cs s (cs t σ)) (cs z.1 (cs z.2 x)) = ∫ (a : Space × Space), -(↑((tens g) f) a * ↑F (n + 2) (cs t (cs s σ)) (cs a.1 (cs a.2 x)))
  refine Eq.trans ?_ (integral_prod_swap _)
  --> ⊢ … = ∫ (z : Space × Space), -(↑((tens g) f) z.swap * ↑F (n + 2) (cs t (cs s σ)) (cs z.swap.1 (cs z.swap.2 x))) ∂volume.prod volume
  have h {α : Type} (y z : α) (x : Fin n → α) : cs y (cs z x) = cs z (cs y x) ∘ Equiv.swap 0 1 := by
    ext i; induction i using Fin.cases with
    --> ⊢ cs y (cs z x) 0 = (cs z (cs y x) ∘ ⇑(Equiv.swap 0 1)) 0
    | zero => simp; /-> ⊢ y = cs z (cs y x) 1 -/ rfl
    --> i : Fin (n + 1)  ⊢ cs y (cs z x) i.succ = (cs z (cs y x) ∘ ⇑(Equiv.swap 0 1)) i.succ
    | succ i => induction i using Fin.cases with
      --> ⊢ cs y (cs z x) (Fin.succ 0) = (cs z (cs y x) ∘ ⇑(Equiv.swap 0 1)) (Fin.succ 0)
      | zero => simp; /-> ⊢ cs y (cs z x) 1 = z -/ rfl
      --> i : Fin n  ⊢ cs y (cs z x) i.succ.succ = (cs z (cs y x) ∘ ⇑(Equiv.swap 0 1)) i.succ.succ
      | succ i => rw [comp_apply, swap_apply_of_ne_of_ne (Fin.succ_ne_zero _) (Fin.succ_succ_ne_one _)]; /-> ⊢ cs y (cs z x) i.succ.succ = cs z (cs y x) i.succ.succ -/ rfl
  congr 1; ext z
  --> z : Space × Space
  --> ⊢ ↑((tens f) g) z * ↑F (n + 2) (cs s (cs t σ)) (cs z.1 (cs z.2 x)) = -(↑((tens g) f) z.swap * ↑F (n + 2) (cs t (cs s σ)) (cs z.swap.1 (cs z.swap.2 x)))
  rw [h s t, h z.1, fa]; /-> ⊢ ↑((tens f) g) z * (sg (Equiv.swap 0 1) * ↑F (n + 2) (cs t (cs s σ)) (cs z.2 (cs z.1 x))) = … -/ simp [sg_swap, tens_ap, mul_comm]

irreducible_def fp (n : ℕ) : Fk →ₗ[ℝ] Fk →ₗ[ℝ] ℝ :=
  let c (σ) : Fk →ₗ[ℝ] Dec (Cf n) := ⟨⟨fun F => ⟨F.1 n σ, fd F n σ⟩, fun _ _ => rfl⟩, fun _ _ => rfl⟩
  (n.factorial : ℝ)⁻¹ • ∑ σ, ip.compl₁₂ (c σ) (c σ)
lemma fp_eq (n) (F G : Fk) : fp n F G = (n.factorial : ℝ)⁻¹ * tot fun σ x => F.1 n σ x * G.1 n σ x := by
  simp [fp_def, tot, ip_eq]
lemma fp_comm (n) (F G : Fk) : fp n F G = fp n G F := by simp only [fp_eq, mul_comm (F.1 _ _ _)]
lemma fp_pos (n) (F : Fk) : 0 ≤ fp n F F := by
  rw [fp_eq]; /-> ⊢ 0 ≤ (↑n.factorial)⁻¹ * tot fun σ x => ↑F n σ x * ↑F n σ x -/ exact mul_nonneg (by positivity) (sum_nonneg fun _ _ => integral_nonneg fun _ => mul_self_nonneg _)
lemma fp_cr (n s f) (F G : Fk) : fp (n + 1) (cr s f F) G = fp n F (an s f G) := by
  let H : Wf (n + 1) := fun σ x => pre s f F n σ x * G.1 _ σ x
  have hH (σ) : Dc (H σ) := (pre_dc ..).mul (fd ..)
  have h1 : tot (fun σ x => (cr s f F).1 (n + 1) σ x * G.1 _ σ x) =
      (n.factorial : ℝ)⁻¹ * ∑ e : Perm (Fin (n + 1)), tot (fun σ x => H (σ ∘ e) (x ∘ e)) := by
    unfold tot; rw [sum_comm, mul_sum]; refine sum_congr rfl fun σ _ => ?_
    --> σ : Fin (n + 1) → Bool;  x✝ : σ ∈ univ
    --> ⊢ ∫ (x : Cf (n + 1)), (fun σ x => …) σ x = (↑n.factorial)⁻¹ * ∑ x, ∫ (x_1 : Cf (n + 1)), (fun σ x_2 => H (σ ∘ ⇑x) (x_2 ∘ ⇑x)) σ x_1
    rw [← integral_finset_sum _ fun e _ => ((mp_perm e).dc (hH _)).int, ← integral_const_mul]
    --> ⊢ … = ∫ (a : Cf (n + 1)), (↑n.factorial)⁻¹ * ∑ i, H (σ ∘ ⇑i) (a ∘ ⇑i)
    congr 1; ext x; simp only [cr_ap, cr1_alt, alt, mul_assoc, sum_mul, H, fa G _ _ _ _]
    --> x : Cf (n + 1)
    --> ⊢ (↑n.factorial)⁻¹ * ∑ x_1, sg x_1 * (pre s f F n (σ ∘ ⇑x_1) (x ∘ ⇑x_1) * ↑G (n + 1) σ x) = (↑n.factorial)⁻¹ * ∑ x_1, pre s f F n (σ ∘ ⇑x_1) (x ∘ ⇑x_1) * (sg x_1 * ↑G (n + 1) σ x)
    congr 1; /-> ⊢ ∑ x_1, sg x_1 * (pre s f F n (σ ∘ ⇑x_1) (x ∘ ⇑x_1) * ↑G (n + 1) σ x) = ∑ x_1, pre s f F n (σ ∘ ⇑x_1) (x ∘ ⇑x_1) * (sg x_1 * ↑G (n + 1) σ x) -/ exact sum_congr rfl fun _ _ => by ring
  --> h1 : (tot fun σ x => ↑((cr s f) F) (n + 1) σ x * ↑G (n + 1) σ x) = (↑n.factorial)⁻¹ * ∑ e, tot fun σ x => H (σ ∘ ⇑e) (x ∘ ⇑e)
  have h2 : tot H = tot fun σ x => F.1 n σ x * (an s f G).1 n σ x := by
    unfold tot; rw [sum_cs, sum_eq_single s (fun t _ h => by simp [H, pre, dl, h]) (by simp)]
    --> ⊢ ∑ σ, ∫ (x : Cf (n + 1)), H (cs s σ) x = ∑ σ, ∫ (x : Cf n), (fun σ x => ↑F n σ x * ↑(((an s) f) G) n σ x) σ x
    refine sum_congr rfl fun σ _ => ?_
    --> σ : Fin n → Bool;  x✝ : σ ∈ univ
    --> ⊢ ∫ (x : Cf (n + 1)), H (cs s σ) x = ∫ (x : Cf n), (fun σ x => ↑F n σ x * ↑(((an s) f) G) n σ x) σ x
    rw [int_cs (hH _).int]; congr 1; ext x; simp only [an_ap, ← integral_const_mul]
    --> x : Fin n → Space
    --> ⊢ ∫ (y : Space), H (cs s σ) (cs y x) = ∫ (a : Space), ↑F n σ x * (↑f a * ↑((ev s a) G) n σ x)
    congr 1; ext y; simp [H, pre, dl, ev_ap]; /-> y : Space  ⊢ ↑f y * ↑F n σ x * ↑G (n + 1) (cs s σ) (cs y x) = ↑F n σ x * (↑f y * ↑G (n + 1) (cs s σ) (cs y x)) -/ ring
  rw [fp_eq, fp_eq, h1, ← h2]; simp only [tot_perm]; simp [Fintype.card_perm]; /-> ⊢ (↑(n + 1).factorial)⁻¹ * ((↑n.factorial)⁻¹ * (↑(n + 1).factorial * tot H)) = (↑n.factorial)⁻¹ * tot H -/ field_simp

def gam (F : Fk) : Dec Space →ₗ[ℝ] Dec Space →ₗ[ℝ] ℝ := ∑ s, (fp 18).compl₁₂ ((an s).flip F) ((an s).flip F)
lemma gam_eq (F f g) : gam F f g = ∑ s, fp 18 (an s f F) (an s g F) := by simp [gam]
lemma gam_comm (F f g) : gam F f g = gam F g f := by simp only [gam_eq, fp_comm 18 (an _ f F)]
def Dm (F : Fk) (p q r u : Dec Space) : ℝ := ∑ s, ∑ t, fp 17 (an t q (an s p F)) (an t u (an s r F))
def nrm (F : Fk) : ℝ := fp 19 F F
lemma fp_cr' (n s f) (F G : Fk) : fp (n + 1) G (cr s f F) = fp n (an s f G) F := by rw [fp_comm, fp_cr, fp_comm]
lemma fp_cc (n s f t g) (F G : Fk) : fp (n + 2) (cr s f F) (cr t g G) =
    dl s t * ip f g * fp (n + 1) F G - fp n (an t g F) (an s f G) := by
  rw [fp_cr, an_cr, map_sub, fp_cr', map_smul]; /-> ⊢ (dl s t * (ip f) g) • ((fp (n + 1)) F) G - … = dl s t * (ip f) g * ((fp (n + 1)) F) G - ((fp n) (((an t) g) F)) (((an s) f) G) -/ rfl
lemma pauli (F f) : gam F f f ≤ 2 * ip f f * nrm F := by
  have h (s) := fp_pos 20 (cr s f F)
  --> h : ∀ (s : Bool), 0 ≤ ((fp 20) ((cr s f) F)) ((cr s f) F)
  simp only [fp_cc 18, dl, if_true] at h
  --> h : ∀ (s : Bool), 0 ≤ 1 * (ip f) f * ((fp (18 + 1)) F) F - ((fp 18) (((an s) f) F)) (((an s) f) F)
  simp only [gam_eq, Fintype.sum_bool, nrm]; /-> ⊢ ((fp 18) (((an true) f) F)) (((an true) f) F) + ((fp 18) (((an false) f) F)) (((an false) f) F) ≤ 2 * (ip f) f * ((fp 19) F) F -/ linarith [h true, h false]
def ES (F : Fk) (p q : Dec Space) : Fk := ∑ s, cr s p (an s q F)
lemma ES_F (F p q) : fp 19 (ES F p q) F = gam F p q := by
  rw [gam_comm]; /-> ⊢ ((fp 19) (ES F p q)) F = ((gam F) q) p -/ simp [ES, fp_cr 18, gam_eq]
lemma fp_ph (F s p t q s' r t' u) : fp 19 (cr s p (an t q F)) (cr s' r (an t' u F)) =
    dl s s' * ip p r * fp 18 (an t q F) (an t' u F) - fp 17 (an s' r (an t q F)) (an s p (an t' u F)) := fp_cc 17 ..
lemma ES_ES (F p q r u) : fp 19 (ES F p q) (ES F r u) = ip p r * gam F q u + Dm F q r p u := by
  simp [ES, fp_ph, gam_eq, Dm, an_an _ u _ p, dl]; ring
def Gram {ι : Type} (B : ι → ι → ℝ) : Prop := (∀ i j, B i j = B j i) ∧ ∀ (s : Finset ι) (c : ι → ℝ), 0 ≤ ∑ i ∈ s, ∑ j ∈ s, c i * B i j * c j
lemma Gram.fp {ι : Type} (n) (v : ι → Fk) : Gram (fun i j => fp n (v i) (v j)) := ⟨fun _ _ => fp_comm .., fun s c => by
  --> ⊢ 0 ≤ ∑ i ∈ s, ∑ j ∈ s, c i * (fun i j => ((P.fp n) (v i)) (v j)) i j * c j
  refine (fp_pos n (∑ i ∈ s, c i • v i)).trans_eq ?_
  --> ⊢ ((P.fp n) (∑ i ∈ s, c i • v i)) (∑ i ∈ s, c i • v i) = …
  rw [LinearMap.map_sum₂]; simp only [map_sum, map_smul, LinearMap.smul_apply, smul_eq_mul]
  --> ⊢ ∑ x ∈ s, ∑ x_1 ∈ s, c x_1 * (c x * ((P.fp n) (v x)) (v x_1)) = ∑ x ∈ s, ∑ x_1 ∈ s, c x * ((P.fp n) (v x)) (v x_1) * c x_1
  exact sum_congr rfl fun _ _ => sum_congr rfl fun _ _ => by ring⟩
lemma Gram.add {ι : Type} {A B : ι → ι → ℝ} (h : Gram A) (k : Gram B) : Gram (fun i j => A i j + B i j) :=
  ⟨fun i j => by simp only [h.1 i j, k.1 i j], fun s c => by simpa only [mul_add, add_mul, sum_add_distrib] using add_nonneg (h.2 s c) (k.2 s c)⟩
lemma Gram.congr {ι : Type} {A B : ι → ι → ℝ} (h : Gram A) (k : ∀ i j, A i j = B i j) : Gram B := funext₂ k ▸ h
lemma gramT {ι : Type} (F : Fk) (p q : ι → Dec Space) :
    Gram fun i j => 3 * (ip (p i) (p j) * gam F (q i) (q j)) - 2 * Dm F (q i) (p j) (q j) (p i) - Dm F (q i) (p j) (p i) (q j) := by
  let v (s t i) := cr s (p i) (an t (q i) F)
  have h := (Gram.fp 19 (v true false)).add (Gram.fp 19 (v false true))
  --> h : Gram fun i j => ((fp 19) (v true false i)) (v true false j) + ((fp 19) (v false true i)) (v false true j)
  refine ((h.add h).add (Gram.fp 19 fun i => v true true i - v false false i)).congr fun i j => ?_
  --> i j : ι
  --> ⊢ ((fp 19) (v true false i)) (v true false j) + ((fp 19) (v false true i)) (v false true j) + (((fp 19) (v true false i)) (v true false j) + ((fp 19) (v false true i)) (v false true j)) + ((fp 19) (v true true i - v false false i)) (v true true j - v false false j) = …
  simp [v, fp_ph, gam_eq, Dm, an_an _ (q j) _ (p i), dl]; ring
lemma fp_pp (F s p t q r u) : fp 21 (cr s p (cr t q F)) (cr s r (cr t u F)) =
    (ip p r * ip q u - dl s t * dl t s * ip p u * ip q r) * nrm F - ip p r * fp 18 (an t q F) (an t u F) - ip q u * fp 18 (an s p F) (an s r F)
    + dl s t * ip p u * fp 18 (an t q F) (an s r F) + dl t s * ip q r * fp 18 (an s p F) (an t u F)
    + fp 17 (an t q (an s p F)) (an t u (an s r F)) := by
  rw [fp_cr 20, fp_cr 19, fp_comm 19]
  --> ⊢ ((fp 19) (((an t) q) (((an s) p) ((cr s r) ((cr t u) F))))) F = …
  simp only [an_cr, map_sub, map_smul, LinearMap.sub_apply, LinearMap.smul_apply, smul_eq_mul, fp_cr 18, fp_cr 17, nrm, show ∀ s, dl s s = 1 by simp [dl]]; ring
lemma gramQ {ι : Type} (F : Fk) (p q : ι → Dec Space) :
    Gram fun i j => (4 * ip (p i) (p j) * ip (q i) (q j) - 2 * ip (p i) (q j) * ip (q i) (p j)) * nrm F
      - 2 * (ip (p i) (p j) * gam F (q i) (q j)) - 2 * (ip (q i) (q j) * gam F (p i) (p j))
      + ip (p i) (q j) * gam F (q i) (p j) + ip (q i) (p j) * gam F (p i) (q j) + Dm F (p i) (q i) (p j) (q j) := by
  have h (s t) := Gram.fp 21 fun i => cr s (p i) (cr t (q i) F)
  --> h : ∀ (s t : Bool), Gram fun i j => ((fp 21) ((cr s (p i)) ((cr t (q i)) F))) ((cr s (p j)) ((cr t (q j)) F))
  refine (((h true true).add (h true false)).add ((h false true).add (h false false))).congr fun i j => ?_
  --> i j : ι
  --> ⊢ ((fp 21) ((cr true (p i)) ((cr true (q i)) F))) ((cr true (p j)) ((cr true (q j)) F)) + ((fp 21) ((cr true (p i)) ((cr false (q i)) F))) ((cr true (p j)) ((cr false (q j)) F)) + (((fp 21) ((cr false (p i)) ((cr true (q i)) F))) ((cr false (p j)) ((cr true (q j)) F)) + ((fp 21) ((cr false (p i)) ((cr false (q i)) F))) ((cr false (p j)) ((cr false (q j)) F))) = …
  simp [fp_pp, gam_eq, Dm, dl]; ring
lemma an_le (s f) (F : Fk) : fp 17 (an s f F) (an s f F) ≤ ip f f * fp 18 F F := by
  have h := fp_pos 19 (cr s f F)
  --> h : 0 ≤ ((fp 19) ((cr s f) F)) ((cr s f) F)
  simp only [fp_cc 17, dl, if_true] at h; /-> h : 0 ≤ 1 * (ip f) f * ((fp (17 + 1)) F) F - ((fp 17) (((an s) f) F)) (((an s) f) F) -/ linarith
lemma share (F q e) : Dm F q e q e + Dm F q e e q + Dm F e q q e + Dm F e q e q ≤ 4 * ip e e * gam F q q := by
  have h := fp_pos 17 (an true e (an false q F) + an false e (an true q F))
  --> h : 0 ≤ ((fp 17) (((an true) e) (((an false) q) F) + ((an false) e) (((an true) q) F))) (((an true) e) (((an false) q) F) + ((an false) e) (((an true) q) F))
  simp only [map_add, LinearMap.add_apply] at h
  --> h : 0 ≤ ((fp 17) (((an true) e) (((an false) q) F))) (((an true) e) (((an false) q) F)) + ((fp 17) (((an false) e) (((an true) q) F))) (((an true) e) (((an false) q) F)) + (((fp 17) (((an true) e) (((an false) q) F))) (((an false) e) (((an true) q) F)) + ((fp 17) (((an false) e) (((an true) q) F))) (((an false) e) (((an true) q) F)))
  simp [Dm, gam_eq, an_an _ q _ e]
  linarith [an_le true e (an false q F), an_le false e (an true q F)]
end P
end

end

-- Part Many
section
noncomputable section
open MeasureTheory Finset Real
namespace P
open Equiv Function
variable {n : ℕ} {f g : Cf n → ℝ}
def pD (i : Fin n) (k : Fin 3) (f : Cf n → ℝ) (x : Cf n) : ℝ := deriv (fun t : ℝ => f (x + t • (Pi.single i (ek k) : Cf n))) 0
lemma pD_eq (h : Smo f) (i k x) : pD i k f x = fderiv ℝ f x (Pi.single i (ek k)) :=
  (h.differentiable (by simp) x).lineDeriv_eq_fderiv
lemma pD_has (h : Smo f) (i k x) : HasDerivAt (fun t : ℝ => f (x + t • (Pi.single i (ek k) : Cf n))) (pD i k f x) 0 := by
  rw [pD_eq h]; /-> ⊢ HasDerivAt (fun t => f (x + t • Pi.single i (ek k))) ((fderiv ℝ f x) (Pi.single i (ek k))) 0 -/ exact (h.differentiable (by simp) x).hasFDerivAt.hasLineDerivAt _
lemma pD_add (h : Smo f) (h' : Smo g) (i k x) : pD i k (fun x => f x + g x) x = pD i k f x + pD i k g x :=
  ((pD_has h i k x).add (pD_has h' i k x)).deriv
lemma pD_mul (h : Smo f) (h' : Smo g) (i k x) : pD i k (fun x => f x * g x) x = pD i k f x * g x + f x * pD i k g x := by
  simpa using! ((pD_has h i k x).mul (pD_has h' i k x)).deriv
lemma pD_cmul (c : ℝ) (i k x) : pD i k (fun x => c * f x) x = c * pD i k f x := by simp [pD]
lemma pD_perm (e : Perm (Fin n)) (i k x) : pD (e i) k (fun x => f (x ∘ e)) x = pD i k f (x ∘ e) := by
  unfold pD; congr 1; ext t; dsimp only; congr 1; ext1 j; /-> t : ℝ;  j : Fin n  ⊢ ((x + t • Pi.single (e i) (ek k)) ∘ ⇑e) j = (x ∘ ⇑e + t • Pi.single i (ek k)) j -/ simp [Pi.single_apply]
lemma pD_cs (f : Cf (n + 1) → ℝ) (k y x) : pd k (fun y => f (cs y x)) y = pD 0 k f (cs y x) := by
  unfold pD pd; congr 1; ext t; dsimp only; congr 1; ext1 j; /-> t : ℝ;  j : Fin (n + 1)  ⊢ cs (y + t • ek k) x j = (cs y x + t • Pi.single 0 (ek k)) j -/ induction j using Fin.cases <;> simp
def Good (f : Cf n → ℝ) : Prop := Smo f ∧ Dc f ∧ ∀ i k, Dc (pD i k f)
lemma Good.congr (h : Good f) (e : ∀ x, f x = g x) : Good g := funext e ▸ h
lemma Good.zero : Good (fun _ : Cf n => 0) := ⟨contDiff_const, Dc.zero, fun _ _ => Dc.zero.congr (by simp [pD])⟩
lemma Good.add (h : Good f) (k : Good g) : Good (fun x => f x + g x) :=
  ⟨h.1.add k.1, h.2.1.add k.2.1, fun i j => ((h.2.2 i j).add (k.2.2 i j)).congr fun x => (pD_add h.1 k.1 ..).symm⟩
lemma Good.cmul (h : Good f) (c : ℝ) : Good (fun x => c * f x) :=
  ⟨contDiff_const.mul h.1, h.2.1.cmul c, fun i j => ((h.2.2 i j).cmul c).congr fun x => (pD_cmul ..).symm⟩
lemma Good.sum {ι : Type} (s : Finset ι) {f : ι → Cf n → ℝ} (h : ∀ i, Good (f i)) : Good (fun x => ∑ i ∈ s, f i x) := by
  induction s using Finset.cons_induction with
  --> ⊢ Good fun x => ∑ i ∈ ∅, f i x
  | empty => simpa using Good.zero
  --> a : ι;  ha : a ∉ s;  ih : Good fun x => ∑ i ∈ s, f i x  ⊢ Good fun x => ∑ i ∈ cons a s ha, f i x
  | cons a s ha ih => simpa only [sum_cons] using (h a).add ih
lemma Good.perm (h : Good f) (e : Perm (Fin n)) : Good (fun x => f (x ∘ e)) :=
  ⟨h.1.comp (contDiff_pi.2 fun i => contDiff_apply ℝ Space (e i)), (mp_perm e).dc h.2.1, fun i k =>
    ((mp_perm e).dc (h.2.2 (e.symm i) k)).congr fun x => by rw [← pD_perm]; /-> ⊢ pD (e ((Equiv.symm e) i)) k (fun x => f (x ∘ ⇑e)) x = pD i k (fun x => f (x ∘ ⇑e)) x -/ simp⟩
lemma bd_cpt (h : Continuous f) (k : HasCompactSupport f) : Bd f := ⟨h.measurable, h.bounded_above_of_compact_support k⟩
lemma dc_cpt (h : Continuous f) (k : HasCompactSupport f) : Dc f := by
  refine (bd_cpt (f := fun x => f x * ∏ i, ∏ k, (1 + x i k ^ 2)) (by fun_prop) k.mul_right).congr fun x => ?_
  --> x : Cf n  ⊢ f x * ∏ i, ∏ k, (1 + (x i).ofLp k ^ 2) = f x / wt x
  simp [wt_pi, wt_sp]
lemma pD_cpt (h : Smo f) (k : HasCompactSupport f) (i j) : Continuous (pD i j f) ∧ HasCompactSupport (pD i j f) := by
  rw [funext (pD_eq h i j)]; /-> ⊢ (Continuous fun x => (fderiv ℝ f x) (Pi.single i (ek j))) ∧ HasCompactSupport fun x => (fderiv ℝ f x) (Pi.single i (ek j)) -/ exact ⟨(h.continuous_fderiv (by simp)).clm_apply continuous_const, k.fderiv_apply ℝ _⟩
lemma good_cpt (h : Smo f) (k : HasCompactSupport f) : Good f :=
  ⟨h, dc_cpt h.continuous k, fun i j => dc_cpt (pD_cpt h k i j).1 (pD_cpt h k i j).2⟩
def Good.sl {f : Cf (n + 1) → ℝ} (h : Good f) (x : Cf n) : H1 :=
  ⟨fun y => f (cs y x), h.1.comp (contDiff_pi.2 fun i => by
    --> ⊢ ContDiff ℝ ↑⊤ fun x_1 => cs x_1 x i
    induction i using Fin.cases; exacts [contDiff_id, contDiff_const (c := x _)]), (mp_cs.dc h.2.1).left x,
    fun k => ((mp_cs.dc (h.2.2 0 k)).left x).congr fun y => (pD_cs ..).symm⟩
def en (V f : Cf n → ℝ) : ℝ := (∑ i, ∑ k, ∫ x, pD i k f x ^ 2) / 2 + ∫ x, V x * f x ^ 2
lemma en_cmul (V) (c : ℝ) : en V (fun x => c * f x) = c ^ 2 * en V f := by
  simp only [en, pD_cmul, mul_pow, mul_left_comm (V _), integral_const_mul, ← mul_sum]; /-> ⊢ (c ^ 2 * ∑ i, ∑ i_1, ∫ (a : Cf n), pD i i_1 f a ^ 2) / 2 + c ^ 2 * ∫ (a : Cf n), V a * f a ^ 2 = c ^ 2 * ((∑ i, ∑ k, ∫ (x : Cf n), pD i k f x ^ 2) / 2 + ∫ (x : Cf n), V x * f x ^ 2) -/ ring
def pot (v : Space → ℝ) (w : Space × Space → ℝ) (c : ℝ) (x : Cf n) : ℝ :=
  ∑ i, v (x i) + 2⁻¹ * ∑ i, ∑ j ∈ univ.erase i, w (x i, x j) + c
lemma pot_perm (v w c) (e : Perm (Fin n)) (x : Cf n) : pot v w c (x ∘ e) = pot v w c x := by
  simp only [pot, sum_erase_eq_sub (mem_univ _), comp_apply]
  --> ⊢ ∑ x_1, v (x (e x_1)) + 2⁻¹ * ∑ x_1, (∑ x_2, w (x (e x_1), x (e x_2)) - w (x (e x_1), x (e x_1))) + c = ∑ i, v (x i) + 2⁻¹ * ∑ x_1, (∑ j, w (x x_1, x j) - w (x x_1, x x_1)) + c
  rw [Equiv.sum_comp e (fun i => v (x i)), ← Equiv.sum_comp e (fun i => ∑ j, w (x i, x j) - w (x i, x i))]
  --> ⊢ ∑ i, v (x i) + … + c = ∑ i, v (x i) + 2⁻¹ * ∑ i, (∑ j, w (x (e i), x j) - w (x (e i), x (e i))) + c
  congr 4; ext i; /-> i : Fin n  ⊢ ∑ x_1, w (x (e i), x (e x_1)) - w (x (e i), x (e i)) = ∑ j, w (x (e i), x j) - w (x (e i), x (e i)) -/ rw [Equiv.sum_comp e (fun j => w (x (e i), x j))]
lemma en_perm (v w c) (e : Perm (Fin n)) : en (pot v w c) (fun x => f (x ∘ e)) = en (pot v w c) f := by
  unfold en; rw [← Equiv.sum_comp e, ← int_perm e (fun x => pot v w c x * f x ^ 2)]
  --> ⊢ (∑ i, ∑ k, ∫ (x : Cf n), pD (e i) k (fun x => f (x ∘ ⇑e)) x ^ 2) / 2 + ∫ (x : Cf n), pot v w c x * (fun x => f (x ∘ ⇑e)) x ^ 2 = (∑ i, ∑ k, ∫ (x : Cf n), pD i k f x ^ 2) / 2 + ∫ (x : Cf n), pot v w c (x ∘ ⇑e) * f (x ∘ ⇑e) ^ 2
  simp only [pD_perm, pot_perm]; congr 3; ext i; congr 1; ext k; /-> i : Fin n;  k : Fin 3  ⊢ ∫ (x : Cf n), pD i k f (x ∘ ⇑e) ^ 2 = ∫ (x : Cf n), pD i k f x ^ 2 -/ exact int_perm e (fun x => pD i k f x ^ 2)
lemma mp_cs2 : MP (fun z : (Space × Space) × Cf n => cs z.1.1 (cs z.1.2 z.2)) :=
  ⟨(mp_cs.mp.comp ((MeasurePreserving.id volume).prod mp_cs.mp)).comp (measurePreserving_prodAssoc volume volume volume),
    fun x => by simp only [wt_pi, wt_prod, Fin.prod_univ_succ, cs0, csS, mul_assoc]⟩
lemma mp_un2 : MP (fun x : Cf (n + 2) => (((x 0, x 1), Fin.tail (Fin.tail x)) : (Space × Space) × Cf n)) :=
  ⟨(measurePreserving_prodAssoc volume volume volume).symm.comp (((MeasurePreserving.id volume).prod mp_un.mp).comp mp_un.mp),
    fun x => by simp [wt_pi, wt_prod, Fin.prod_univ_succ, Fin.tail, mul_assoc]⟩
lemma ex_perm {i j : Fin (n + 2)} (h : j ≠ i) : ∃ e : Perm (Fin (n + 2)), e 0 = i ∧ e 1 = j := by
  refine ⟨Equiv.swap 0 i * Equiv.swap 1 (Equiv.swap 0 i j), ?_, by simp⟩
  rw [Perm.mul_apply, swap_apply_of_ne_of_ne (a := 1) (by simp) (Ne.symm (by simpa [swap_apply_eq_iff] using h))]; simp
variable {v : Space → ℝ} {w : Space × Space → ℝ}
lemma kato_i (h : Kato v) (i : Fin (n + 1)) : Kato (fun x : Cf (n + 1) => v (x i)) := by
  simpa using (mp_perm (Equiv.swap 0 i)).kato (mp_un.kato h.fst)
lemma kato_ij (h : Kato w) {i j : Fin (n + 2)} (k : j ≠ i) : Kato (fun x : Cf (n + 2) => w (x i, x j)) := by
  obtain ⟨e, rfl, rfl⟩ := ex_perm k; /-> e : Perm (Fin (n + 2));  k : e 1 ≠ e 0  ⊢ Kato fun x => w (x (e 0), x (e 1)) -/ exact (mp_perm e).kato (mp_un2.kato h.fst)
lemma kato_pot (h : Kato v) (k : Kato w) (c) : Kato (pot (n := n + 2) v w c) := by
  have a := Kato.sum univ fun (i : Fin (n + 2)) _ => kato_i h i
  --> a : Kato fun x => ∑ i, v (x i)
  have b (i : Fin (n + 2)) := Kato.sum (univ.erase i) fun j hj => kato_ij k (ne_of_mem_erase hj)
  --> b : ∀ (i : Fin (n + 2)), Kato fun x => ∑ i_1 ∈ univ.erase i, w (x i, x i_1)
  have d := (a.add ((Kato.sum univ fun i _ => b i).cmul 2⁻¹)).add (Kato.const c)
  --> d : Kato fun x => ∑ i, v (x i) + 2⁻¹ * ∑ i, ∑ i_1 ∈ univ.erase i, w (x i, x i_1) + c
  exact d
def T0 (Ψ : Wf (n + 1)) : ℝ := ∑ σ, ∑ k, ∫ x, pD 0 k (Ψ σ) x ^ 2
def TV (V : Cf n → ℝ) (Ψ : Wf n) : ℝ := ∑ σ, ∫ x, V x * Ψ σ x ^ 2
lemma TV_perm {Ψ : Wf n} (h : Anti Ψ) (V : Cf n → ℝ) (e : Perm (Fin n)) : TV (fun x => V (x ∘ e)) Ψ = TV V Ψ := by
  refine Eq.trans ?_ (tot_perm e _); simp only [h e, mul_pow, sq (sg e), sg_sq, one_mul]; /-> ⊢ TV (fun x => V (x ∘ ⇑e)) Ψ = tot fun σ x => V (x ∘ ⇑e) * Ψ σ x ^ 2 -/ rfl
lemma TV_add {Ψ : Wf n} (h : ∀ σ, Good (Ψ σ)) {V W} (a : Kato V) (b : Kato W) : TV (fun x => V x + W x) Ψ = TV V Ψ + TV W Ψ := by
  simp only [TV, add_mul, ← sum_add_distrib, integral_add (a.int (h _).2.1.sq) (b.int (h _).2.1.sq)]
lemma TV_cmul {Ψ : Wf n} (c V) : TV (fun x => c * V x) Ψ = c * TV V Ψ := by simp only [TV, mul_assoc, integral_const_mul, mul_sum]
lemma TV_sum {Ψ : Wf n} (h : ∀ σ, Good (Ψ σ)) {ι : Type} (s : Finset ι) {V : ι → Cf n → ℝ} (a : ∀ i ∈ s, Kato (V i)) :
    TV (fun x => ∑ i ∈ s, V i x) Ψ = ∑ i ∈ s, TV (V i) Ψ := by
  simp only [TV, sum_mul]; rw [sum_comm]; congr 1; ext σ; /-> σ : Fin n → Bool  ⊢ ∫ (x : Cf n), ∑ i ∈ s, V i x * Ψ σ x ^ 2 = ∑ x ∈ s, ∫ (x_1 : Cf n), V x x_1 * Ψ σ x_1 ^ 2 -/ exact integral_finset_sum _ fun i hi => (a i hi).int (h _).2.1.sq
lemma en_split {Ψ : Wf (n + 2)} (a : Anti Ψ) (h : ∀ σ, Good (Ψ σ)) (hv : Kato v) (hw : Kato w) (c) :
    ∑ σ, en (pot v w c) (Ψ σ) = (n + 2) * (T0 Ψ / 2 + TV (fun x => v (x 0)) Ψ + (n + 1) / 2 * TV (fun x => w (x 0, x 1)) Ψ) + c * TV 1 Ψ := by
  have h0 (i) : ∑ σ, ∑ k, ∫ x, pD i k (Ψ σ) x ^ 2 = T0 Ψ := by
    obtain ⟨e, rfl⟩ : ∃ e : Perm (Fin (n + 2)), e 0 = i := ⟨Equiv.swap 0 i, by simp⟩
    --> ⊢ ∑ σ, ∑ k, ∫ (x : Cf (n + 2)), pD (e 0) k (Ψ σ) x ^ 2 = T0 Ψ
    rw [T0, sum_comm, sum_comm (s := (univ : Finset (Fin (n + 2) → Bool)))]; congr 1; ext k
    --> k : Fin 3
    --> ⊢ ∑ x, ∫ (x_1 : Cf (n + 2)), pD (e 0) k (Ψ x) x_1 ^ 2 = ∑ x, ∫ (x_1 : Cf (n + 1 + 1)), pD 0 k (Ψ x) x_1 ^ 2
    refine Eq.trans ?_ (tot_perm e _); simp only [← pD_perm, a e, pD_cmul, mul_pow, sq (sg e), sg_sq, one_mul]; /-> ⊢ ∑ x, ∫ (x_1 : Cf (n + 2)), pD (e 0) k (Ψ x) x_1 ^ 2 = tot fun σ x => pD (e 0) k (Ψ σ) x ^ 2 -/ rfl
  have h1 (i) : TV (fun x => v (x i)) Ψ = TV (fun x => v (x 0)) Ψ := by simpa using TV_perm a (fun x => v (x 0)) (Equiv.swap 0 i)
  have k1 (i : Fin (n + 2)) (j) (hj : j ∈ univ.erase i) := kato_ij hw (ne_of_mem_erase hj)
  --> k1 : ∀ (i j : Fin (n + 2)), j ∈ univ.erase i → Kato fun x => w (x i, x j)
  have h2 (i) : TV (fun x => ∑ j ∈ univ.erase i, w (x i, x j)) Ψ = (n + 1) * TV (fun x => w (x 0, x 1)) Ψ := by
    rw [TV_sum h _ (k1 i), sum_congr rfl (g := fun _ => TV (fun x => w (x 0, x 1)) Ψ)]; /-> ⊢ ∑ x ∈ univ.erase i, TV (fun x => w (x 0, x 1)) Ψ = (↑n + 1) * TV (fun x => w (x 0, x 1)) Ψ -/ simp
    --> ⊢ ∀ x ∈ univ.erase i, TV (fun x_1 => w (x_1 i, x_1 x)) Ψ = TV (fun x => w (x 0, x 1)) Ψ
    intro j hj; obtain ⟨e, rfl, rfl⟩ := ex_perm (ne_of_mem_erase hj); /-> e : Perm (Fin (n + 2));  hj : e 1 ∈ univ.erase (e 0)  ⊢ TV (fun x => w (x (e 0), x (e 1))) Ψ = TV (fun x => w (x 0, x 1)) Ψ -/ exact TV_perm a (fun x => w (x 0, x 1)) e
  have k2 := (Kato.sum univ fun i _ => Kato.sum _ (k1 i)).cmul 2⁻¹
  --> k2 : Kato fun x => 2⁻¹ * ∑ i, ∑ i_1 ∈ univ.erase i, w (x i, x i_1)
  have k3 := Kato.sum univ fun (i : Fin (n + 2)) _ => kato_i hv i
  --> k3 : Kato fun x => ∑ i, v (x i)
  have h3 := TV_cmul (Ψ := Ψ) c 1
  --> h3 : TV (fun x => c * 1 x) Ψ = c * TV 1 Ψ
  simp only [en, sum_add_distrib, ← sum_div]; rw [sum_comm, ← TV]; unfold pot
  --> ⊢ (∑ y, ∑ x, ∑ k, ∫ (x_1 : Cf (n + 2)), pD y k (Ψ x) x_1 ^ 2) / 2 + TV (fun x => ∑ i, v (x i) + 2⁻¹ * ∑ i, ∑ j ∈ univ.erase i, w (x i, x j) + c) Ψ = …
  rw [TV_add h (k3.add k2) (Kato.const c), TV_add h k3 k2, TV_cmul, TV_sum h _ fun i _ => kato_i hv i, TV_sum h _ fun i _ => Kato.sum _ (k1 i),
    sum_congr rfl fun i _ => h0 i, sum_congr rfl fun i _ => h1 i, sum_congr rfl fun i _ => h2 i, ← h3]
  --> ⊢ (∑ i, T0 Ψ) / 2 + (∑ i, TV (fun x => v (x 0)) Ψ + 2⁻¹ * ∑ i, (↑n + 1) * TV (fun x => w (x 0, x 1)) Ψ + TV (fun x => c) Ψ) = … + TV (fun x => c * 1 x) Ψ
  simp; /-> ⊢ (↑n + 2) * T0 Ψ / 2 + ((↑n + 2) * TV (fun x => v (x 0)) Ψ + 2⁻¹ * ((↑n + 2) * ((↑n + 1) * TV (fun x => w (x 0, x 1)) Ψ)) + TV (fun x => c) Ψ) = … + TV (fun x => c) Ψ -/ ring
def AV (q : Wf n) (a : ℝ) : Prop := (∀ σ, Integrable (q σ)) ∧ tot q = a
lemma AV.le {q r : Wf n} {a b} (h : AV q a) (k : AV r b) (e : ∀ σ x, q σ x ≤ r σ x) : a ≤ b :=
  h.2 ▸ k.2 ▸ sum_le_sum fun σ _ => integral_mono (h.1 σ) (k.1 σ) (e σ)
lemma AV.eq {q r : Wf n} {a b} (h : AV q a) (k : AV r b) (e : ∀ σ x, q σ x = r σ x) : a = b :=
  le_antisymm (h.le k fun _ _ => (e _ _).le) (k.le h fun _ _ => (e _ _).ge)
lemma AV.of {q : Wf n} {a : _ → ℝ} {b} (h : ∀ σ, HI (q σ) (a σ)) (e : ∑ σ, a σ = b) : AV q b :=
  ⟨fun σ => (h σ).1, e ▸ sum_congr rfl fun σ _ => (h σ).2⟩
lemma AV.sum {ι : Type} (s : Finset ι) {q : ι → Wf n} {a : ι → ℝ} (h : ∀ i, AV (q i) (a i)) : AV (fun σ x => ∑ i ∈ s, q i σ x) (∑ i ∈ s, a i) :=
  AV.of (fun σ => HI.sum s fun i _ => HI.of ((h i).1 σ)) (sum_comm.trans (sum_congr rfl fun i _ => (h i).2))
lemma av_lin {V : Type} {L : (V → V → ℝ) → ℝ} (h : Lin L) (n) (G : V → Fk) :
    AV (fun σ x => L fun f g => (G f).1 n σ x * (G g).1 n σ x) (n.factorial * L fun f g => fp n (G f) (G g)) := by
  have k (σ) := h.int (fun x f g => (G f).1 n σ x * (G g).1 n σ x) fun f g => ((fd ..).mul (fd ..)).int
  --> k : ∀ (σ : Fin n → Bool), Integrable (fun x => L fun f g => ↑(G f) n σ x * ↑(G g) n σ x) volume ∧ (L fun f g => ∫ (x : Cf n), ↑(G f) n σ x * ↑(G g) n σ x) = ∫ (x : Cf n), L fun f g => ↑(G f) n σ x * ↑(G g) n σ x
  refine AV.of (fun σ => ⟨(k σ).1, (k σ).2.symm⟩) ?_
  --> ⊢ (∑ σ, L fun f g => ∫ (x : Cf n), ↑(G f) n σ x * ↑(G g) n σ x) = ↑n.factorial * L fun f g => ((fp n) (G f)) (G g)
  simp only [fp_eq, tot, h.smul, h.msum]; /-> ⊢ … = ↑n.factorial * ((↑n.factorial)⁻¹ * ∑ i, L fun f g => ∫ (x : Cf n), ↑(G f) n i x * ↑(G g) n i x) -/ field_simp
lemma hi_cs {f : Cf (n + 1) → ℝ} (h : Integrable f) : HI (fun x => ∫ y, f (cs y x)) (∫ x, f x) :=
  ⟨(mp_cs.int h).integral_prod_right, (int_cs h).symm⟩
def hq1 (κ : ℝ) (v φ : Space → ℝ) : ℝ := κ * (∫ y, g2 φ y) + ∫ y, v y * φ y ^ 2
lemma av1 {Ψ : Wf (n + 1)} (h : ∀ σ, Good (Ψ σ)) (κ) {V} (k : Kato V) :
    AV (fun σ x => ∑ s, hq1 κ (fun y => V (cs y x)) ((h (cs s σ)).sl x).1) (κ * T0 Ψ + TV V Ψ) := by
  refine AV.of (fun σ => HI.sum _ fun s _ => (((hi_cs (Dc.sum univ fun k => ((h (cs s σ)).2.2 0 k).sq).int).cmul κ).add (hi_cs (k.int (h (cs s σ)).2.1.sq))).congr fun x => ?_) ?_
  --> σ : Fin n → Bool;  s : Bool;  x✝ : s ∈ univ;  x : Fin n → Space
  --> ⊢ (κ * ∫ (y : Space), ∑ i, pD 0 i (Ψ (cs s σ)) (cs y x) ^ 2) + ∫ (y : Space), V (cs y x) * Ψ (cs s σ) (cs y x) ^ 2 = …
  · simp only [hq1, g2, Good.sl, pD_cs]
  --> ⊢ ∑ σ, ∑ i, ((κ * ∫ (x : Cf (n + 1)), ∑ i_1, pD 0 i_1 (Ψ (cs i σ)) x ^ 2) + ∫ (x : Cf (n + 1)), V x * Ψ (cs i σ) x ^ 2) = κ * T0 Ψ + TV V Ψ
  rw [T0, TV, mul_sum, ← sum_add_distrib, sum_cs, sum_comm]
  --> ⊢ ∑ y, ∑ x, ((κ * ∫ (x_1 : Cf (n + 1)), ∑ i, pD 0 i (Ψ (cs y x)) x_1 ^ 2) + ∫ (x_1 : Cf (n + 1)), V x_1 * Ψ (cs y x) x_1 ^ 2) = ∑ s, ∑ σ, ((κ * ∑ k, ∫ (x : Cf (n + 1)), pD 0 k (Ψ (cs s σ)) x ^ 2) + ∫ (x : Cf (n + 1)), V x * Ψ (cs s σ) x ^ 2)
  simp only [integral_finset_sum _ fun k _ => ((h _).2.2 0 k).sq.int]
def sl2 (F : Fk) (n : ℕ) (s t : Bool) (σ : Fin n → Bool) (x : Cf n) : Dec (Space × Space) :=
  ⟨fun z => F.1 (n + 2) (cs s (cs t σ)) (cs z.1 (cs z.2 x)), (mp_cs2.dc (fd F _ _)).left x⟩
lemma av2 (F : Fk) (n) (k : Kato w) :
    AV (fun σ x => ∑ s, ∑ t, ipw k (sl2 F n s t σ x) (sl2 F n s t σ x)) (TV (fun x => w (x 0, x 1)) (F.1 (n + 2))) := by
  have h (σ) := (kato_ij (n := n) k (i := 0) (j := 1) (by simp)).int (fd F _ σ).sq
  --> h : ∀ (σ : Fin (n + 2) → Bool), Integrable (fun x => w (x 0, x 1) * ↑F (n + 2) σ x ^ 2) volume
  refine AV.of (fun σ => HI.sum _ fun s _ => HI.sum _ fun t _ => HI.congr ⟨(mp_cs2.int (h (cs s (cs t σ)))).integral_prod_right,
    ((mp_cs2.eq (h _)).trans (integral_prod_symm _ (mp_cs2.int (h (cs s (cs t σ)))))).symm⟩ fun x => ?_) ?_
  --> σ : Fin n → Bool;  s : Bool;  x✝¹ : s ∈ univ;  t : Bool;  x✝ : t ∈ univ;  x : Cf n
  --> ⊢ ∫ (x_1 : Space × Space), w (cs (x_1, x).1.1 (cs (x_1, x).1.2 (x_1, x).2) 0, cs (x_1, x).1.1 (cs (x_1, x).1.2 (x_1, x).2) 1) * ↑F (n + 2) (cs s (cs t σ)) (cs (x_1, x).1.1 (cs (x_1, x).1.2 (x_1, x).2)) ^ 2 = …
  · simp only [sq]; /-> ⊢ ∫ (x_1 : Space × Space), w (cs x_1.1 (cs x_1.2 x) 0, cs x_1.1 (cs x_1.2 x) 1) * (↑F (n + 2) (cs s (cs t σ)) (cs x_1.1 (cs x_1.2 x)) * ↑F (n + 2) (cs s (cs t σ)) (cs x_1.1 (cs x_1.2 x))) = … -/ rfl
  --> ⊢ ∑ σ, ∑ i, ∑ i_1, ∫ (x : Fin (n + 1 + 1) → Space), w (x 0, x 1) * ↑F (n + 2) (cs i (cs i_1 σ)) x ^ 2 = TV (fun x => w (x 0, x 1)) (↑F (n + 2))
  rw [TV, sum_cs, sum_comm]; congr 1; ext s; /-> s : Bool  ⊢ ∑ x, ∑ i, ∫ (x_1 : Fin (n + 1 + 1) → Space), w (x_1 0, x_1 1) * ↑F (n + 2) (cs s (cs i x)) x_1 ^ 2 = ∑ σ, ∫ (x : Cf (n + 2)), w (x 0, x 1) * ↑F (n + 2) (cs s σ) x ^ 2 -/ rw [sum_cs, sum_comm]
lemma TV_one (F : Fk) (n) : TV 1 (F.1 n) = n.factorial * fp n F F := by
  simp only [TV, fp_eq, tot, sq, Pi.one_apply, one_mul]; /-> ⊢ ∑ x, ∫ (x_1 : Cf n), ↑F n x x_1 * ↑F n x x_1 = ↑n.factorial * ((↑n.factorial)⁻¹ * ∑ x, ∫ (x_1 : Cf n), ↑F n x x_1 * ↑F n x x_1) -/ rw [mul_inv_cancel_left₀ (by positivity)]
def s0 (n u : ℕ) : Fin n → Bool := fun i => i.1 < u
lemma pauli_perm {u} (h : Pauli u f) (e : Perm (Fin n)) (k : s0 n u ∘ e = s0 n u) (x) : f (x ∘ e) = sg e * f x := by
  induction' hm : e.support.card using Nat.strong_induction_on with m ih generalizing e x
  --> m : ℕ
  --> ih : ∀ m_1 < m, ∀ (e : Perm (Fin n)), s0 n u ∘ ⇑e = s0 n u → ∀ (x : Fin n → Space), #e.support = m_1 → f (x ∘ ⇑e) = sg e * f x
  --> hm : #e.support = m
  by_cases h1 : ∀ i, e i = i
  --> h1 : ∀ (i : Fin n), e i = i
  · obtain rfl : e = 1 := Equiv.ext h1
    --> ⊢ f (x ∘ ⇑1) = sg 1 * f x
    simp [sg]
  --> h1 : ¬∀ (i : Fin n), e i = i
  obtain ⟨i, hi⟩ := not_forall.1 h1
  --> i : Fin n;  hi : ¬e i = i
  have k' (j) : s0 n u (e j) = s0 n u j := congrFun k j
  have := ih _ (hm ▸ Perm.card_support_swap_mul hi) (Equiv.swap i (e i) * e) (by
    --> ⊢ s0 n u ∘ ⇑(Equiv.swap i (e i) * e) = s0 n u
    ext j; simp only [comp_apply, Perm.mul_apply, swap_apply_def]; grind) (x ∘ Equiv.swap i (e i)) rfl
  --> this : f ((x ∘ ⇑(Equiv.swap i (e i))) ∘ ⇑(Equiv.swap i (e i) * e)) = sg (Equiv.swap i (e i) * e) * f (x ∘ ⇑(Equiv.swap i (e i)))
  rw [h i (e i) (Ne.symm hi) (by simpa [s0] using (k' i).symm), sg_mul, sg_swap, if_neg (Ne.symm hi)] at this
  --> this : f ((x ∘ ⇑(Equiv.swap i (e i))) ∘ ⇑(Equiv.swap i (e i) * e)) = -1 * sg e * -f x
  simpa [comp_def] using this
lemma en_neg {Ψ : Wf n} (a : Anti Ψ) (σ0) (h : ∀ σ x, Ψ σ x ≠ 0 → ∃ e : Perm (Fin n), σ ∘ e = σ0) (c) :
    ∑ σ, en (pot v w c) (Ψ σ) < 0 ↔ en (pot v w c) (Ψ σ0) < 0 := by
  have k (σ) : en (pot v w c) (Ψ σ) = 0 ∨ en (pot v w c) (Ψ σ) = en (pot v w c) (Ψ σ0) := by
    by_cases z : ∀ x, Ψ σ x = 0
    --> z : ∀ (x : Cf n), Ψ σ x = 0
    · left; /-> ⊢ en (pot v w c) (Ψ σ) = 0 -/ simp [en, pD, z]
    --> z : ¬∀ (x : Cf n), Ψ σ x = 0
    obtain ⟨x, hx⟩ := not_forall.1 z
    --> x : Cf n;  hx : ¬Ψ σ x = 0
    obtain ⟨e, rfl⟩ := h σ x hx
    --> e : Perm (Fin n);  h : ∀ (σ_1 : Fin n → Bool) (x : Cf n), Ψ σ_1 x ≠ 0 → ∃ e_1, σ_1 ∘ ⇑e_1 = σ ∘ ⇑e
    --> ⊢ en (pot v w c) (Ψ σ) = 0 ∨ en (pot v w c) (Ψ σ) = en (pot v w c) (Ψ (σ ∘ ⇑e))
    right; rw [← en_perm (f := Ψ (σ ∘ e)) v w c e]; /-> ⊢ en (pot v w c) (Ψ σ) = en (pot v w c) fun x => Ψ (σ ∘ ⇑e) (x ∘ ⇑e) -/ simp only [a e, en_cmul, sq (sg e), sg_sq, one_mul]
  constructor
  --> ⊢ ∑ σ, en (pot v w c) (Ψ σ) < 0 → en (pot v w c) (Ψ σ0) < 0
  · contrapose!; /-> ⊢ 0 ≤ en (pot v w c) (Ψ σ0) → 0 ≤ ∑ σ, en (pot v w c) (Ψ σ) -/ exact fun p => sum_nonneg fun σ _ => by rcases k σ with k | k <;> linarith
  --> ⊢ en (pot v w c) (Ψ σ0) < 0 → ∑ σ, en (pot v w c) (Ψ σ) < 0
  · exact fun p => sum_neg' (fun σ _ => by rcases k σ with k | k <;> linarith) ⟨σ0, mem_univ _, p⟩
lemma to_fock {u c} (h : Good f) (p : Pauli u f) (k : en (pot v w c) f < 0) :
    ∃ F : Fk, (∀ σ, Good (F.1 n σ)) ∧ ∑ σ, en (pot v w c) (F.1 n σ) < 0 := by
  let Ψ : Wf n := alt fun σ x => (if σ = s0 n u then 1 else 0) * f x
  have g (σ) : Good (Ψ σ) := Good.sum _ fun e => ((h.perm e).cmul _).cmul _
  refine ⟨⟨Pi.single n Ψ, fun m => ?_⟩, ?_⟩
  --> m : ℕ  ⊢ Anti (Pi.single n Ψ m) ∧ ∀ (σ : Fin m → Bool), Dc (Pi.single n Ψ m σ)
  · by_cases e : m = n
    --> e : m = n
    · subst e; rw [Pi.single_eq_same]; /-> f : Cf m → ℝ;  Ψ : Wf m;  g : ∀ (σ : Fin m → Bool), Good (Ψ σ)  ⊢ Anti Ψ ∧ ∀ (σ : Fin m → Bool), Dc (Ψ σ) -/ exact ⟨alt_anti _, fun σ => (g σ).2.1⟩
    --> e : ¬m = n
    · rw [Pi.single_eq_of_ne e]; /-> ⊢ Anti 0 ∧ ∀ (σ : Fin m → Bool), Dc (0 σ) -/ exact Fk.zero_mem m
  --> ⊢ (∀ (σ : Fin n → Bool), Good (↑⟨Pi.single n Ψ, ⋯⟩ n σ)) ∧ ∑ σ, en (pot v w c) (↑⟨Pi.single n Ψ, ⋯⟩ n σ) < 0
  simp only [Pi.single_eq_same]
  --> ⊢ (∀ (σ : Fin n → Bool), Good (Ψ σ)) ∧ ∑ x, en (pot v w c) (Ψ x) < 0
  refine ⟨g, (en_neg (alt_anti _) (s0 n u) (fun σ x => ?_) c).2 ?_⟩
  --> σ : Fin n → Bool;  x : Cf n
  --> ⊢ alt (fun σ x => (if σ = s0 n u then 1 else 0) * f x) σ x ≠ 0 → ∃ e, σ ∘ ⇑e = s0 n u
  · contrapose!; intro h; /-> h : ∀ (e : Perm (Fin n)), σ ∘ ⇑e ≠ s0 n u  ⊢ alt (fun σ x => (if σ = s0 n u then 1 else 0) * f x) σ x = 0 -/ simp [alt, h]
  --> ⊢ en (pot v w c) (alt (fun σ x => (if σ = s0 n u then 1 else 0) * f x) (s0 n u)) < 0
  have : Ψ (s0 n u) = fun x => (∑ e : Perm (Fin n), if s0 n u ∘ e = s0 n u then 1 else 0) * f x := by
    ext x; rw [sum_mul]; refine sum_congr rfl fun e _ => ?_
    --> x : Cf n;  e : Perm (Fin n);  x✝ : e ∈ univ
    --> ⊢ sg e * (fun σ x => (if σ = s0 n u then 1 else 0) * f x) (s0 n u ∘ ⇑e) (x ∘ ⇑e) = (if s0 n u ∘ ⇑e = s0 n u then 1 else 0) * f x
    dsimp only; split_ifs with q; rw [pauli_perm p e q]; linear_combination f x * sg_sq e; /-> q : ¬s0 n u ∘ ⇑e = s0 n u  ⊢ sg e * (0 * f (x ∘ ⇑e)) = 0 * f x -/ simp
  show en _ (Ψ _) < 0
  --> ⊢ en (pot v w c) (Ψ (s0 n u)) < 0
  rw [this, en_cmul]
  --> ⊢ (∑ e, if s0 n u ∘ ⇑e = s0 n u then 1 else 0) ^ 2 * en (pot v w c) f < 0
  exact mul_neg_of_pos_of_neg (pow_pos (sum_pos' (fun _ _ => by positivity) ⟨1, by simp⟩) _) k
lemma lower0 {u c} (hv : Kato v) (hw : Kato w) {L1 L2} (l1 : Lin L1) (l2 : Lin (V := Dec Space × Dec Space) L2)
    (h1 : ∀ φ : H1, L1 (fun f g => ip f (vl φ) * ip g (vl φ)) ≤ hq1 (1 / 2) v φ.1)
    (h2 : ∀ χ, L2 (fun f g => ip (tens f.1 f.2) χ * ip (tens g.1 g.2) χ) ≤ ipw hw χ χ)
    (h3 : ∀ F : Fk, 0 ≤ L1 (fun f g => ∑ s, fp (n + 1) (an s f F) (an s g F)) +
      L2 (fun f g => ∑ s, ∑ t, fp n (an t f.2 (an s f.1 F)) (an t g.2 (an s g.1 F))) / 2 + c * fp (n + 2) F F)
    {f : Cf (n + 2) → ℝ} (h : Good f) (p : Pauli u f) : 0 ≤ en (pot v w c) f := by
  by_contra! k
  --> k : en (pot v w c) f < 0  ⊢ False
  obtain ⟨F, g, k⟩ := to_fock h p k
  --> F : ↥Fk;  g : ∀ (σ : Fin (n + 2) → Bool), Good (↑F (n + 2) σ)
  --> k : ∑ σ, en (pot v w c) (↑F (n + 2) σ) < 0
  have a := (AV.sum univ fun s => av_lin l1 (n + 1) (an s · F)).le (av1 g (1 / 2) (kato_i hv 0)) fun σ x => sum_le_sum fun s _ => by
    --> σ : Fin (n + 1) → Bool;  x : Cf (n + 1);  s : Bool;  x✝ : s ∈ univ
    --> ⊢ (L1 fun f g => ↑(((an s) f) F) (n + 1) σ x * ↑(((an s) g) F) (n + 1) σ x) ≤ hq1 (1 / 2) (fun y => v (cs y x 0)) ↑(⋯.sl x)
    have := h1 ((g (cs s σ)).sl x); simp only [ip_eq] at this; /-> this : (L1 fun f g_1 => (∫ (x_1 : Space), ↑f x_1 * ↑(vl (⋯.sl x)) x_1) * ∫ (x_1 : Space), ↑g_1 x_1 * ↑(vl (⋯.sl x)) x_1) ≤ hq1 (1 / 2) v ↑(⋯.sl x) -/ exact this
  --> a : (∑ i, ↑(n + 1).factorial * L1 fun f g => ((fp (n + 1)) (((an i) f) F)) (((an i) g) F)) ≤ 1 / 2 * T0 (↑F (n + 2)) + TV (fun x => v (x 0)) (↑F (n + 2))
  have b := (AV.sum univ fun s => AV.sum univ fun t => av_lin l2 n fun f => an t f.2 (an s f.1 F)).le (av2 F n hw) fun σ x =>
    sum_le_sum fun s _ => sum_le_sum fun t _ => by
      --> σ : Fin n → Bool;  x : Cf n;  s : Bool;  x✝¹ : s ∈ univ;  t : Bool;  x✝ : t ∈ univ
      --> ⊢ (L2 fun f g => ↑(((an t) f.2) (((an s) f.1) F)) n σ x * ↑(((an t) g.2) (((an s) g.1) F)) n σ x) ≤ ((ipw hw) (sl2 F n s t σ x)) (sl2 F n s t σ x)
      have := h2 (sl2 F n s t σ x); simp only [ip_eq] at this; simp only [an_an2]; exact this
  --> b : (∑ i, ∑ i_1, ↑n.factorial * L2 fun f g => ((fp n) (((an i_1) f.2) (((an i) f.1) F))) (((an i_1) g.2) (((an i) g.1) F))) ≤ TV (fun x => w (x 0, x 1)) (↑F (n + 2))
  have d := mul_nonneg (by positivity : (0:ℝ) ≤ (n + 2).factorial) (h3 F)
  --> d : 0 ≤ ↑(n + 2).factorial * ((L1 fun f g => ∑ s, ((fp (n + 1)) (((an s) f) F)) (((an s) g) F)) + (L2 fun f g => ∑ s, ∑ t, ((fp n) (((an t) f.2) (((an s) f.1) F))) (((an t) g.2) (((an s) g.1) F))) / 2 + c * ((fp (n + 2)) F) F)
  rw [en_split (fa F _) g hv hw, TV_one] at k
  --> k : (↑n + 2) * (T0 (↑F (n + 2)) / 2 + TV (fun x => v (x 0)) (↑F (n + 2)) + (↑n + 1) / 2 * TV (fun x => w (x 0, x 1)) (↑F (n + 2))) + c * (↑(n + 2).factorial * ((fp (n + 2)) F) F) < 0
  simp only [l1.msum, l2.msum, ← mul_sum, Nat.factorial_succ] at a b d k
  --> k : … + c * (↑((n + 1 + 1) * ((n + 1) * n.factorial)) * ((fp (n + 2)) F) F) < 0
  --> a : (↑((n + 1) * n.factorial) * ∑ i, …) ≤ …;  b : (↑n.factorial * ∑ i, ∑ i_1, …) ≤ …
  --> d : 0 ≤ ↑((n + 1 + 1) * ((n + 1) * n.factorial)) * ((∑ i, L1 fun f g => ((fp (n + 1)) (((an i) f) F)) (((an i) g) F)) + (∑ x, ∑ i, L2 fun f g => ((fp n) (((an i) f.2) (((an x) f.1) F))) (((an i) g.2) (((an x) g.1) F))) / 2 + c * ((fp (n + 2)) F) F)
  push_cast at a b d k
  --> a : ((↑n + 1) * ↑n.factorial * …) ≤ …;  d : 0 ≤ (↑n + 1 + 1) * ((↑n + 1) * ↑n.factorial) * …
  --> k : … + c * ((↑n + 1 + 1) * ((↑n + 1) * ↑n.factorial) * ((fp (n + 2)) F) F) < 0
  linarith [mul_le_mul_of_nonneg_left a (by positivity : (0:ℝ) ≤ n + 2), mul_le_mul_of_nonneg_left b (by positivity : (0:ℝ) ≤ (n + 2) * (n + 1))]

def vnuc (l : List (ℝ × Space)) (y : Space) : ℝ := -(l.map fun n => n.1 / ‖y - n.2‖).sum
def vee (z : Space × Space) : ℝ := 1 / ‖z.1 - z.2‖
lemma kato_nuc (l) : Kato (vnuc l) := by
  induction l with
  --> ⊢ Kato (vnuc [])
  | nil => exact (Kato.const (α := Space) 0).congr (by simp [vnuc])
  --> a : ℝ × Space;  ih : Kato (vnuc l)  ⊢ Kato (vnuc (a :: l))
  | cons a l ih => exact (ih.sub ((kato1 a.2).cmul a.1)).congr fun x => by simp [vnuc]; /-> x : Space  ⊢ -(List.map (fun n => n.1 / ‖x - n.2‖) l).sum - a.1 * ‖x - a.2‖⁻¹ = -(List.map (fun n => n.1 / ‖x - n.2‖) l).sum + -(a.1 / ‖x - a.2‖) -/ ring
lemma energy_eq {u l} {f : Cf (n + 2) → ℝ} (h : (molecule (n + 2) u l).IsState f) (b) :
    (molecule (n + 2) u l).energy f = en (pot (vnuc l) vee (nuclearRepulsion l - b)) f + b := by
  have g := good_cpt h.1 h.2.1
  --> g : Good f
  refine ((((HI.sum univ fun i _ => HI.sum univ fun k _ => HI.of (g.2.2 i k).sq.int).cmul 2⁻¹).add
    (HI.of ((kato_pot (w := vee) (kato_nuc l) kato2 (nuclearRepulsion l - b)).int g.2.1.sq))).add (HI.cmul ⟨g.2.1.sq.int, h.2.2.2⟩ b) |>.congr (fun x => ?_) (by unfold en; ring)).2
  --> x : Cf (n + 2)
  --> ⊢ 2⁻¹ * ∑ i, ∑ i_1, pD i i_1 f x ^ 2 + pot (vnuc l) vee (nuclearRepulsion l - b) x * f x ^ 2 + b * f x ^ 2 = kinetic (molecule (n + 2) u l).mass f x + (molecule (n + 2) u l).potential x * f x ^ 2
  have : ∑ i, ∑ j ∈ univ.erase i, vee (x i, x j) = 2 * ∑ i, ∑ j ∈ Iio i, 1 / ‖x i - x j‖ := by
    have e (i : Fin (n + 2)) : univ.erase i = Iio i ∪ Ioi i := by ext; /-> ⊢ a✝ ∈ univ.erase i ↔ a✝ ∈ Iio i ∪ Ioi i -/ simp
    rw [sum_congr rfl fun i _ => by rw [e, sum_union (disjoint_Ioi_Iio i).symm], sum_add_distrib, two_mul]; congr 1
    --> ⊢ ∑ x_1, ∑ x_2 > x_1, vee (x x_1, x x_2) = ∑ i, ∑ j < i, 1 / ‖x i - x j‖
    rw [sum_comm' (t' := univ) (s' := fun i => Iio i) (by simp)]; /-> ⊢ ∑ y, ∑ x_1 < y, vee (x x_1, x y) = ∑ i, ∑ j < i, 1 / ‖x i - x j‖ -/ exact sum_congr rfl fun _ _ => sum_congr rfl fun _ _ => by rw [vee, norm_sub_rev]
  simp only [ek, pot, this, molecule, kinetic, coulomb, pD_eq h.1, ← sum_div, vnuc, sum_sub_distrib, sum_neg_distrib]; ring
def rfx (k : Fin 3) : Space ≃ₗᵢ[ℝ] Space := LinearIsometryEquiv.piLpCongrRight 2 fun j => if j = k then LinearIsometryEquiv.neg ℝ else LinearIsometryEquiv.refl ℝ ℝ
lemma rfx_ap (k x j) : rfx k x j = if j = k then -x j else x j := by
  simp only [rfx, LinearIsometryEquiv.piLpCongrRight_apply]; split_ifs <;> rfl
def Low (n u : ℕ) (v : Space → ℝ) (c : ℝ) : Prop := ∀ f : Cf n → ℝ, Smo f → HasCompactSupport f → Pauli u f → 0 ≤ en (pot v vee c) f
lemma Low.rfx {u c} (k) (h : Low n u (fun y => v (rfx k y)) c) : Low n u v c := fun f a b p => by
  --> ⊢ 0 ≤ en (pot v vee c) f
  let R : Cf n ≃L[ℝ] Cf n := ContinuousLinearEquiv.piCongrRight fun _ => (P.rfx k).toContinuousLinearEquiv
  have r (x i) : R x i = P.rfx k (x i) := rfl
  have m (g : Cf n → ℝ) : ∫ x, g (R x) = ∫ x, g x :=
    (volume_preserving_pi fun _ : Fin n => (P.rfx k).measurePreserving).integral_comp R.toHomeomorph.measurableEmbedding g
  refine (h (fun x => f (R x)) (a.comp R.contDiff) (b.comp_homeomorph R.toHomeomorph) fun i j a b x => p i j a b (R x)).trans_eq ?_
  --> ⊢ (en (pot (fun y => v ((P.rfx k) y)) vee c) fun x => f (R x)) = en (pot v vee c) f
  unfold en; congr 1
  --> ⊢ (∑ i, ∑ k, ∫ (x : Cf n), pD i k (fun x => f (R x)) x ^ 2) / 2 = (∑ i, ∑ k, ∫ (x : Cf n), pD i k f x ^ 2) / 2
  · congr 2; ext i; congr 1; ext j; refine Eq.trans ?_ (m _); congr 1; ext x
    --> i : Fin n;  j : Fin 3;  x : Cf n  ⊢ pD i j (fun x => f (R x)) x ^ 2 = pD i j f (R x) ^ 2
    rw [pD_eq (f := fun x => f (R x)) (a.comp R.contDiff), pD_eq a]; erw [R.comp_right_fderiv]
    --> ⊢ (fderiv ℝ f (R x) ∘SL ↑R) (Pi.single i (ek j)) ^ 2 = (fderiv ℝ f (R x)) (Pi.single i (ek j)) ^ 2
    have : R (Pi.single i (ek j)) = (if j = k then (-1:ℝ) else 1) • (Pi.single i (ek j) : Cf n) := by
      ext i' j'; rw [r, rfx_ap]; by_cases e : i' = i <;> simp only [Pi.smul_apply, PiLp.smul_apply] <;> simp [e, ek]; /-> i' : Fin n;  j' : Fin 3;  e : i' = i  ⊢ (if j' = k then -if j' = j then 1 else 0 else if j' = j then 1 else 0) = if j' = j then if j = k then -1 else 1 else 0 -/ grind
    simp only [ContinuousLinearMap.comp_apply, ContinuousLinearEquiv.coe_coe, this]; /-> ⊢ (fderiv ℝ f (R x)) ((if j = k then -1 else 1) • Pi.single i (ek j)) ^ 2 = … -/ split_ifs <;> simp
  --> ⊢ ∫ (x : Cf n), pot (fun y => v ((P.rfx k) y)) vee c x * (fun x => f (R x)) x ^ 2 = ∫ (x : Cf n), pot v vee c x * f x ^ 2
  · refine Eq.trans ?_ (m _); /-> ⊢ … = ∫ (x : Cf n), pot v vee c (R x) * f (R x) ^ 2 -/ simp only [pot, vee, r, ← map_sub, LinearIsometryEquiv.norm_map]
lemma cutoff {u V} (hV : Kato V) (h : Good f) (p : Pauli u f) (k : en V f < 0) :
    ∃ g, (Smo g ∧ HasCompactSupport g ∧ Pauli u g ∧ ∫ x, g x ^ 2 = 1) ∧ en V g < 0 := by
  let b : Cf n → ℝ := fun x => smoothTransition (1 - ∑ i, ‖x i‖ ^ 2)
  have sb : Smo b := smoothTransition.contDiff.comp (contDiff_const.sub (ContDiff.sum fun i _ => (contDiff_apply ℝ Space i).norm_sq ℝ))
  have cb : HasCompactSupport b := HasCompactSupport.intro (isCompact_closedBall 0 1) fun x hx => smoothTransition.zero_of_nonpos (by
    --> x : Cf n;  hx : x ∉ Metric.closedBall 0 1  ⊢ 1 - ∑ i, ‖x i‖ ^ 2 ≤ 0
    simp only [mem_closedBall_zero_iff, pi_norm_le_iff_of_nonneg zero_le_one, not_forall, not_le] at hx
    --> hx : ∃ x_1, 1 < ‖x x_1‖
    obtain ⟨i, hi⟩ := hx
    --> i : Fin n;  hi : 1 < ‖x i‖
    nlinarith [single_le_sum (f := fun i => ‖x i‖ ^ 2) (fun _ _ => sq_nonneg _) (mem_univ i)])
  have sb' (t : ℝ) : Smo fun x => b (t • x) := sb.comp (contDiff_const_smul t)
  have ct {B g : Cf n → ℝ} (c : Continuous B) (d : HasCompactSupport B) (k : Integrable g) :
      (∀ t : ℝ, HI (fun x => B (t • x) * g x) (∫ x, B (t • x) * g x)) ∧ Continuous fun t : ℝ => ∫ x, B (t • x) * g x := by
    have i (t : ℝ) := ((bd_cpt c d).comp (continuous_const_smul t).measurable).imul k
    --> i : ∀ (t : ℝ), Integrable (fun x => B (t • x) * g x) volume
    obtain ⟨C, hC⟩ := (bd_cpt c d).2
    --> C : ℝ;  hC : ∀ (x : Cf n), |B x| ≤ C
    exact ⟨fun t => HI.of (i t), continuous_of_dominated (fun t => (i t).1) (fun t => ae_of_all _ fun x => by
      --> t : ℝ;  x : Cf n  ⊢ ‖B (t • x) * g x‖ ≤ C * ‖g x‖
      rw [norm_mul]; exact mul_le_mul_of_nonneg_right (hC _) (norm_nonneg _)) (k.norm.const_mul C) (ae_of_all _ fun x => by fun_prop)⟩
  have hc : Continuous fun t : ℝ => en V fun x => b (t • x) * f x := by
    refine ((continuous_finset_sum _ fun i _ => continuous_finset_sum _ fun j _ => ?_).div_const _).add ?_
    --> i : Fin n;  x✝¹ : i ∈ univ;  j : Fin 3;  x✝ : j ∈ univ
    --> ⊢ Continuous fun t => ∫ (x : Cf n), pD i j (fun x => b (t • x) * f x) x ^ 2
    · obtain ⟨c, d⟩ := pD_cpt sb cb i j
      --> c : Continuous (pD i j b);  d : HasCompactSupport (pD i j b)
      obtain ⟨a1, b1⟩ := ct (c.mul c) d.mul_left h.2.1.sq.int
      --> a1 : ∀ (t : ℝ), HI (fun x => (pD i j b * pD i j b) (t • x) * f x ^ 2) (∫ (x : Cf n), (pD i j b * pD i j b) (t • x) * f x ^ 2)
      --> b1 : Continuous fun t => ∫ (x : Cf n), (pD i j b * pD i j b) (t • x) * f x ^ 2
      obtain ⟨a2, b2⟩ := ct (c.mul sb.continuous) cb.mul_left (h.2.1.mul (h.2.2 i j)).int
      --> a2 : ∀ (t : ℝ), HI (fun x => (pD i j b * b) (t • x) * (f x * pD i j f x)) (∫ (x : Cf n), (pD i j b * b) (t • x) * (f x * pD i j f x))
      --> b2 : Continuous fun t => ∫ (x : Cf n), (pD i j b * b) (t • x) * (f x * pD i j f x)
      obtain ⟨a3, b3⟩ := ct (sb.continuous.mul sb.continuous) cb.mul_left (h.2.2 i j).sq.int
      --> a3 : ∀ (t : ℝ), HI (fun x => (b * b) (t • x) * pD i j f x ^ 2) (∫ (x : Cf n), (b * b) (t • x) * pD i j f x ^ 2)
      --> b3 : Continuous fun t => ∫ (x : Cf n), (b * b) (t • x) * pD i j f x ^ 2
      refine ((((continuous_pow 2).mul b1).add ((continuous_const_mul 2).mul b2)).add b3).congr fun t => Eq.symm ?_
      --> t : ℝ
      --> ⊢ … = ((((fun a => a ^ 2) * fun t => ∫ (x : Cf n), (pD i j b * pD i j b) (t • x) * f x ^ 2) + (fun x => 2 * x) * fun t => ∫ (x : Cf n), (pD i j b * b) (t • x) * (f x * pD i j f x)) + fun t => ∫ (x : Cf n), (b * b) (t • x) * pD i j f x ^ 2) t
      refine (((((a1 t).cmul _).add ((a2 t).cmul _)).add (a3 t)).congr fun x => ?_).2
      --> x : Cf n
      --> ⊢ (fun a => a ^ 2) t * ((pD i j b * pD i j b) (t • x) * f x ^ 2) + (fun x => 2 * x) t * ((pD i j b * b) (t • x) * (f x * pD i j f x)) + (b * b) (t • x) * pD i j f x ^ 2 = …
      rw [pD_mul (sb' t) h.1, pD_eq (sb' t), fderiv_comp_smul]; simp [pD_eq sb]; /-> ⊢ t ^ 2 * ((fderiv ℝ b (t • x)) (Pi.single i (ek j)) * (fderiv ℝ b (t • x)) (Pi.single i (ek j)) * f x ^ 2) + 2 * t * ((fderiv ℝ b (t • x)) (Pi.single i (ek j)) * b (t • x) * (f x * pD i j f x)) + b (t • x) * b (t • x) * pD i j f x ^ 2 = (t * (fderiv ℝ b (t • x)) (Pi.single i (ek j)) * f x + b (t • x) * pD i j f x) ^ 2 -/ ring
    --> ⊢ Continuous fun t => ∫ (x : Cf n), V x * (fun x => b (t • x) * f x) x ^ 2
    · exact (ct (sb.continuous.mul sb.continuous) cb.mul_left (hV.int h.2.1.sq)).2.congr fun t => by congr 1; ext x; simp; /-> t : ℝ;  x : Cf n  ⊢ b (t • x) * b (t • x) * (V x * f x ^ 2) = V x * (b (t • x) * f x) ^ 2 -/ ring
  obtain ⟨t, t0, ht⟩ := (hc.continuousAt (x := 0).eventually_lt continuousAt_const (show _ < (0:ℝ) by simpa [b] using k)).exists_gt
  --> t : ℝ;  t0 : 0 < t;  ht : (en V fun x => b (t • x) * f x) < 0
  set g := fun x => b (t • x) * f x
  have sg : Smo g := (sb' t).mul h.1
  have cg : HasCompactSupport g := (cb.comp_smul t0.ne').mul_right
  obtain ⟨x, hx⟩ : ∃ x, g x ≠ 0 := by by_contra! z; /-> z : ∀ (x : Cf n), g x = 0  ⊢ False -/ simp [en, pD, z] at ht
  have N : 0 < ∫ x, g x ^ 2 := integral_pos_of_integrable_nonneg_nonzero (sg.continuous.pow 2) (good_cpt sg cg).2.1.sq.int (fun _ => sq_nonneg _) (pow_ne_zero 2 hx)
  refine ⟨fun x => (√(∫ x, g x ^ 2))⁻¹ * g x, ⟨contDiff_const.mul sg, cg.mul_left, fun i j a c x => ?_, ?_⟩, ?_⟩
  --> hx : g x✝ ≠ 0;  i j : Fin n;  a : i ≠ j;  c : ↑i < u ↔ ↑j < u;  x : Fin n → Space
  --> ⊢ (fun x => (√(∫ (x : Cf n), g x ^ 2))⁻¹ * g x) (x ∘ ⇑(Equiv.swap i j)) = -(fun x => (√(∫ (x : Cf n), g x ^ 2))⁻¹ * g x) x
  · have : b (t • (x ∘ Equiv.swap i j)) = b (t • x) := by
      simp only [b]; congr 2; /-> ⊢ ∑ i_1, ‖(t • x ∘ ⇑(Equiv.swap i j)) i_1‖ ^ 2 = ∑ i, ‖(t • x) i‖ ^ 2 -/ exact Equiv.sum_comp (Equiv.swap i j) fun i => ‖t • x i‖ ^ 2
    simp only [g, this, p i j a c x]; /-> ⊢ (√(∫ (x : Cf n), (b (t • x) * f x) ^ 2))⁻¹ * (b (t • x) * -f x) = -((√(∫ (x : Cf n), (b (t • x) * f x) ^ 2))⁻¹ * (b (t • x) * f x)) -/ ring
  --> ⊢ ∫ (x : Fin n → Space), (fun x => (√(∫ (x : Cf n), g x ^ 2))⁻¹ * g x) x ^ 2 = 1
  · simp only [mul_pow, integral_const_mul, inv_pow, sq_sqrt N.le]; /-> ⊢ (∫ (x : Cf n), g x ^ 2)⁻¹ * ∫ (a : Fin n → Space), g a ^ 2 = 1 -/ exact inv_mul_cancel₀ N.ne'
  --> ⊢ (en V fun x => (√(∫ (x : Cf n), g x ^ 2))⁻¹ * g x) < 0
  · rw [en_cmul]; /-> ⊢ (√(∫ (x : Cf n), g x ^ 2))⁻¹ ^ 2 * en V g < 0 -/ exact mul_neg_of_pos_of_neg (pow_pos (inv_pos.2 (sqrt_pos.2 N)) 2) ht
end P
end

end

-- Part G0
section
noncomputable section
open MeasureTheory Finset Real Numerics
namespace P
def gau (a : ℝ) (p x : Space) : ℝ := exp (-(a * ‖x - p‖ ^ 2))
def gsum (n : ℕ) (c t : ℕ → ℝ) (r : ℝ) : ℝ := ∑ i ∈ range n, c i * exp (-(t i * r ^ 2))
lemma nsq (x : Space) : ‖x‖ ^ 2 = ∑ k, x k ^ 2 := by simp [EuclideanSpace.norm_sq_eq]
lemma nsq3 (x p : Space) : ‖x - p‖ ^ 2 = (x 0 - p 0) ^ 2 + (x 1 - p 1) ^ 2 + (x 2 - p 2) ^ 2 := by rw [nsq, Fin.sum_univ_three]; rfl
lemma gau_pos (a p x) : 0 < gau a p x := exp_pos _
lemma gau_prod (a p x) : gau a p x = ∏ k, exp (-(a * (x k - p k) ^ 2)) := by
  rw [gau, nsq, mul_sum, ← sum_neg_distrib, exp_sum]; rfl
lemma gau_bd {a} (h : 0 ≤ a) (p) : Bd (gau a p) := Bd.exp (by fun_prop) fun _ => by positivity
lemma gau_zero (p x) : gau 0 p x = 1 := by simp [gau]
lemma gau_comm (a p x) : gau a p x = gau a x p := by rw [gau, gau, norm_sub_rev]
lemma gau_add (a b p x) : gau (a + b) p x = gau a p x * gau b p x := by simp only [gau, ← exp_add]; congr 1; /-> ⊢ -((a + b) * ‖x - p‖ ^ 2) = -(a * ‖x - p‖ ^ 2) + -(b * ‖x - p‖ ^ 2) -/ ring
def pt (c : ℕ → ℝ) : Space := WithLp.toLp 2 fun k => c k
@[simp] lemma pt_ap (c) (k : Fin 3) : pt c k = c k := rfl
def Rn (a : ℕ) : Space := pt (RN a)
lemma sum3 (f : ℕ → ℝ) : ∑ i ∈ range 3, f i = f 0 + f 1 + f 2 := by simp [sum_range_succ]
lemma sum2 (f : ℕ → ℝ) : ∑ i ∈ range 2, f i = f 0 + f 1 := by simp [sum_range_succ]
lemma pt_dist (a b) : ‖pt a - pt b‖ ^ 2 = ∑ k ∈ range 3, (a k - b k) ^ 2 := by rw [nsq3, sum3]; rfl
lemma hi_prod {f : Fin 3 → ℝ → ℝ} {a : Fin 3 → ℝ} (h : ∀ k, HI (f k) (a k)) : HI (fun x : Space => ∏ k, f k (x k)) (∏ k, a k) := by
  have m : MP (fun x : Space => x.ofLp) := ⟨PiLp.volume_preserving_ofLp _, fun _ => rfl⟩
  have i : Integrable (fun x : Fin 3 → ℝ => ∏ k, f k (x k)) := Integrable.fintype_prod fun k => (h k).1
  exact ⟨m.int i, (m.eq i).symm.trans ((integral_fintype_prod_volume_eq_prod f).trans (prod_congr rfl fun k _ => (h k).2))⟩
lemma int_prod2 (f : Fin 3 → ℝ × ℝ → ℝ) : ∫ z : Space × Space, ∏ k, f k (z.1 k, z.2 k) = ∏ k, ∫ z, f k z := by
  have a : MeasurePreserving (MeasurableEquiv.toLp 2 (Fin 3 → ℝ)) := PiLp.volume_preserving_toLp _
  have b : MeasurePreserving ((MeasurableEquiv.toLp 2 (Fin 3 → ℝ)).prodCongr (MeasurableEquiv.toLp 2 (Fin 3 → ℝ))) := a.prod a
  rw [← b.integral_comp', ← (volume_measurePreserving_arrowProdEquivProdArrow ℝ ℝ (Fin 3)).integral_comp', ← integral_fintype_prod_volume_eq_prod f]; rfl
lemma kgau {a : ℝ} (h : 0 ≤ a) : Kato (fun z : Space × Space => gau a z.2 z.1) := (Bd.exp (by fun_prop) fun _ => by positivity).kato
lemma kgs (n c) {t : ℕ → ℝ} (h : ∀ i, 0 ≤ t i) : Kato (fun z : Space × Space => gsum n c t ‖z.1 - z.2‖) := Kato.sum _ fun i _ => (kgau (h i)).cmul _
lemma kgs1 (n c) {t : ℕ → ℝ} (h : ∀ i, 0 ≤ t i) (p : Space) : Kato (fun x => gsum n c t ‖x - p‖) := Kato.sum _ fun i _ => (gau_bd (h i) p).kato.cmul _
def J2 {w : Space × Space → ℝ} (h : Kato w) : Dec Space →ₗ[ℝ] Dec Space →ₗ[ℝ] ℝ := tens.compr₂ (itg h)
lemma hi_J2 {w : Space × Space → ℝ} (h : Kato w) (f g : Dec Space) : HI (fun z => w z * (f.1 z.1 * g.1 z.2)) (J2 h f g) := HI.of (h.int (dc (tens f g)))
lemma J2_comm {w : Space × Space → ℝ} (h : Kato w) (s : ∀ x y, w (x, y) = w (y, x)) (f g) : J2 h f g = J2 h g f := by
  rw [← (hi_J2 h f g).2, ← (hi_J2 h g f).2]; refine Eq.trans ?_ (integral_prod_swap _); congr 1; ext ⟨x, y⟩; /-> x y : Space  ⊢ (fun z => w z * (↑f z.1 * ↑g z.2)) (x, y) = w (x, y).swap * (↑g (x, y).swap.1 * ↑f (x, y).swap.2) -/ simp [s x y, mul_comm]
section
variable {α : Type} [MeasureSpace α] {f g : α → ℝ} {a b : ℝ}
lemma HI.eq (h : HI f a) (k : HI g b) (e : ∀ x, f x = g x) : a = b := (h.congr e).2.symm.trans k.2
def LB (f : α → ℝ) (a : ℝ) : Prop := ∃ b, HI f b ∧ a ≤ b
lemma HI.lb (h : HI f a) : LB f a := ⟨a, h, le_rfl⟩
lemma LB.add : LB f a → LB g b → LB (fun x => f x + g x) (a + b) | ⟨_, h, p⟩, ⟨_, k, q⟩ => ⟨_, h.add k, add_le_add p q⟩
lemma LB.cmul {c : ℝ} : LB f a → 0 ≤ c → LB (fun x => c * f x) (c * a) | ⟨_, h, p⟩, q => ⟨_, h.cmul c, mul_le_mul_of_nonneg_left p q⟩
lemma LB.sum {ι : Type} (s : Finset ι) {f : ι → α → ℝ} {a : ι → ℝ} (h : ∀ i ∈ s, LB (f i) (a i)) : LB (fun x => ∑ i ∈ s, f i x) (∑ i ∈ s, a i) := by
  choose! b h k using h; /-> b : ι → ℝ;  h : ∀ i ∈ s, HI (f i) (b i);  k : ∀ i ∈ s, a i ≤ b i -/ exact ⟨_, HI.sum s h, sum_le_sum k⟩
lemma LB.le : LB f a → HI g b → (∀ᵐ x, f x ≤ g x) → a ≤ b | ⟨_, h, p⟩, k, e => p.trans (h.2 ▸ k.2 ▸ integral_mono_ae h.1 k.1 e)
variable [Wt α]
lemma hi_ip (f g : Dec α) : HI (fun x => f.1 x * g.1 x) (ip f g) := ⟨((dc f).mul (dc g)).int, (ip_eq f g).symm⟩
lemma hi_ipw {v : α → ℝ} (h : Kato v) (f g : Dec α) : HI (fun x => v x * (f.1 x * g.1 x)) (ipw h f g) := HI.of (h.int ((dc f).mul (dc g)))
end
def Kn : H1 →ₗ[ℝ] H1 →ₗ[ℝ] ℝ := ∑ k, ip.compl₁₂ (dr k) (dr k)
lemma Kn_eq (f g) : Kn f g = ∑ k, ip (dr k f) (dr k g) := by simp [Kn]
lemma Kn_comm (f g) : Kn f g = Kn g f := by simp only [Kn_eq, ip_comm (dr _ f)]
lemma hi_Kn (f : H1) : HI (g2 f.1) (Kn f f) := (HI.sum univ fun k _ => hi_ip (dr k f) (dr k f)).congr (fun x => by simp only [g2, sq, dr_ap]) (Kn_eq f f).symm

lemma Tt_succ (i) : Tt (i + 1) = Tt i + (i + 1) := by rw [Tt]; simp
lemma ti_spec (n) : Tt (ti n) ≤ n ∧ n < Tt (ti n + 1) := by
  induction n with
  | zero => rw [ti]; simp [Tt_succ]; rw [Tt]; rfl
  | succ n ih => rw [ti]; simp only [Nat.add_one_ne_zero, if_false, Nat.add_sub_cancel]; split_ifs <;> simp only [Tt_succ] at * <;> omega
lemma ti_tri (i j) : ti (tri i j) = max i j := by
  have m : StrictMono Tt := strictMono_nat_of_lt_succ fun i => by simp [Tt_succ]
  have := ti_spec (tri i j); have e : tri i j = Tt (max i j) + min i j := rfl
  have a : ti (tri i j) < max i j + 1 := m.lt_iff_lt.1 (by rw [Tt_succ]; omega)
  have b : max i j < ti (tri i j) + 1 := m.lt_iff_lt.1 (by omega)
  omega
lemma tj_tri (i j) : tj (tri i j) = min i j := by rw [tj, ti_tri, tri]; omega
lemma tri_sym {α : Type} (f : ℕ → ℕ → α) (h : ∀ i j, f i j = f j i) (i j) : f (ti (tri i j)) (tj (tri i j)) = f i j := by
  rw [ti_tri, tj_tri]; rcases le_total i j with k | k <;> simp [k, h i j]
lemma sy_of {E : ℕ → ℕ → ℝ} (F : ℕ → ℕ → ℝ) (h : ∀ i j, j ≤ i → E i j = F i j) (s : ∀ i j, F i j = F j i) (i j) : sy E i j = F i j :=
  (h _ _ (by rw [ti_tri, tj_tri]; omega)).trans (tri_sym F s i j)
section
variable {V W : Type} [AddCommMonoid V] [Module ℝ V] [AddCommMonoid W] [Module ℝ W] {n m l : ℕ} {x y z : ℕ → ℝ} {v : ℕ → V} {w : ℕ → W} {A B : ℕ → ℕ → ℝ}
def lc (n : ℕ) (x : ℕ → ℝ) (v : ℕ → V) : V := ∑ i ∈ range n, x i • v i
def bq (n m : ℕ) (B : ℕ → ℕ → ℝ) (x y : ℕ → ℝ) : ℝ := ∑ i ∈ range n, ∑ j ∈ range m, x i * B i j * y j
def vm (n : ℕ) (A : ℕ → ℕ → ℝ) (x : ℕ → ℝ) (k : ℕ) : ℝ := ∑ i ∈ range n, x i * A i k
lemma sc {f g : ℕ → ℝ} (h : ∀ i < n, f i = g i) : ∑ i ∈ range n, f i = ∑ i ∈ range n, g i := sum_congr rfl fun i hi => h i (mem_range.1 hi)
lemma lc_r (L : V →ₗ[ℝ] ℝ) : L (lc n x v) = ∑ i ∈ range n, x i * L (v i) := by simp [lc]
lemma lc_l (L : V →ₗ[ℝ] W →ₗ[ℝ] ℝ) (u) : L (lc n x v) u = ∑ i ∈ range n, x i * L (v i) u := by simp [lc]
lemma lc_map (L : V →ₗ[ℝ] W) : L (lc n x v) = lc n x fun i => L (v i) := by simp [lc]
lemma lc_lc : lc n x (fun i => lc m (A i) v) = lc m (vm n A x) v := by
  simp only [lc, vm, smul_sum, sum_smul, smul_smul]; /-> ⊢ ∑ i ∈ range n, ∑ x_1 ∈ range m, (x i * A i x_1) • v x_1 = ∑ i ∈ range m, ∑ i_1 ∈ range n, (x i_1 * A i_1 i) • v i -/ exact sum_comm
lemma bq_congr (h : ∀ i < n, ∀ j < m, A i j = B i j) : bq n m A x y = bq n m B x y := sc fun i a => sc fun j b => by rw [h i a j b]
lemma bq_row : bq n m B x y = ∑ i ∈ range n, x i * ∑ j ∈ range m, y j * B i j := sc fun i _ => by rw [mul_sum]; /-> ⊢ ∑ j ∈ range m, x i * B i j * y j = ∑ i_1 ∈ range m, x i * (y i_1 * B i i_1) -/ exact sc fun _ _ => by ring
lemma bq_T : bq n m B x y = bq m n (fun i j => B j i) y x := sum_comm.trans (sc fun _ _ => sc fun _ _ => by ring)
lemma bq_col : bq n m B x y = ∑ j ∈ range m, vm n B x j * y j := by rw [bq_T, bq_row]; /-> ⊢ ∑ i ∈ range m, y i * ∑ j ∈ range n, x j * B j i = ∑ j ∈ range m, vm n B x j * y j -/ exact sc fun _ _ => mul_comm _ _
lemma bq_lin (L : V →ₗ[ℝ] W →ₗ[ℝ] ℝ) : L (lc n x v) (lc m y w) = bq n m (fun i j => L (v i) (w j)) x y := by rw [bq_row, lc_l]; /-> ⊢ ∑ i ∈ range n, x i * (L (v i)) (lc m y w) = ∑ i ∈ range n, x i * ∑ j ∈ range m, y j * (L (v i)) (w j) -/ simp only [lc_r]
lemma bq_add : bq n m (fun i j => A i j + B i j) x y = bq n m A x y + bq n m B x y := by simp only [bq, mul_add, add_mul, sum_add_distrib]
lemma bq_sub : bq n m (fun i j => A i j - B i j) x y = bq n m A x y - bq n m B x y := by simp only [bq, mul_sub, sub_mul, sum_sub_distrib]
lemma bq_cmul (c : ℝ) : bq n m (fun i j => c * B i j) x y = c * bq n m B x y := by simp only [bq, mul_sum]; exact sc fun _ _ => sc fun _ _ => by ring
lemma bq_sum (C : ℕ → ℕ → ℕ → ℝ) : bq n m (fun i j => ∑ k ∈ range l, C k i j) x y = ∑ k ∈ range l, bq n m (C k) x y := by
  simp only [bq, mul_sum, sum_mul]; rw [sum_comm (s := range l)]; exact sc fun _ _ => sum_comm
lemma bq_one (a b : ℕ → ℝ) : bq n m (fun i j => a i * b j) x y = (∑ i ∈ range n, x i * a i) * ∑ j ∈ range m, y j * b j := by
  rw [sum_mul_sum]; exact sc fun _ _ => sc fun _ _ => by ring
lemma bq_l : bq n m (fun i j => ∑ k ∈ range l, A i k * B k j) x y = bq l m B (vm n A x) y := by
  rw [bq_sum, bq_row]; /-> ⊢ ∑ k ∈ range l, bq n m (fun i j => A i k * B k j) x y = ∑ i ∈ range l, vm n A x i * ∑ j ∈ range m, y j * B i j -/ exact sc fun _ _ => bq_one ..
lemma bq_r : bq n m (fun i j => ∑ k ∈ range l, A j k * B i k) x y = bq n l B x (vm m A y) := by rw [bq_T, bq_l, bq_T]
lemma bq_diag (d : ℕ → ℕ → ℝ) : bq n n (fun i j => if i = j then d i j else 0) x y = ∑ i ∈ range n, x i * d i i * y i := sc fun i h => by simp [h]
lemma bq_half (s : ∀ i j, B i j = B j i) : bq n n (fun i j => if j < i then 2 * B i j else if j = i then B i j else 0) x x = bq n n B x x := by
  refine mul_left_cancel₀ (two_ne_zero) ?_
  --> ⊢ 2 * bq n n (fun i j => if j < i then 2 * B i j else if j = i then B i j else 0) x x = 2 * bq n n B x x
  rw [two_mul]; nth_rw 1 [bq_T]; rw [← bq_add, ← bq_cmul]; /-> ⊢ bq n n (fun i j => (if i < j then 2 * B j i else if i = j then B j i else 0) + …) x x = bq n n (fun i j => 2 * B i j) x x -/ exact bq_congr fun i _ j _ => by have := s i j; /-> i : ℕ;  x✝¹ : i < n;  j : ℕ;  x✝ : j < n;  this : B i j = B j i  ⊢ (… + …) = 2 * B i j -/ grind
lemma psd_bq (h : psd n B) (x) : 0 ≤ bq n n B x x := h x
lemma hi_bq {α : Type} [MeasureSpace α] {f : α → ℕ → ℕ → ℝ} (h : ∀ i < n, ∀ j < m, HI (fun z => f z i j) (B i j)) (x y) : HI (fun z => bq n m (f z) x y) (bq n m B x y) := by
  simp only [bq_row]; /-> ⊢ HI (fun z => ∑ i ∈ range n, x i * ∑ j ∈ range m, y j * f z i j) (∑ i ∈ range n, x i * ∑ j ∈ range m, y j * B i j) -/ exact HI.sum _ fun i a => (HI.sum _ fun j b => (h i (mem_range.1 a) j (mem_range.1 b)).cmul _).cmul _
def cat {α : Type} (n : ℕ) (x y : ℕ → α) (i : ℕ) : α := if i < n then x i else y (i - n)
lemma cat_l {α : Type} {x y : ℕ → α} {i} (h : i < n) : cat n x y i = x i := if_pos h
lemma cat_r {α : Type} {x y : ℕ → α} (i) : cat n x y (n + i) = y i := by simp [cat]
def Blk {α : Type} (N : ℕ) (z : ℕ → α) (o n : ℕ) (x : ℕ → α) : Prop := o + n ≤ N ∧ ∀ i < n, z (o + i) = x i
lemma Blk.lft {α : Type} (n m) (x y : ℕ → α) : Blk (n + m) (cat n x y) 0 n x := ⟨by omega, fun i h => by rw [zero_add, cat_l h]⟩
lemma Blk.rgt {α : Type} (n m) (x y : ℕ → α) : Blk (n + m) (cat n x y) n m y := ⟨le_rfl, fun i _ => cat_r i⟩
lemma Blk.fst {N o} (h : Blk N z o (n + m) (cat n x y)) : Blk N z o n x := ⟨by have := h.1; omega, fun i k => by rw [h.2 i (by omega), cat_l k]⟩
lemma Blk.snd {N o} (h : Blk N z o (n + m) (cat n x y)) : Blk N z (o + n) m y := ⟨by have := h.1; omega, fun i k => by rw [add_assoc, h.2 _ (by omega), cat_r]⟩
lemma sum_blk {N o} (h : o + n ≤ N) (f : ℕ → ℝ) : ∑ i ∈ range N, (if o ≤ i ∧ i < o + n then f i else 0) = ∑ i ∈ range n, f (o + i) := …  -- left out, as it's much like another proof
lemma sum_blk2 {N o p} (h : o + n ≤ N) (k : p + m ≤ N) (f : ℕ → ℕ → ℝ) : ∑ i ∈ range N, ∑ j ∈ range N, (if (o ≤ i ∧ i < o + n) ∧ (p ≤ j ∧ j < p + m) then f i j else 0) =
    ∑ i ∈ range n, ∑ j ∈ range m, f (o + i) (p + j) := by
  rw [← sum_blk h fun i => ∑ j ∈ range m, f i (p + j)]; refine sc fun i _ => ?_
  --> i : ℕ;  x✝ : i < N
  --> ⊢ (∑ j ∈ range N, …) = if o ≤ i ∧ i < o + n then ∑ j ∈ range m, f i (p + j) else 0
  by_cases a : o ≤ i ∧ i < o + n <;> simp only [a, true_and, false_and, if_true, if_false, sum_blk k, sum_const_zero]
def QF (N : ℕ) (z : ℕ → ℝ) (B : ℕ → ℕ → ℝ) (a : ℝ) : Prop := bq N N B z z = a
lemma QF.add {a b} (h : QF n z A a) (k : QF n z B b) : QF n z (fun i j => A i j + B i j) (a + b) := by unfold QF at *; /-> h : bq n n A z z = a;  k : bq n n B z z = b  ⊢ bq n n (fun i j => A i j + B i j) z z = a + b -/ rw [bq_add, h, k]
lemma QF.sub {a b} (h : QF n z A a) (k : QF n z B b) : QF n z (fun i j => A i j - B i j) (a - b) := by unfold QF at *; /-> h : bq n n A z z = a;  k : bq n n B z z = b  ⊢ bq n n (fun i j => A i j - B i j) z z = a - b -/ rw [bq_sub, h, k]
lemma QF.pos {a} (h : QF n z A a) (k : psd n A) : 0 ≤ a := (k z).trans_eq h
lemma Blk.pl {N o p} (h : Blk N z o n x) (k : Blk N z p m y) (B : ℕ → ℕ → ℝ) :
    QF N z (fun i j => if (o ≤ i ∧ i < o + n) ∧ (p ≤ j ∧ j < p + m) then B (i - o) (j - p) else 0) (bq n m B x y) := by
  simp only [QF, bq, mul_ite, ite_mul, mul_zero, zero_mul]; rw [sum_blk2 h.1 k.1]; /-> ⊢ ∑ i ∈ range n, ∑ j ∈ range m, z (o + i) * B (o + i - o) (p + j - p) * z (p + j) = ∑ i ∈ range n, ∑ j ∈ range m, x i * B i j * y j -/ exact sc fun i a => sc fun j b => by simp only [h.2 i a, k.2 j b, Nat.add_sub_cancel_left]
lemma psd_tr (h : psd n A) (k : psd n B) (s : ∀ i j, B i j = B j i) : 0 ≤ ∑ i ∈ range n, ∑ j ∈ range n, A i j * B i j := …  -- left out, as it's proved elsewhere
lemma psd_surj {e : ℝ} (p : 0 < e) (h : psd n fun i j => B i j - if i = j then e else 0) (y : ℕ → ℝ) : ∃ x : ℕ → ℝ, ∀ i < n, ∑ j ∈ range n, x j * B i j = y i := …  -- left out, as it's proved elsewhere
end
lemma lc_ap (n c) (v : ℕ → H1) (x) : (lc n c v).1 x = ∑ i ∈ range n, c i * (v i).1 x := by simp [lc]
lemma lc_apD {α : Type} [MeasureSpace α] [Wt α] (n c) (v : ℕ → Dec α) (x) : (lc n c v).1 x = ∑ i ∈ range n, c i * (v i).1 x := by simp [lc]
lemma lc_pd (n c) (v : ℕ → H1) (k x) : pd k (lc n c v).1 x = ∑ i ∈ range n, c i * pd k (v i).1 x := by rw [← dr_ap, lc_map, lc_apD]; /-> ⊢ ∑ i ∈ range n, c i * ↑((dr k) (v i)) x = ∑ i ∈ range n, c i * pd k (↑(v i)) x -/ rfl
def ind (l h x : ℝ) : ℝ := if l ≤ x ∧ x < h then 1 else 0
lemma ind_pos (l h x) : 0 ≤ ind l h x := by unfold ind; positivity
lemma ind_mul (l h) (f : ℝ → ℝ) : (fun x => f x * ind l h x) = (Set.Ico l h).indicator f := by ext x; /-> x : ℝ  ⊢ f x * ind l h x = (Set.Ico l h).indicator f x -/ simp [ind, Set.indicator]
lemma ind_dc (l h) : Dc (ind l h) := by
  refine Bd.congr (f := fun x => (1 + x ^ 2) * ind l h x) ⟨?_, 1 + l ^ 2 + h ^ 2, fun x => ?_⟩ fun x => by simp [wt, mul_comm]
  --> ⊢ Measurable fun x => (1 + x ^ 2) * ind l h x
  · rw [ind_mul]; /-> ⊢ Measurable ((Set.Ico l h).indicator fun x => 1 + x ^ 2) -/ exact Measurable.indicator (by fun_prop) measurableSet_Ico
  --> x : ℝ  ⊢ |(fun x => (1 + x ^ 2) * ind l h x) x| ≤ 1 + l ^ 2 + h ^ 2
  · simp only [ind]; split_ifs with k
    --> k : l ≤ x ∧ x < h  ⊢ |(1 + x ^ 2) * 1| ≤ 1 + l ^ 2 + h ^ 2
    · rw [abs_of_pos (by positivity)]; /-> ⊢ (1 + x ^ 2) * 1 ≤ 1 + l ^ 2 + h ^ 2 -/ rcases le_total 0 x with _ | _ <;> nlinarith
    --> k : ¬(l ≤ x ∧ x < h)  ⊢ |(1 + x ^ 2) * 0| ≤ 1 + l ^ 2 + h ^ 2
    · simp; /-> ⊢ 0 ≤ 1 + l ^ 2 + h ^ 2 -/ positivity
lemma hi_ind {l h} (k : l ≤ h) {F f : ℝ → ℝ} (d : ∀ x, HasDerivAt F (f x) x) (c : Continuous f) : HI (fun x => f x * ind l h x) (F h - F l) := by
  rw [ind_mul]; refine ⟨(integrable_indicator_iff measurableSet_Ico).2 (c.integrableOn_Icc.mono_set Set.Ico_subset_Icc_self), ?_⟩
  --> ⊢ ∫ (x : ℝ), (Set.Ico l h).indicator f x = F h - F l
  rw [integral_indicator measurableSet_Ico, integral_Ico_eq_integral_Ioc, ← intervalIntegral.integral_of_le k]
  --> ⊢ ∫ (x : ℝ) in l..h, f x = F h - F l
  exact intervalIntegral.integral_eq_sub_of_hasDerivAt (fun x _ => d x) (c.intervalIntegrable _ _)
lemma dc_prod {f : Fin 3 → ℝ → ℝ} (h : ∀ k, Dc (f k)) : Dc (fun x : Space => ∏ k, f k (x k)) := by
  have b (k) := Bd.comp (h k) (g := fun x : Space => x k) (by fun_prop)
  --> b : ∀ (k : Fin 3), Bd fun x => f k (x.ofLp k) / wt (x.ofLp k)
  refine (((b 0).mul (b 1)).mul (b 2)).congr fun x => ?_
  --> x : Space
  --> ⊢ f 0 (x.ofLp 0) / wt (x.ofLp 0) * (f 1 (x.ofLp 1) / wt (x.ofLp 1)) * (f 2 (x.ofLp 2) / wt (x.ofLp 2)) = (fun x => ∏ k, f k (x.ofLp k)) x / wt x
  rw [wt_sp, ← prod_div_distrib, Fin.prod_univ_three]; /-> ⊢ … = f 0 (x.ofLp 0) / (1 + x.ofLp 0 ^ 2)⁻¹ * (f 1 (x.ofLp 1) / (1 + x.ofLp 1 ^ 2)⁻¹) * (f 2 (x.ofLp 2) / (1 + x.ofLp 2 ^ 2)⁻¹) -/ rfl
def boxD (l h : ℕ → ℝ) : Dec Space := ⟨fun x => ∏ k : Fin 3, ind (l k) (h k) (x k), dc_prod fun _ => ind_dc ..⟩
lemma boxD_ap (l h x) : (boxD l h).1 x = ∏ k : Fin 3, ind (l k) (h k) (x k) := rfl
end P
end

end

-- Part Gauss
section
noncomputable section
open MeasureTheory Finset Real Numerics
namespace P
lemma hgo_step (m k a x p q) : hgo (m + 2) k a x p q = a * (x * hgo (m + 1) k a x p q + (k + m + 1) * hgo m k a x p q) := by
  have h0 (k p q) : hgo 0 k a x p q = q := by rw [hgo]; /-> ⊢ (if 0 = 0 then q else hgo (0 - 1) (k + 1) a x q (a * (x * q + ↑k * p))) = q -/ rfl
  have h1 (m k p q) : hgo (m + 1) k a x p q = hgo m (k + 1) a x q (a * (x * q + k * p)) := by rw [hgo]; /-> ⊢ (if m + 1 = 0 then q else hgo (m + 1 - 1) (k + 1) a x q (a * (x * q + ↑k * p))) = … -/ simp
  induction m generalizing k p q with
  --> ⊢ hgo (0 + 2) k a x p q = a * (x * hgo (0 + 1) k a x p q + (↑k + ↑0 + 1) * hgo 0 k a x p q)
  | zero => simp [h0, h1]
  --> ih : ∀ (k : ℕ) (p q : ℝ), hgo (m + 2) k a x p q = a * (x * hgo (m + 1) k a x p q + (↑k + ↑m + 1) * hgo m k a x p q)
  --> ⊢ hgo (m + 1 + 2) k a x p q = a * (x * hgo (m + 1 + 1) k a x p q + (↑k + ↑(m + 1) + 1) * hgo (m + 1) k a x p q)
  | succ m ih => rw [h1 (m + 2), ih, h1 (m + 1) k, h1 m k]; push_cast; /-> ⊢ a * (x * hgo (m + 1) (k + 1) a x q (a * (x * q + ↑k * p)) + (↑k + 1 + ↑m + 1) * hgo m (k + 1) a x q (a * (x * q + ↑k * p))) = a * (x * hgo (m + 1) (k + 1) a x q (a * (x * q + ↑k * p)) + (↑k + (↑m + 1) + 1) * hgo m (k + 1) a x q (a * (x * q + ↑k * p))) -/ ring
lemma hg_zero (a x) : hg 0 a x = exp (-(a * x ^ 2)) := by rw [hg, hpo, hgo]; /-> ⊢ (if 0 = 0 then 1 else hgo (0 - 1) (0 + 1) (-(2 * a)) x 1 (-(2 * a) * (x * 1 + ↑0 * 0))) * rexp (-(a * x ^ 2)) = rexp (-(a * x ^ 2)) -/ simp
lemma hg_succ (n a) : hg (n + 1) a = fun x => -(2 * a) * (x * hg n a x + n * hg (n - 1) a x) := by
  ext x; cases n with
  --> x : ℝ  ⊢ hg (0 + 1) a x = -(2 * a) * (x * hg 0 a x + ↑0 * hg (0 - 1) a x)
  | zero => rw [hg_zero, hg, hpo, hgo, hgo]; simp; /-> ⊢ 2 * a * x * rexp (-(a * x ^ 2)) = 2 * a * (x * rexp (-(a * x ^ 2))) -/ ring
  --> x : ℝ  ⊢ hg (n + 1 + 1) a x = -(2 * a) * (x * hg (n + 1) a x + ↑(n + 1) * hg (n + 1 - 1) a x)
  | succ n => simp only [hg, hpo, hgo_step, Nat.add_sub_cancel]; push_cast; /-> ⊢ -(2 * a) * (x * hgo (n + 1) 0 (-(2 * a)) x 0 1 + (0 + ↑n + 1) * hgo n 0 (-(2 * a)) x 0 1) * rexp (-(a * x ^ 2)) = -(2 * a) * (x * (hgo (n + 1) 0 (-(2 * a)) x 0 1 * rexp (-(a * x ^ 2))) + (↑n + 1) * (hgo n 0 (-(2 * a)) x 0 1 * rexp (-(a * x ^ 2)))) -/ ring
lemma hg_ind {p : ℕ → Prop} (z : p 0) (s : ∀ n, p n → p (n - 1) → p (n + 1)) : ∀ n, p n
  | 0 => z | n + 1 => s n (hg_ind z s n) (hg_ind z s (n - 1))
lemma hg_der (n a x) : HasDerivAt (hg n a) (hg (n + 1) a x) x := by
  induction n using hg_ind with
  --> ⊢ HasDerivAt (hg 0 a) (hg (0 + 1) a x) x
  | z => rw [hg_succ, funext (hg_zero a)]; /-> ⊢ HasDerivAt (fun x => rexp (-(a * x ^ 2))) ((fun x => -(2 * a) * (x * (fun x => rexp (-(a * x ^ 2))) x + ↑0 * (fun x => rexp (-(a * x ^ 2))) x)) x) x -/ exact ((hasDerivAt_pow 2 x).const_mul a).neg.exp.congr_deriv (by simp; /-> ⊢ rexp (-(a * x ^ 2)) * (a * (2 * x)) = 2 * a * (x * rexp (-(a * x ^ 2))) -/ ring)
  | s n h k =>
    --> h : HasDerivAt (hg n a) (hg (n + 1) a x) x;  k : HasDerivAt (hg (n - 1) a) (hg (n - 1 + 1) a x) x
    --> ⊢ HasDerivAt (hg (n + 1) a) (hg (n + 1 + 1) a x) x
    nth_rw 1 [hg_succ]; refine ((((hasDerivAt_id x).mul h).add (k.const_mul _)).const_mul _).congr_deriv ?_
    --> ⊢ -(2 * a) * (1 * hg n a x + id x * hg (n + 1) a x + ↑n * hg (n - 1 + 1) a x) = hg (n + 1 + 1) a x
    rw [hg_succ (n + 1)]; congr 1; /-> ⊢ … + ↑n * hg (n - 1 + 1) a x = x * hg (n + 1) a x + ↑(n + 1) * hg (n + 1 - 1) a x -/ cases n <;> simp <;> ring
lemma hg_smo (n a) : Smo (hg n a) := by
  induction n using hg_ind with
  --> ⊢ Smo (hg 0 a)
  | z => rw [funext (hg_zero a)]; unfold Smo; /-> ⊢ ContDiff ℝ ↑⊤ fun x => rexp (-(a * x ^ 2)) -/ fun_prop
  --> h : Smo (hg n a);  k : Smo (hg (n - 1) a)  ⊢ Smo (hg (n + 1) a)
  | s n h k => rw [hg_succ]; /-> ⊢ Smo fun x => -(2 * a) * (x * hg n a x + ↑n * hg (n - 1) a x) -/ exact contDiff_const.mul ((contDiff_id.mul h).add (contDiff_const.mul k))
lemma hg_bd (n m : ℕ) {a} (p : 0 < a) : Bd (fun x : ℝ => x ^ m * hg n a x) := by
  induction n using hg_ind generalizing m with
  | z =>
    --> ⊢ Bd fun x => x ^ m * hg 0 a x
    simp only [hg_zero]
    --> ⊢ Bd fun x => x ^ m * rexp (-(a * x ^ 2))
    induction m generalizing a with
    --> ⊢ Bd fun x => x ^ 0 * rexp (-(a * x ^ 2))
    | zero => simpa using Bd.exp (f := fun x : ℝ => a * x ^ 2) (by fun_prop) fun _ => by positivity
    | succ m ih =>
      --> ih : ∀ {a : ℝ}, 0 < a → Bd fun x => x ^ m * rexp (-(a * x ^ 2))
      --> ⊢ Bd fun x => x ^ (m + 1) * rexp (-(a * x ^ 2))
      refine ((ih (half_pos p)).mul (g := fun x => x * exp (-(a / 2 * x ^ 2))) ⟨by fun_prop, 1 + 2 / a, fun x => ?_⟩).congr fun x => ?_
      --> x : ℝ  ⊢ |(fun x => x * rexp (-(a / 2 * x ^ 2))) x| ≤ 1 + 2 / a
      · rw [abs_mul, abs_exp, exp_neg, mul_inv_le_iff₀ (exp_pos _)]
        --> ⊢ |x| ≤ (1 + 2 / a) * rexp (a / 2 * x ^ 2)
        refine le_trans ?_ (mul_le_mul_of_nonneg_left (add_one_le_exp _) (by positivity))
        --> ⊢ |x| ≤ (1 + 2 / a) * (a / 2 * x ^ 2 + 1)
        have : (1 + 2 / a) * (a / 2 * x ^ 2 + 1) = 1 + x ^ 2 + (2 / a + a / 2 * x ^ 2) := by field_simp; /-> ⊢ (a + 2) * (a * x ^ 2 + 2) = 2 * a * (1 + x ^ 2) + (2 ^ 2 + a ^ 2 * x ^ 2) -/ ring
        rw [this]; /-> ⊢ |x| ≤ 1 + x ^ 2 + (2 / a + a / 2 * x ^ 2) -/ exact le_add_of_le_of_nonneg (by nlinarith [sq_abs x, sq_nonneg (|x| - 1)]) (by positivity)
      --> x : ℝ
      --> ⊢ x ^ m * rexp (-(a / 2 * x ^ 2)) * (x * rexp (-(a / 2 * x ^ 2))) = x ^ (m + 1) * rexp (-(a * x ^ 2))
      · rw [mul_mul_mul_comm, ← exp_add, pow_succ x m]; congr 2; /-> ⊢ -(a / 2 * x ^ 2) + -(a / 2 * x ^ 2) = -(a * x ^ 2) -/ ring
  --> h : ∀ (m : ℕ), Bd fun x => x ^ m * hg n a x;  k : ∀ (m : ℕ), Bd fun x => x ^ m * hg (n - 1) a x
  --> ⊢ Bd fun x => x ^ m * hg (n + 1) a x
  | s n h k => exact ((Bd.const (-(2 * a))).mul ((h (m + 1)).add ((Bd.const n).mul (k m)))).congr fun x => by rw [hg_succ]; /-> x : ℝ  ⊢ -(2 * a) * (x ^ (m + 1) * hg n a x + ↑n * (x ^ m * hg (n - 1) a x)) = x ^ m * (fun x => -(2 * a) * (x * hg n a x + ↑n * hg (n - 1) a x)) x -/ ring
lemma hg_dc (n) {a} (p : 0 < a) (c : ℝ) : Dc (fun x => hg n a (x - c)) :=
  ((((hg_bd n 2 p).add ((Bd.const (2 * c)).mul (hg_bd n 1 p))).add ((Bd.const (1 + c ^ 2)).mul (hg_bd n 0 p))).comp (measurable_sub_const c)).congr
    fun x => by simp only [wt, div_inv_eq_mul]; /-> ⊢ (x - c) ^ 2 * hg n a (x - c) + 2 * c * ((x - c) ^ 1 * hg n a (x - c)) + (1 + c ^ 2) * ((x - c) ^ 0 * hg n a (x - c)) = hg n a (x - c) * (1 + x ^ 2) -/ ring
lemma hi_hg (n) {a} (p : 0 < a) (c : ℝ) : HI (fun x => hg n a (x - c)) (if n = 0 then √(π / a) else 0) := by
  refine ⟨(hg_dc n p c).int, ?_⟩
  --> ⊢ ∫ (x : ℝ), (fun x => hg n a (x - c)) x = if n = 0 then √(π / a) else 0
  cases n with
  --> ⊢ ∫ (x : ℝ), (fun x => hg 0 a (x - c)) x = if 0 = 0 then √(π / a) else 0
  | zero => rw [integral_sub_right_eq_self (hg 0 a)]; /-> ⊢ ∫ (x : ℝ), hg 0 a x ∂volume = if 0 = 0 then √(π / a) else 0 -/ simpa only [hg_zero, neg_mul, if_true] using integral_gaussian a
  --> ⊢ ∫ (x : ℝ), (fun x => hg (n + 1) a (x - c)) x = if n + 1 = 0 then √(π / a) else 0
  | succ n => exact integral_eq_zero_of_hasDerivAt_of_integrable (fun x => (hg_der n a _).comp_sub_const x c) (hg_dc _ p c).int (hg_dc n p c).int
lemma eco_0 (n a b t) : eco 0 n a b t = if t = 0 then 1 else 0 := by rw [eco]; /-> ⊢ (if 0 = 0 then if t = 0 then 1 else 0 else (if 0 ≤ n then 1 else -1) * eco (0 - 1) n a b t + if t = 0 then 0 else (if 0 ≤ n then a else b) * eco (0 - 1) n a b (t - 1)) = if t = 0 then 1 else 0 -/ rfl
lemma eco_s (k n a b t) : eco (k + 1) n a b t = (if k + 1 ≤ n then 1 else -1) * eco k n a b t + if t = 0 then 0 else (if k + 1 ≤ n then a else b) * eco k n a b (t - 1) := by rw [eco]; /-> ⊢ (if k + 1 = 0 then if t = 0 then 1 else 0 else (if k + 1 ≤ n then 1 else -1) * eco (k + 1 - 1) n a b t + if t = 0 then 0 else (if k + 1 ≤ n then a else b) * eco (k + 1 - 1) n a b (t - 1)) = … -/ rfl
lemma eco_z (k n a b t) (h : k < t) : eco k n a b t = 0 := by
  induction k generalizing t with
  --> h : 0 < t  ⊢ eco 0 n a b t = 0
  | zero => simp [eco_0, h.ne']
  --> ih : ∀ (t : ℕ), k < t → eco k n a b t = 0;  h : k + 1 < t  ⊢ eco (k + 1) n a b t = 0
  | succ k ih => rw [eco_s, ih t (by omega), ih (t - 1) (by omega)]; /-> ⊢ ((if k + 1 ≤ n then 1 else -1) * 0 + if t = 0 then 0 else (if k + 1 ≤ n then a else b) * 0) = 0 -/ simp
lemma eco_f (k n a b) : eco k n a b 0 = (-1) ^ (k - n) := by
  induction k with
  --> ⊢ eco 0 n a b 0 = (-1) ^ (0 - n)
  | zero => simp [eco_0]
  | succ k ih =>
    --> ih : eco k n a b 0 = (-1) ^ (k - n)  ⊢ eco (k + 1) n a b 0 = (-1) ^ (k + 1 - n)
    rw [eco_s, ih, if_pos rfl]; split_ifs
    --> h✝ : k + 1 ≤ n  ⊢ 1 * (-1) ^ (k - n) + 0 = (-1) ^ (k + 1 - n)
    · rw [show k + 1 - n = k - n by omega]; /-> ⊢ 1 * (-1) ^ (k - n) + 0 = (-1) ^ (k - n) -/ ring
    --> h✝ : ¬k + 1 ≤ n  ⊢ -1 * (-1) ^ (k - n) + 0 = (-1) ^ (k + 1 - n)
    · rw [show k + 1 - n = k - n + 1 by omega]; /-> ⊢ -1 * (-1) ^ (k - n) + 0 = (-1) ^ (k - n + 1) -/ ring
lemma hg_mul0 {a b : ℝ} (p : a + b ≠ 0) (n k u v) : hg (min k n) a u * hg (k - n) b v =
    ∑ t ∈ range (k + 1), eco k n (a / (a + b)) (b / (a + b)) t * (hg (k - t) (a * b / (a + b)) (u - v) * hg t (a + b) (a / (a + b) * u + b / (a + b) * v)) := by
  induction k generalizing u v with
  --> ⊢ hg (min 0 n) a u * hg (0 - n) b v = ∑ t ∈ range (0 + 1), eco 0 n (a / (a + b)) (b / (a + b)) t * (hg (0 - t) (a * b / (a + b)) (u - v) * …)
  | zero => simp [eco_0, hg_zero, ← exp_add]; field_simp; /-> ⊢ (-(a * u ^ 2) + -(b * v ^ 2)) * (a + b) = -(a * b * (u - v) ^ 2) + -(a * u + b * v) ^ 2 -/ ring
  | succ k ih =>
    --> ih : ∀ (u v : ℝ), hg (min k n) a u * hg (k - n) b v = ∑ t ∈ range (k + 1), eco k n (a / (a + b)) (b / (a + b)) t * (hg (k - t) (a * b / (a + b)) (u - v) * hg t (a + b) (a / (a + b) * u + b / (a + b) * v))
    --> ⊢ hg (min (k + 1) n) a u * hg (k + 1 - n) b v = ∑ t ∈ range (k + 1 + 1), eco (k + 1) n (a / (a + b)) (b / (a + b)) t * (hg (k + 1 - t) (a * b / (a + b)) (u - v) * …)
    generalize a / (a + b) = α, b / (a + b) = β, a * b / (a + b) = c at *
    --> α β c : ℝ
    --> ih : ∀ (u v : ℝ), hg (min k n) a u * hg (k - n) b v = ∑ t ∈ range (k + 1), eco k n α β t * (hg (k - t) c (u - v) * hg t (a + b) (α * u + β * v))
    --> ⊢ … = ∑ t ∈ range (k + 1 + 1), eco (k + 1) n α β t * (hg (k + 1 - t) c (u - v) * hg t (a + b) (α * u + β * v))
    generalize a + b = q at *
    --> q : ℝ;  p : q ≠ 0
    --> ih : ∀ (u v : ℝ), hg (min k n) a u * hg (k - n) b v = ∑ t ∈ range (k + 1), eco k n α β t * (hg (k - t) c (u - v) * hg t q (α * u + β * v))
    --> ⊢ … = ∑ t ∈ range (k + 1 + 1), eco (k + 1) n α β t * (hg (k + 1 - t) c (u - v) * hg t q (α * u + β * v))
    have D (n a) (x d : ℝ) : HasDerivAt (fun e : ℝ => hg n a (x + e * d)) (hg (n + 1) a x * d) 0 := by
      simpa using! (hg_der n a _).comp (0:ℝ) (((hasDerivAt_id (0:ℝ)).mul_const d).const_add x)
    have key (d e : ℝ) : hg (min k n + 1) a u * d * hg (k - n) b v + hg (min k n) a u * (hg (k - n + 1) b v * e) =
        ∑ t ∈ range (k + 2), ((d - e) * eco k n α β t + if t = 0 then 0 else (α * d + β * e) * eco k n α β (t - 1)) * (hg (k + 1 - t) c (u - v) * hg t q (α * u + β * v)) := by
      have := ((D (min k n) a u d).fun_mul (D (k - n) b v e)).unique ((HasDerivAt.fun_sum (u := range (k + 1)) fun t _ =>
        ((D (k - t) c (u - v) (d - e)).fun_mul (D t q (α * u + β * v) (α * d + β * e))).const_mul (eco k n α β t)).congr_of_eventuallyEq
        (Filter.Eventually.of_forall fun z => (ih _ _).trans (sc fun _ _ => by congr 3 <;> ring)))
      --> this : hg (min k n + 1) a u * d * hg (k - n) b (v + 0 * e) + hg (min k n) a (u + 0 * d) * (hg (k - n + 1) b v * e) = ∑ i ∈ range (k + 1), eco k n α β i * (hg (k - i + 1) c (u - v) * (d - e) * hg i q (α * u + β * v + 0 * (α * d + β * e)) + hg (k - i) c (u - v + 0 * (d - e)) * (hg (i + 1) q (α * u + β * v) * (α * d + β * e)))
      simp only [zero_mul, add_zero] at this
      --> this : hg (min k n + 1) a u * d * hg (k - n) b v + hg (min k n) a u * (hg (k - n + 1) b v * e) = ∑ x ∈ range (k + 1), eco k n α β x * (hg (k - x + 1) c (u - v) * (d - e) * hg x q (α * u + β * v) + hg (k - x) c (u - v) * (hg (x + 1) q (α * u + β * v) * (α * d + β * e)))
      rw [this]; simp only [add_mul ((d - e) * _), sum_add_distrib]
      --> ⊢ ∑ x ∈ range (k + 1), eco k n α β x * (hg (k - x + 1) c (u - v) * (d - e) * hg x q (α * u + β * v) + hg (k - x) c (u - v) * (hg (x + 1) q (α * u + β * v) * (α * d + β * e))) = ∑ x ∈ range (k + 2), (d - e) * eco k n α β x * (hg (k + 1 - x) c (u - v) * hg x q (α * u + β * v)) + ∑ x ∈ range (k + 2), (if x = 0 then 0 else (α * d + β * e) * eco k n α β (x - 1)) * (hg (k + 1 - x) c (u - v) * hg x q (α * u + β * v))
      rw [sum_range_succ _ (k + 1), sum_range_succ' _ (k + 1), eco_z k n α β (k + 1) (by omega)]
      --> ⊢ … = ∑ x ∈ range (k + 1), … + (d - e) * 0 * (hg (k + 1 - (k + 1)) c (u - v) * hg (k + 1) q (α * u + β * v)) + (∑ k_1 ∈ range (k + 1), (if k_1 + 1 = 0 then 0 else (α * d + β * e) * eco k n α β (k_1 + 1 - 1)) * (hg (k + 1 - (k_1 + 1)) c (u - v) * hg (k_1 + 1) q (α * u + β * v)) + (if 0 = 0 then 0 else (α * d + β * e) * eco k n α β (0 - 1)) * (hg (k + 1 - 0) c (u - v) * hg 0 q (α * u + β * v)))
      simp only [mul_zero, zero_mul, add_zero, if_true, ← sum_add_distrib]
      --> ⊢ … = ∑ x ∈ range (k + 1), (… + (if x + 1 = 0 then 0 else (α * d + β * e) * eco k n α β (x + 1 - 1)) * (hg (k + 1 - (x + 1)) c (u - v) * hg (x + 1) q (α * u + β * v)))
      exact sc fun t h => by rw [show k + 1 - t = k - t + 1 by omega]; simp; /-> t : ℕ;  h : t < k + 1  ⊢ eco k n α β t * (hg (k - t + 1) c (u - v) * (d - e) * hg t q (α * u + β * v) + hg (k - t) c (u - v) * (hg (t + 1) q (α * u + β * v) * (α * d + β * e))) = (d - e) * eco k n α β t * (hg (k - t + 1) c (u - v) * hg t q (α * u + β * v)) + (α * d + β * e) * eco k n α β t * (hg (k - t) c (u - v) * hg (t + 1) q (α * u + β * v)) -/ ring
    by_cases h : k + 1 ≤ n <;> simp only [eco_s, h, if_true, if_false]
    --> h : k + 1 ≤ n
    --> ⊢ … = ∑ x ∈ range (k + 1 + 1), (1 * eco k n α β x + if x = 0 then 0 else α * eco k n α β (x - 1)) * (hg (k + 1 - x) c (u - v) * hg x q (α * u + β * v))
    · rw [show min (k + 1) n = min k n + 1 by omega, show k + 1 - n = k - n by omega]; /-> ⊢ hg (min k n + 1) a u * hg (k - n) b v = … -/ simpa using key 1 0
    --> h : ¬k + 1 ≤ n
    --> ⊢ … = ∑ x ∈ range (k + 1 + 1), (-1 * eco k n α β x + if x = 0 then 0 else β * eco k n α β (x - 1)) * (hg (k + 1 - x) c (u - v) * hg x q (α * u + β * v))
    · rw [show min (k + 1) n = min k n by omega, show k + 1 - n = k - n + 1 by omega]; /-> ⊢ hg (min k n) a u * hg (k - n + 1) b v = … -/ simpa using key 0 1
lemma hg_mul {a b : ℝ} (p : a + b ≠ 0) (n m) (x y z : ℝ) : hg n a (z - x) * hg m b (z - y) =
    ∑ t ∈ range (n + m + 1), pE n a x m b y t * hg t (a + b) (z - (a * x + b * y) / (a + b)) := by
  have := hg_mul0 p n (n + m) (z - x) (z - y)
  --> this : hg (min (n + m) n) a (z - x) * hg (n + m - n) b (z - y) = ∑ t ∈ range (n + m + 1), eco (n + m) n (a / (a + b)) (b / (a + b)) t * (hg (n + m - t) (a * b / (a + b)) (z - x - (z - y)) * hg t (a + b) (a / (a + b) * (z - x) + b / (a + b) * (z - y)))
  rw [show min (n + m) n = n by omega, Nat.add_sub_cancel_left] at this
  --> this : hg n a (z - x) * hg m b (z - y) = …
  rw [this]; refine sc fun t _ => ?_; rw [pE, mul_assoc]; congr 3; ring; field_simp; /-> t : ℕ;  x✝ : t < n + m + 1  ⊢ a * (z - x) + b * (z - y) = (a + b) * z - (a * x + b * y) -/ ring
lemma hi_ov {a b : ℝ} (p : 0 < a + b) (n m) (x y : ℝ) : HI (fun z => hg n a (z - x) * hg m b (z - y)) (√(π / (a + b)) * ((-1) ^ m * hg (n + m) (a * b / (a + b)) (y - x))) :=
  (HI.sum _ fun t _ => (hi_hg t p _).cmul _).congr (fun z => (hg_mul p.ne' n m x y z).symm) (by simp [pE, eco_f]; /-> ⊢ (-1) ^ m * hg (n + m) (a * b / (a + b)) (y - x) * √(π / (a + b)) = √(π / (a + b)) * ((-1) ^ m * hg (n + m) (a * b / (a + b)) (y - x)) -/ ring)
lemma hi_ov0 {a b : ℝ} (p : 0 < a + b) (n) (x y : ℝ) : HI (fun z => hg n a (z - x) * hg 0 b (z - y)) (√(π / (a + b)) * hg n (a * b / (a + b)) (y - x)) := by
  simpa only [pow_zero, one_mul, add_zero] using hi_ov p n 0 x y
def f1 (d s k i : ℕ) (x : ℝ) : ℝ := fS s k i * hg (fN s k i + d) (fA s k i) (x - fC s k i)
lemma fA_ge (s k i) : 0.08 ≤ fA s k i := le_add_of_nonneg_right (abs_nonneg _)
lemma fA_pos (s k i) : 0 < fA s k i := by linarith [fA_ge s k i]
lemma pA_pos (s r k i j) : 0 < pA s r k i j := add_pos (fA_pos ..) (fA_pos ..)
lemma f1_dc (d s k i) : Dc (f1 d s k i) := (hg_dc _ (fA_pos ..) _).cmul _
lemma f1_mul (d s r k i j z) : f1 d s k i z * f1 d r k j z = ∑ t ∈ range (pL d s r k i j), pC d s r k i j t * hg t (pA s r k i j) (z - pP s r k i j) := by
  rw [f1, f1, mul_mul_mul_comm, hg_mul (pA_pos s r k i j).ne', mul_sum]; /-> ⊢ ∑ i_1 ∈ range (fN s k i + d + (fN r k j + d) + 1), fS s k i * fS r k j * (pE (fN s k i + d) (fA s k i) (fC s k i) (fN r k j + d) (fA r k j) (fC r k j) i_1 * hg i_1 (fA s k i + fA r k j) (z - (fA s k i * fC s k i + fA r k j * fC r k j) / (fA s k i + fA r k j))) = … -/ exact sc fun _ _ => (mul_assoc ..).symm
lemma hi_wI (d s r k i j) {a b : ℝ} (x y) (p : 0 < pA s r k i j + (a + b)) (q : a + b = 0 → b = 0) :
    HI (fun z => exp (-(a * (z - x) ^ 2)) * exp (-(b * (z - y) ^ 2)) * (f1 d s k i z * f1 d r k j z)) (wI d s r k i j a x b y) := by
  refine ((HI.sum (range (pL d s r k i j)) fun t _ => (hi_ov0 p t (pP s r k i j) (x + (y - x) * frc a b)).cmul (pC d s r k i j t)).cmul
    (exp (-(a * frc a b * (x - y) ^ 2)))).congr (fun z => ?_) ?_
  --> z : ℝ
  --> ⊢ rexp (-(a * frc a b * (x - y) ^ 2)) * ∑ i_1 ∈ range (pL d s r k i j), pC d s r k i j i_1 * (hg i_1 (pA s r k i j) (z - pP s r k i j) * hg 0 (a + b) (z - (x + (y - x) * frc a b))) = …
  · simp only [← mul_assoc (pC ..), ← sum_mul]; rw [← f1_mul, hg_zero, mul_comm (_ * _) (exp _), ← mul_assoc, ← exp_add, ← exp_add]; congr 2
    --> ⊢ -(a * frc a b * (x - y) ^ 2) + -((a + b) * (z - (x + (y - x) * frc a b)) ^ 2) = -(a * (z - x) ^ 2) + -(b * (z - y) ^ 2)
    unfold frc; split_ifs with h
    --> h : a + b = 0
    --> ⊢ -(a * 0 * (x - y) ^ 2) + -((a + b) * (z - (x + (y - x) * 0)) ^ 2) = -(a * (z - x) ^ 2) + -(b * (z - y) ^ 2)
    · obtain rfl := q h; simp at h; /-> p : 0 < pA s r k i j + (a + 0);  q : a + 0 = 0 → 0 = 0;  h : a = 0  ⊢ -(a * 0 * (x - y) ^ 2) + -((a + 0) * (z - (x + (y - x) * 0)) ^ 2) = -(a * (z - x) ^ 2) + -(0 * (z - y) ^ 2) -/ simp [h]
    --> h : ¬a + b = 0
    --> ⊢ -(a * (b / (a + b)) * (x - y) ^ 2) + -((a + b) * (z - (x + (y - x) * (b / (a + b)))) ^ 2) = …
    · field_simp; /-> ⊢ -(a * b * (x - y) ^ 2) + -((a + b) * z - ((a + b) * x + b * (y - x))) ^ 2 = (a + b) * (-(a * (z - x) ^ 2) + -(b * (z - y) ^ 2)) -/ ring
  --> ⊢ rexp (-(a * frc a b * (x - y) ^ 2)) * ∑ i_1 ∈ range (pL d s r k i j), pC d s r k i j i_1 * (√(π / (pA s r k i j + (a + b))) * hg i_1 (pA s r k i j * (a + b) / (pA s r k i j + (a + b))) (x + (y - x) * frc a b - pP s r k i j)) = wI d s r k i j a x b y
  · simp only [wI, hg, exp_add, mul_sum]; exact sc fun _ _ => by ac_rfl
def Gd (d : Fin 3 → ℕ) (s a : ℕ) (x : Space) : ℝ := ∏ k : Fin 3, f1 (d k) s k (ix s k a) (x k)
lemma Gd_pd (s a l) : pd l (Gd (fun _ => 0) s a) = Gd (fun k => if l = k then 1 else 0) s a := by
  have D (k i x) : deriv (fun t => f1 0 s k i (x + t)) 0 = f1 1 s k i x := by
    rw [deriv_comp_const_add, add_zero]; /-> ⊢ deriv (f1 0 s k i) x = f1 1 s k i x -/ exact (((hg_der _ _ _).comp_sub_const x _).const_mul _).deriv
  ext x; /-> x : Space  ⊢ pd l (Gd (fun x => 0) s a) x = Gd (fun k => if l = k then 1 else 0) s a x -/ fin_cases l <;> simp [pd, Gd, Fin.prod_univ_three, ek, D]
def GB (s a : ℕ) : H1 := ⟨Gd (fun _ => 0) s a, contDiff_prod fun k _ => contDiff_const.mul ((hg_smo ..).comp (by fun_prop)),
  dc_prod fun _ => f1_dc .., fun l => by rw [Gd_pd]; /-> ⊢ Dc (Gd (fun k => if l = k then 1 else 0) s a) -/ exact dc_prod fun _ => f1_dc ..⟩
def GD (s a : ℕ) : Dec Space := vl (GB s a)
def W3 (d : Fin 3 → ℕ) (s r i j : ℕ) (a : ℝ) (x : ℕ → ℝ) (b : ℝ) (y : ℕ → ℝ) : ℝ :=
  wI (d 0) s r 0 (ix s 0 i) (ix r 0 j) a (x 0) b (y 0) * wI (d 1) s r 1 (ix s 1 i) (ix r 1 j) a (x 1) b (y 1) * wI (d 2) s r 2 (ix s 2 i) (ix r 2 j) a (x 2) b (y 2)
lemma hi_Gd (d s r i j) {a b : ℝ} (x y) (p : ∀ k < 3, 0 < pA s r k (ix s k i) (ix r k j) + (a + b)) (q : a + b = 0 → b = 0) :
    HI (fun z => gau a (pt x) z * gau b (pt y) z * (Gd d s i z * Gd d r j z)) (W3 d s r i j a x b y) :=
  (hi_prod fun k => hi_wI (d k) s r k _ _ (x k) (y k) (p k k.2) q).congr (fun z => by simp only [prod_mul_distrib, gau_prod, Gd, pt_ap]) (Fin.prod_univ_three _)
def Ok (a b : ℝ) : Prop := -0.16 < a + b ∧ (a + b = 0 → b = 0)
lemma Ok.nn {a b} (h : 0 ≤ a) (k : 0 ≤ b) : Ok a b := ⟨by linarith, fun _ => by linarith⟩
lemma Ok.pos {a b} (h : 0 < a + b) : Ok a b := ⟨by linarith, fun _ => by linarith⟩
lemma Ok.p {a b} (h : Ok a b) (s r k i j) : 0 < pA s r k i j + (a + b) := by unfold pA; /-> ⊢ 0 < fA s k i + fA r k j + (a + b) -/ linarith [h.1, fA_ge s k i, fA_ge r k j]
lemma hi_W {a b} (h : Ok a b) (s r i j x y) : HI (fun z => gau a (pt x) z * gau b (pt y) z * ((GB s i).1 z * (GB r j).1 z)) (W3 (fun _ => 0) s r i j a x b y) :=
  by simp only [GB]; /-> ⊢ HI (fun z => gau a (pt x) z * gau b (pt y) z * (Gd (fun x => 0) s i z * Gd (fun x => 0) r j z)) (W3 (fun x => 0) s r i j a x b y) -/ exact hi_Gd (fun _ => 0) s r i j x y (fun k _ => h.p s r k _ _) h.2
lemma hi_W1 {a} (h : 0 ≤ a) (s r i j x) : HI (fun z => gau a (pt x) z * ((GB s i).1 z * (GB r j).1 z)) (W3 (fun _ => 0) s r i j a x 0 fun _ => 0) :=
  (hi_W (Ok.nn h le_rfl) s r i j x _).congr fun z => by rw [gau_zero, mul_one]
lemma hi_D {a b} (h : Ok a b) (s i j x y l) : HI (fun z => gau a (pt x) z * gau b (pt y) z * (pd l (GB s i).1 z * pd l (GB s j).1 z)) (W3 (fun k => if l = k then 1 else 0) s s i j a x b y) := by
  simp only [GB, Gd_pd]; /-> ⊢ HI (fun z => gau a (pt x) z * gau b (pt y) z * (Gd (fun k => if l = k then 1 else 0) s i z * Gd (fun k => if l = k then 1 else 0) s j z)) … -/ exact hi_Gd _ s s i j x y (fun _ _ => h.p ..) h.2
lemma wI_sy {a b} (h : Ok a b) (d s k x y i j) : sy (fun i j => wI d s s k i j a x b y) i j = wI d s s k i j a x b y :=
  tri_sym (fun i j => wI d s s k i j a x b y) (fun i j => (hi_wI d s s k i j x y (h.p ..) h.2).eq (hi_wI d s s k j i x y (h.p ..) h.2) fun _ => by ring) i j
lemma ovl_eq (s a b) : ovl s a b = ip (GD s a) (GD s b) :=
  (hi_W1 le_rfl s s a b fun _ => 0).eq (hi_ip ..) fun _ => by rw [gau_zero, one_mul]; /-> ⊢ ↑(GB s a) x✝ * ↑(GB s b) x✝ = ↑(GD s a) x✝ * ↑(GD s b) x✝ -/ rfl
lemma kin_eq (s a b) : kin s a b = Kn (GB s a) (GB s b) := by
  have h (l) := (hi_D (Ok.nn le_rfl le_rfl) s a b (fun _ => 0) (fun _ => 0) l).eq (hi_ip (dr l (GB s a)) (dr l (GB s b))) fun _ => by simp only [gau_zero, one_mul, dr_ap]
  --> h : ∀ (l : Fin 3), (W3 (fun k => if l = k then 1 else 0) s s a b 0 (fun x => 0) 0 fun x => 0) = (ip ((dr l) (GB s a))) ((dr l) (GB s b))
  simp only [Kn_eq, ← h, kin, sum3, Fin.sum_univ_three]; rfl
def H2 (a : ℝ) (f g : ℝ → ℝ) (v : ℝ) : Prop := HI (fun z : ℝ × ℝ => exp (-(a * (z.1 - z.2) ^ 2)) * (f z.1 * g z.2)) v
lemma H2.of {a v} {f g F : ℝ → ℝ} (p : 0 ≤ a) (hf : Dc f) (k : Dc g) (h1 : ∀ y, HI (fun x => f x * hg 0 a (x - y)) (F y)) (h2 : HI (fun y => F y * g y) v) : H2 a f g v := by
  have i := (Bd.exp (f := fun z : ℝ × ℝ => a * (z.1 - z.2) ^ 2) (by fun_prop) fun _ => by positivity).imul (hf.tens k).int
  --> i : Integrable (fun x => rexp (-(a * (x.1 - x.2) ^ 2)) * (f x.1 * g x.2)) volume
  refine ⟨i, (integral_prod_symm _ i).trans (h2.congr fun y => Eq.symm ?_).2⟩
  --> y : ℝ  ⊢ ∫ (x : ℝ), rexp (-(a * ((x, y).1 - (x, y).2) ^ 2)) * (f (x, y).1 * g (x, y).2) = F y * g y
  exact (((h1 y).cmul (g y)).congr (fun x => by rw [hg_zero]; dsimp only; ring) (mul_comm _ _)).2
lemma H2.comm {a v w f g} (h : H2 a f g v) (k : H2 a g f w) : v = w := by
  rw [← h.2, ← k.2]; refine Eq.trans ?_ (integral_prod_swap _); congr 1; ext z; simp only [Prod.swap]; rw [sub_sq_comm]; /-> z : ℝ × ℝ  ⊢ rexp (-(a * (z.2 - z.1) ^ 2)) * (f z.1 * g z.2) = rexp (-(a * (z.2 - z.1) ^ 2)) * (g z.2 * f z.1) -/ ring
lemma h2_gg {p q a : ℝ} (hp : 0 < p) (hq : 0 < q) (ha : 0 ≤ a) (n m x y) : H2 a (fun z => hg n p (z - x)) (fun z => hg m q (z - y)) (ggI n p x m q y a) := by
  refine H2.of ha (hg_dc n hp x) (hg_dc m hq y) (hi_ov0 (by positivity) n x) (((hi_ov (a := p * a / (p + a)) (b := q) (by positivity) n m x y).cmul √(π / (p + a))).congr (fun _ => by ring) ?_)
  --> ⊢ √(π / (p + a)) * (√(π / (p * a / (p + a) + q)) * ((-1) ^ m * hg (n + m) (p * a / (p + a) * q / (p * a / (p + a) + q)) (y - x))) = ggI n p x m q y a
  rw [ggI, ← mul_assoc, ← sqrt_mul (by positivity)]; congr 1
  --> ⊢ √(π / (p + a) * (π / (p * a / (p + a) + q))) = π / √(p * q + a * (p + q))
  · rw [show π / (p + a) * (π / (p * a / (p + a) + q)) = π ^ 2 / (p * q + a * (p + q)) by field_simp; ring, sqrt_div (by positivity), sqrt_sq pi_pos.le]
  --> ⊢ (-1) ^ m * … = (-1) ^ m * hg (n + m) (p * q * a / (p * q + a * (p + q))) (y - x)
  · congr 2; field_simp; /-> ⊢ a * (p * q + a * (p + q)) = a * (p * a + (p + a) * q) -/ ring
lemma h2_eI {a} (h : 0 ≤ a) (s k i j m n) : H2 a (fun z => f1 0 s k i z * f1 0 s k j z) (fun z => f1 0 s k m z * f1 0 s k n z) (eI s k i j m n a) := by
  refine (HI.sum (range (pL 0 s s k m n)) fun u _ => HI.sum (range (pL 0 s s k i j)) fun t _ => HI.cmul (h2_gg (pA_pos s s k i j) (pA_pos s s k m n) h t u (pP s s k i j) (pP s s k m n))
    (pC 0 s s k i j t * pC 0 s s k m n u)).congr (fun z => ?_) ?_
  --> z : ℝ × ℝ
  --> ⊢ ∑ i_1 ∈ range (pL 0 s s k m n), ∑ i_2 ∈ range (pL 0 s s k i j), pC 0 s s k i j i_2 * pC 0 s s k m n i_1 * (rexp (-(a * (z.1 - z.2) ^ 2)) * ((fun z => hg i_2 (pA s s k i j) (z - pP s s k i j)) z.1 * (fun z => hg i_1 (pA s s k m n) (z - pP s s k m n)) z.2)) = rexp (-(a * (z.1 - z.2) ^ 2)) * (… z.1 * … z.2)
  · simp only [f1_mul]; rw [sum_mul_sum, sum_comm]; simp only [mul_sum]; exact sc fun _ _ => sc fun _ _ => by ac_rfl
  --> ⊢ ∑ i_1 ∈ range (pL 0 s s k m n), ∑ i_2 ∈ range (pL 0 s s k i j), pC 0 s s k i j i_2 * pC 0 s s k m n i_1 * ggI i_2 (pA s s k i j) (pP s s k i j) i_1 (pA s s k m n) (pP s s k m n) a = eI s k i j m n a
  · simp only [eI, ggI, hg, mul_sum]; exact sc fun _ _ => sc fun _ _ => by ac_rfl
lemma J2_prod {a} (p : 0 ≤ a) (F G : Dec Space) {f g : Fin 3 → ℝ → ℝ} {v : Fin 3 → ℝ} (h : ∀ k, H2 a (f k) (g k) (v k))
    (hF : ∀ x, F.1 x = ∏ k, f k (x k)) (hG : ∀ x, G.1 x = ∏ k, g k (x k)) : J2 (kgau p) F G = v 0 * v 1 * v 2 := by
  rw [← Fin.prod_univ_three, ← (hi_J2 ..).2, ← prod_congr rfl fun k _ => (h k).2, ← int_prod2]; /-> ⊢ ∫ (x : Space × Space), (fun z => gau a z.2 z.1 * (↑F z.1 * ↑G z.2)) x = ∫ (z : Space × Space), ∏ k, rexp (-(a * ((z.1.ofLp k, z.2.ofLp k).1 - (z.1.ofLp k, z.2.ofLp k).2) ^ 2)) * (f k (z.1.ofLp k, z.2.ofLp k).1 * g k (z.1.ofLp k, z.2.ofLp k).2) -/ simp only [prod_mul_distrib, hF, hG, gau_prod]
lemma J2_sum (n c) {t : ℕ → ℝ} (h : ∀ i, 0 ≤ t i) (F G) : J2 (kgs n c h) F G = ∑ i ∈ range n, c i * J2 (kgau (h i)) F G :=
  (hi_J2 ..).eq (HI.sum _ fun i _ => (hi_J2 ..).cmul _) fun z => by simp only [gsum, gau, sum_mul, mul_assoc]
lemma mulD_comm (f g : Dec Space) : mulD f g = mulD g f := Subtype.ext (funext fun _ => mul_comm _ _)
lemma J2_eI (n c) {t : ℕ → ℝ} (h : ∀ i, 0 ≤ t i) (s a b a' b') : J2 (kgs n c h) (mulD (GD s a) (GD s b)) (mulD (GD s a') (GD s b')) =
    ∑ u ∈ range n, c u * (let X k := eI s k (ix s k a) (ix s k b) (ix s k a') (ix s k b') (t u); X 0 * X 1 * X 2) := by
  rw [J2_sum n c h]; refine sc fun u _ => ?_
  --> u : ℕ;  x✝ : u < n
  --> ⊢ c u * ((J2 ⋯) ((mulD (GD s a)) (GD s b))) ((mulD (GD s a')) (GD s b')) = c u * let X := fun k => eI s k (ix s k a) (ix s k b) (ix s k a') (ix s k b') (t u); X 0 * X 1 * X 2
  rw [J2_prod (h u) _ _ (fun k => h2_eI (h u) s k (ix s k a) (ix s k b) (ix s k a') (ix s k b')) (fun _ => by rw [prod_mul_distrib]; rfl) fun _ => by rw [prod_mul_distrib]; rfl]; /-> ⊢ c u * (eI s (↑0) (ix s (↑0) a) (ix s (↑0) b) (ix s (↑0) a') (ix s (↑0) b') (t u) * eI s (↑1) (ix s (↑1) a) (ix s (↑1) b) (ix s (↑1) a') (ix s (↑1) b') (t u) * eI s (↑2) (ix s (↑2) a) (ix s (↑2) b) (ix s (↑2) a') (ix s (↑2) b') (t u)) = … -/ rfl
lemma eI_sy {a} (h : 0 ≤ a) (s k i j m n) : sy (fun i j => eI s k (ti i) (tj i) (ti j) (tj j) a) (tri i j) (tri m n) = eI s k i j m n a := by
  refine (tri_sym (fun i j => eI s k (ti i) (tj i) (ti j) (tj j) a) (fun _ _ => (h2_eI h ..).comm (h2_eI h ..)) _ _).trans (HI.eq (h2_eI h ..) (h2_eI h ..) fun z => ?_)
  --> z : ℝ × ℝ
  --> ⊢ rexp (-(a * (z.1 - z.2) ^ 2)) * ((fun z => f1 0 s k (ti (tri i j)) z * f1 0 s k (tj (tri i j)) z) z.1 * (fun z => f1 0 s k (ti (tri m n)) z * f1 0 s k (tj (tri m n)) z) z.2) = rexp (-(a * (z.1 - z.2) ^ 2)) * ((fun z => f1 0 s k i z * f1 0 s k j z) z.1 * (fun z => f1 0 s k m z * f1 0 s k n z) z.2)
  have e (z) := tri_sym (fun i j => f1 0 s k i z * f1 0 s k j z) fun _ _ => mul_comm _ _
  --> e : ∀ (z : ℝ) (i j : ℕ), f1 0 s k (ti (tri i j)) z * f1 0 s k (tj (tri i j)) z = f1 0 s k i z * f1 0 s k j z
  simp only [e]
def pairD (s m : ℕ) : Dec Space := mulD (GD s (ti m)) (GD s (tj m))
def half (N : ℕ → ℕ) (J : ℕ → ℕ → ℕ) (C : ℕ → ℕ → ℝ) (F : ℕ → ℝ) (p q : ℕ) : ℝ :=
  ∑ j ∈ range (N p), C p j * ∑ l ∈ range (N q), C q l * F (tri (J p j) (J q l))
def orbs (s : ℕ) (N : ℕ → ℕ) (J : ℕ → ℕ → ℕ) (C : ℕ → ℕ → ℝ) (p : ℕ) : H1 := lc (N p) (C p) fun j => GB s (J p j)
lemma half_eq (s N J C) {F} (L : Dec Space →ₗ[ℝ] ℝ) (h : ∀ m, F m = L (pairD s m)) (p q) : half N J C F p q = L (mulD (vl (orbs s N J C p)) (vl (orbs s N J C q))) := by
  show _ = mulD.compr₂ L _ _
  --> ⊢ half N J C F p q = ((mulD.compr₂ L) (vl (orbs s N J C p))) (vl (orbs s N J C q))
  rw [orbs, orbs, lc_map vl, lc_map vl, bq_lin, bq_row]
  --> ⊢ half N J C F p q = ∑ i ∈ range (N p), C p i * ∑ j ∈ range (N q), C q j * ((mulD.compr₂ L) (vl (GB s (J p i)))) (vl (GB s (J q j)))
  simp only [half, h, pairD, tri_sym (fun a b => mulD (GD s a) (GD s b)) fun _ _ => mulD_comm ..]; /-> ⊢ ∑ x ∈ range (N p), C p x * ∑ x_1 ∈ range (N q), C q x_1 * L ((mulD (GD s (J p x))) (GD s (J q x_1))) = … -/ rfl
def ePr (s n : ℕ) (c t : ℕ → ℝ) : ℕ → ℕ → ℝ := sy fun m m' => ∑ u ∈ range n, c u * (let X k := sy (fun i j => eI s k (ti i) (tj i) (ti j) (tj j) (t u)) (tri (ix s k (ti m)) (ix s k (tj m))) (tri (ix s k (ti m')) (ix s k (tj m'))); X 0 * X 1 * X 2)
lemma eri_eq (s N J C n c) {t : ℕ → ℝ} (h : ∀ i, 0 ≤ t i) (p q r u) : half N J C (fun m => half N J C (ePr s n c t m) (ti (tri r u)) (tj (tri r u))) p q =
    J2 (kgs n c h) (mulD (vl (orbs s N J C p)) (vl (orbs s N J C q))) (mulD (vl (orbs s N J C r)) (vl (orbs s N J C u))) := by
  refine half_eq s N J C ((J2 (kgs n c h)).flip _) (fun m => ?_) p q
  --> m : ℕ  ⊢ … = ((J2 ⋯).flip …) (pairD s m)
  rw [half_eq s N J C (J2 (kgs n c h) (pairD s m)), tri_sym (fun a b => mulD (vl (orbs s N J C a)) (vl (orbs s N J C b))) fun _ _ => mulD_comm ..]; /-> ⊢ ((J2 ⋯) (pairD s m)) … = ((J2 ⋯).flip ((mulD (vl (orbs s N J C r))) (vl (orbs s N J C u)))) (pairD s m) -/ rfl
  --> ⊢ ∀ (m_1 : ℕ), ePr s n c t m m_1 = ((J2 ⋯) (pairD s m)) (pairD s m_1)
  exact sy_of (fun m m' => J2 (kgs n c h) (pairD s m) (pairD s m')) (fun _ _ _ => by simp only [pairD, J2_eI n c h, eI_sy (h _)]) (fun _ _ => J2_comm _ (fun _ _ => by rw [norm_sub_rev]) _ _) m
lemma ipw_tens {w : Space × Space → ℝ} (h : Kato w) (a b c d : Dec Space) : ipw h (tens a b) (tens c d) = J2 h (mulD a c) (mulD b d) :=
  (hi_ipw ..).eq (hi_J2 ..) fun z => congrArg _ (mul_mul_mul_comm ..)
lemma prim_der (n) {c} (p : 0 < c) (x) : HasDerivAt (prim n c) (hg n c x) x := by
  cases n with
  --> ⊢ HasDerivAt (prim (n + 1) c) (hg (n + 1) c x) x
  | succ n => exact hg_der n c x
  | zero =>
    --> ⊢ HasDerivAt (prim 0 c) (hg 0 c x) x
    have := ((Continuous.integral_hasStrictDerivAt (f := fun t : ℝ => exp (-t ^ 2)) (by fun_prop) 0 _).hasDerivAt.comp x ((hasDerivAt_id' x).const_mul √c))
    --> this : HasDerivAt ((fun u => ∫ (x : ℝ) in 0..u, rexp (-x ^ 2)) ∘ fun y => √c * y) (rexp (-(√c * x) ^ 2) * (√c * 1)) x
    refine ((this.const_mul (2 / √π)).const_mul (√π / (2 * √c))).congr_deriv ?_
    --> ⊢ √π / (2 * √c) * (2 / √π * (rexp (-(√c * x) ^ 2) * (√c * 1))) = hg 0 c x
    rw [hg_zero, mul_pow, sq_sqrt p.le]; /-> ⊢ √π / (2 * √c) * (2 / √π * (rexp (-(c * x ^ 2)) * (√c * 1))) = rexp (-(c * x ^ 2)) -/ field_simp
lemma prim2_der {c} (p : 0 < c) (x) : HasDerivAt (prim2 c) (prim 0 c x) x :=
  (((hasDerivAt_id' x).mul (prim_der 0 p x)).add ((hg_der 0 c x).div_const _)).congr_deriv (by rw [hg_succ]; simp; field_simp; /-> ⊢ prim 0 c x + x * hg 0 c x + -(x * hg 0 c x) = prim 0 c x -/ ring)
lemma hi_gb (n) {c l h} (p : 0 < c) (k : l ≤ h) (y) : HI (fun x => hg n c (x - y) * ind l h x) (prim n c (h - y) - prim n c (l - y)) :=
  hi_ind k (fun x => (prim_der n p _).comp_sub_const x y) ((hg_smo n c).continuous.comp (by fun_prop))
lemma h2_gb {a l h} (p : 0 < a) (q : l ≤ h) (s k i) : H2 a (f1 0 s k i) (ind l h)
    (let X z := fS s k i * √(π / (fA s k i + a)) * prim (fN s k i) (fA s k i * a / (fA s k i + a)) (z - fC s k i); X h - X l) := by
  have := fA_pos s k i
  --> this : 0 < fA s k i
  exact H2.of p.le (f1_dc ..) (ind_dc ..) (fun y => ((hi_ov0 (add_pos this p) (fN s k i) (fC s k i) y).cmul (fS s k i)).congr (fun _ => (mul_assoc ..).symm) rfl)
    (((hi_gb (fN s k i) (c := fA s k i * a / (fA s k i + a)) (by positivity) q (fC s k i)).cmul (fS s k i * √(π / (fA s k i + a)))).congr (fun _ => by ring) (mul_sub ..))
lemma h2_bb {a l h l' h'} (p : 0 < a) (q : l ≤ h) (r : l' ≤ h') : H2 a (ind l h) (ind l' h') (prim2 a (h - l') - prim2 a (h - h') - (prim2 a (l - l') - prim2 a (l - h'))) := by
  have e (z : ℝ) := hi_ind r (fun y => (prim2_der p _).comp_const_sub z y) ((continuous_iff_continuousAt.2 fun x => (prim_der 0 p x).continuousAt).comp (continuous_sub_left z)).neg
  --> e : ∀ (z : ℝ), HI (fun x => -prim 0 a (z - x) * ind l' h' x) (prim2 a (z - h') - prim2 a (z - l'))
  exact H2.of p.le (ind_dc ..) (ind_dc ..) (fun y => (hi_gb 0 p q y).congr (fun _ => mul_comm _ _) rfl) (((e l).sub (e h)).congr (fun _ => by ring) (by ring))
lemma hi_bb (l h l' h') : HI (fun x => ind l h x * ind l' h' x) (max (min h h' - max l l') 0) := by
  refine HI.congr (f := fun x => 1 * ind (max l l') (min h h') x) ⟨((ind_dc ..).cmul 1).int, ?_⟩ (fun x => by unfold ind; grind) rfl
  --> ⊢ ∫ (x : ℝ), (fun x => 1 * ind (max l l') (min h h') x) x = max (min h h' - max l l') 0
  rw [ind_mul, integral_indicator measurableSet_Ico]; /-> ⊢ ∫ (x : ℝ) in Set.Ico (max l l') (min h h'), 1 = max (min h h' - max l l') 0 -/ simp
lemma ip_prod (F G : Dec Space) {f g : Fin 3 → ℝ → ℝ} {v : Fin 3 → ℝ} (hF : ∀ x, F.1 x = ∏ k, f k (x k)) (hG : ∀ x, G.1 x = ∏ k, g k (x k))
    (h : ∀ k, HI (fun x => f k x * g k x) (v k)) : ip F G = v 0 * v 1 * v 2 :=
  ((hi_ip F G).eq (hi_prod h) fun x => by rw [hF, hG, prod_mul_distrib]).trans (Fin.prod_univ_three v)
end P
end

end

-- Part Rad
section
noncomputable section
open MeasureTheory Finset Real Numerics
namespace P
lemma ent_le {n I J : ℕ} (i : I < n) (j : J < n) {V m e : ℝ} (h : |V - m| ≤ e) (z : ℕ → ℝ) :
    bq n n (fun i j => (if I = i ∧ J = j then m else 0) - if i = j ∧ (I = i ∨ J = i) then e else 0) z z ≤ V * (z I * z J) := by
  rw [bq_sub]; simp only [ite_and, bq_diag]
  --> ⊢ bq n n (fun i j => if I = i then if J = j then m else 0 else 0) z z - ∑ i ∈ range n, (z i * if I = i ∨ J = i then e else 0) * z i ≤ V * (z I * z J)
  have a : bq n n (fun i j => if I = i then if J = j then m else 0 else 0) z z = z I * m * z J := by simp [bq, i, j]
  have e0 := (abs_nonneg _).trans h
  --> e0 : 0 ≤ e
  have b (k) (hk : k < n) := single_le_sum (f := fun i => z i * (if I = i ∨ J = i then e else 0) * z i) (fun i _ => by split_ifs <;> nlinarith [sq_nonneg (z i)]) (mem_range.2 hk)
  --> b : ∀ k < n, (z k * if I = k ∨ J = k then e else 0) * z k ≤ ∑ x ∈ range n, (z x * if I = x ∨ J = x then e else 0) * z x
  have b1 := b I i; have b2 := b J j; simp only [true_or, or_true, if_true] at b1 b2
  --> b1 : z I * e * z I ≤ ∑ x ∈ range n, (z x * if I = x ∨ J = x then e else 0) * z x
  --> b2 : z J * e * z J ≤ ∑ x ∈ range n, (z x * if I = x ∨ J = x then e else 0) * z x
  rw [abs_le] at h
  --> h : -e ≤ V - m ∧ V - m ≤ e
  linarith [mul_le_mul_of_nonneg_right h.1 (sq_nonneg (z I + z J)), mul_le_mul_of_nonneg_right h.2 (sq_nonneg (z I - z J))]
lemma sum_err {n} {c u v e : ℕ → ℝ} (h : ∀ t < n, |u t - v t| ≤ e t) : |∑ t ∈ range n, c t * u t - ∑ t ∈ range n, c t * v t| ≤ ∑ t ∈ range n, |c t| * e t := by
  rw [← sum_sub_distrib]; refine (abs_sum_le_sum_abs ..).trans (sum_le_sum fun t k => ?_)
  rw [← mul_sub, abs_mul]; exact mul_le_mul_of_nonneg_left (h t (mem_range.1 k)) (abs_nonneg _)
lemma mv_slope (m) {t a x b : ℝ} (p : 0 ≤ t) (q : 0 ≤ a) (r : a < x) (s : x ≤ b) : md m t a b ≤ (mv m t x - mv m t a) / (x - a) ∧ (mv m t x - mv m t a) / (x - a) ≤ md m t b a := by
  have D (y) : HasDerivAt (mv m t) (md m t y y) y := ((hasDerivAt_pow m y).fun_mul ((hasDerivAt_pow 4 y).const_mul t).fun_neg.exp).congr_deriv (by unfold md; norm_num; /-> y : ℝ  ⊢ ↑m * y ^ (m - 1) * rexp (-(t * y ^ 4)) + -(y ^ m * (rexp (-(t * y ^ 4)) * (t * (4 * y ^ 3)))) = ↑m * y ^ (m - 1) * rexp (-(t * y ^ 4)) - 4 * t * y ^ (m + 3) * rexp (-(t * y ^ 4)) -/ ring)
  obtain ⟨y, ⟨i, j⟩, e⟩ := exists_hasDerivAt_eq_slope _ _ r (fun y _ => (D y).continuousAt.continuousWithinAt) fun y _ => D y
  --> y : ℝ;  e : md m t y y = (mv m t x - mv m t a) / (x - a);  i : a < y;  j : y < x
  have := j.le.trans s; have := q.trans i.le; have := q.trans (r.le.trans s)
  --> this✝¹ : y ≤ b;  this✝ : 0 ≤ y;  this : 0 ≤ b
  rw [← e]; unfold md; /-> ⊢ ↑m * a ^ (m - 1) * rexp (-(t * b ^ 4)) - 4 * t * b ^ (m + 3) * rexp (-(t * a ^ 4)) ≤ ↑m * y ^ (m - 1) * rexp (-(t * y ^ 4)) - 4 * t * y ^ (m + 3) * rexp (-(t * y ^ 4)) ∧ ↑m * y ^ (m - 1) * rexp (-(t * y ^ 4)) - 4 * t * y ^ (m + 3) * rexp (-(t * y ^ 4)) ≤ ↑m * b ^ (m - 1) * rexp (-(t * a ^ 4)) - 4 * t * a ^ (m + 3) * rexp (-(t * b ^ 4)) -/ constructor <;> gcongr
lemma mv_tail {m s : ℕ} {t R x : ℝ} (h : (0 < t ∧ m ≤ s + 3) ∨ (t = 0 ∧ m ≤ s)) (p : 1 ≤ R) (q : R ≤ x) :
    |mv m t x / x ^ s - if t = 0 ∧ m = s then 1 else 0| ≤ (if t = 0 then 1 else 1 / t) / R := by
  have x1 := p.trans q; have x0 : 0 < x := by linarith
  --> x1 : 1 ≤ x
  have R0 : 0 < R := by linarith
  unfold mv; rcases h with ⟨a, b⟩ | ⟨rfl, b⟩
  --> a : 0 < t;  b : m ≤ s + 3
  --> ⊢ |x ^ m * rexp (-(t * x ^ 4)) / x ^ s - if t = 0 ∧ m = s then 1 else 0| ≤ (if t = 0 then 1 else 1 / t) / R
  · simp only [a.ne', false_and, if_false, sub_zero]; rw [abs_of_pos (by positivity), exp_neg]
    --> ⊢ x ^ m * (rexp (t * x ^ 4))⁻¹ / x ^ s ≤ 1 / t / R
    calc _ ≤ x ^ (s + 3) * (t * x ^ 4)⁻¹ / x ^ s := by gcongr; /-> ⊢ t * x ^ 4 ≤ rexp (t * x ^ 4) -/ linarith [add_one_le_exp (t * x ^ 4)]
      _ = 1 / t / x := by rw [pow_add]; /-> ⊢ x ^ s * x ^ 3 * (t * x ^ 4)⁻¹ / x ^ s = 1 / t / x -/ field_simp
      _ ≤ _ := by gcongr
  --> b : m ≤ s
  --> ⊢ |x ^ m * rexp (-(0 * x ^ 4)) / x ^ s - if 0 = 0 ∧ m = s then 1 else 0| ≤ (if 0 = 0 then 1 else 1 / 0) / R
  · rcases b.eq_or_lt with rfl | b
    --> b : m ≤ m
    --> ⊢ |x ^ m * rexp (-(0 * x ^ 4)) / x ^ m - if 0 = 0 ∧ m = m then 1 else 0| ≤ (if 0 = 0 then 1 else 1 / 0) / R
    · simp [x0.ne', R0.le]
    --> b : m < s
    simp only [b.ne, and_false, if_false, if_true, sub_zero, zero_mul, neg_zero, exp_zero, mul_one]
    --> ⊢ |x ^ m / x ^ s| ≤ 1 / R
    rw [abs_of_pos (by positivity), div_le_div_iff₀ (by positivity) R0, one_mul]
    --> ⊢ x ^ m * R ≤ x ^ s
    exact le_trans (by rw [pow_succ]; gcongr) (pow_le_pow_right₀ x1 (show m + 1 ≤ s from b))
variable [FF]
lemma rad {y c} (hy : y < 9) (hc : c < rCn y) (h49 : c < 49) {x : ℝ} (hx : 0 ≤ x) (z : ℕ → ℝ) :
    0 ≤ ∑ g ∈ range (rG y), x ^ rM y g * gsum (rN y g) (fun t => rC y c g t) (fun t => rT y c g t) (x ^ 2) * (z (rI y g) * z (rJ y g)) := by
  have st (l) (hl : l < gridN y c + 2) (V z : ℕ → ℝ) (h : ∀ g < rG y, |V g - rMid y c l g| ≤ rErr y c l g) : 0 ≤ ∑ g ∈ range (rG y), V g * (z (rI y g) * z (rJ y g)) := by
    have p := f_rad1 (y / 3) (by omega) (y % 3) (by omega) (c / 7) (by omega) (c % 7) (by omega)
    rw [Nat.div_add_mod, Nat.div_add_mod] at p
    --> p : ¬c < rCn y ∨ ∀ l < gridN y c + 2, psd (rD y) fun i j => ∑ g ∈ range (rG y), ((if rI y g = i ∧ rJ y g = j then rMid y c l g else 0) - if i = j ∧ (rI y g = i ∨ rJ y g = i) then rErr y c l g else 0)
    have p := psd_bq (p.resolve_left (not_not.2 hc) l hl) z
    --> p : 0 ≤ bq (rD y) (rD y) (fun i j => …) z z
    rw [bq_sum] at p
    --> p : 0 ≤ ∑ k ∈ range (rG y), bq (rD y) (rD y) (fun i j => (if rI y k = i ∧ rJ y k = j then rMid y c l k else 0) - if i = j ∧ (rI y k = i ∨ rJ y k = i) then rErr y c l k else 0) z z
    refine p.trans (sum_le_sum fun g hg => ?_)
    --> g : ℕ;  hg : g ∈ range (rG y)
    --> ⊢ bq (rD y) (rD y) (fun i j => (if rI y g = i ∧ rJ y g = j then rMid y c l g else 0) - if i = j ∧ (rI y g = i ∨ rJ y g = i) then rErr y c l g else 0) z z ≤ V g * (z (rI y g) * z (rJ y g))
    obtain ⟨i, j, -⟩ := (f_rad0 y hy c hc).2 g (mem_range.1 hg)
    --> i : rI y g < rD y;  j : rJ y g < rD y
    exact ent_le i j (h g (mem_range.1 hg)) z
  let Q (x) := ∑ g ∈ range (rG y), rVal y c g x * (z (rI y g) * z (rJ y g))
  refine le_of_le_of_eq (b := Q x) ?_ (sc fun g _ => by rw [gsum, mul_sum]; /-> g : ℕ;  x✝ : g < rG y  ⊢ rVal y c g x * (z (rI y g) * z (rJ y g)) = (∑ i ∈ range (rN y g), x ^ rM y g * (rC y c g i * rexp (-(rT y c g i * (x ^ 2) ^ 2)))) * (z (rI y g) * z (rJ y g)) -/ exact congrArg (· * _) (sc fun t _ => by rw [mv, ← pow_mul, mul_left_comm]))
  --> ⊢ 0 ≤ Q x
  rcases le_total (grid y c (gridN y c)) x with k | k
  --> k : grid y c (gridN y c) ≤ x
  · obtain ⟨r, h⟩ := f_rad0 y hy c hc; have : 0 < x := by linarith
    --> r : 1 ≤ grid y c (gridN y c)
    --> h : ∀ g < rG y, rI y g < rD y ∧ rJ y g < rD y ∧ ∀ t < rN y g, 0 < rT y c g t ∧ rM y g ≤ rSS y g + 3 ∨ rT y c g t = 0 ∧ rM y g ≤ rSS y g
    refine (st 1 (by omega) (fun g => rVal y c g x / x ^ rSS y g) (fun i => x ^ rS y i * z i) fun g hg => ?_).trans_eq (sc fun g _ => by rw [rSS, pow_add]; /-> g : ℕ;  x✝ : g < rG y  ⊢ rVal y c g x / (x ^ rS y (rI y g) * x ^ rS y (rJ y g)) * (x ^ rS y (rI y g) * z (rI y g) * (x ^ rS y (rJ y g) * z (rJ y g))) = rVal y c g x * (z (rI y g) * z (rJ y g)) -/ field_simp)
    --> g : ℕ;  hg : g < rG y  ⊢ |rVal y c g x / x ^ rSS y g - rMid y c 1 g| ≤ rErr y c 1 g
    simp only [rVal, sum_div, mul_div_assoc]; /-> ⊢ |∑ x_1 ∈ range (rN y g), rC y c g x_1 * (mv (rM y g) (rT y c g x_1) x / x ^ rSS y g) - rMid y c 1 g| ≤ rErr y c 1 g -/ exact sum_err fun t ht => mv_tail ((h g hg).2.2 t ht) r k
  --> k : x ≤ grid y c (gridN y c)
  suffices ∀ l ≤ gridN y c, ∀ x, 0 ≤ x → x ≤ grid y c l → 0 ≤ Q x from this _ le_rfl x hx k
  --> ⊢ ∀ l ≤ gridN y c, ∀ (x : ℝ), 0 ≤ x → x ≤ grid y c l → 0 ≤ Q x
  intro l; induction l with
  --> ⊢ 0 ≤ gridN y c → ∀ (x : ℝ), 0 ≤ x → x ≤ grid y c 0 → 0 ≤ Q x
  | zero => intro _ x a b; obtain rfl : 0 = x := le_antisymm a b; /-> a✝ : 0 ≤ gridN y c  ⊢ 0 ≤ Q 0 -/ exact st 0 (by omega) _ _ fun g _ => by simp [rMid, rErr]
  | succ l ih =>
    --> l : ℕ;  ih : l ≤ gridN y c → ∀ (x : ℝ), 0 ≤ x → x ≤ grid y c l → 0 ≤ Q x
    --> ⊢ l + 1 ≤ gridN y c → ∀ (x : ℝ), 0 ≤ x → x ≤ grid y c (l + 1) → 0 ≤ Q x
    intro hl x hx b; have ih := ih (by omega)
    --> hx✝ : 0 ≤ x✝;  k : x✝ ≤ grid y c (gridN y c);  hl : l + 1 ≤ gridN y c;  b : x ≤ grid y c (l + 1)
    --> ih : ∀ (x : ℝ), 0 ≤ x → x ≤ grid y c l → 0 ≤ Q x
    rcases le_or_gt x (grid y c l) with a | a; /-> a : x ≤ grid y c l -/ exact ih x hx a
    --> a : grid y c l < x
    have g0 : 0 ≤ grid y c l := by unfold grid; /-> ⊢ 0 ≤ if l = 0 then 0 else |grid_ (gridO y c + l)| -/ positivity
    obtain ⟨κ, k1, e⟩ : ∃ κ, 1 ≤ κ ∧ κ = (grid y c (l + 1) - grid y c l) / (x - grid y c l) := ⟨_, (one_le_div (by linarith)).2 (by linarith), rfl⟩
    have : 0 ≤ (1 - κ) * Q (grid y c l) + κ * Q x := by
      refine (st (l + 2) (by omega) (fun g => ∑ t ∈ range (rN y g), rC y c g t * ((1 - κ) * mv (rM y g) (rT y c g t) (grid y c l) + κ * mv (rM y g) (rT y c g t) x)) z fun g hg => ?_).trans_eq ?_
      --> g : ℕ;  hg : g < rG y
      --> ⊢ |∑ t ∈ range (rN y g), rC y c g t * ((1 - κ) * mv (rM y g) (rT y c g t) (grid y c l) + κ * mv (rM y g) (rT y c g t) x) - rMid y c (l + 2) g| ≤ rErr y c (l + 2) g
      · simp only [rMid, rErr, show l + 2 ≠ 0 by omega, show l + 2 ≠ 1 by omega, if_false, Nat.add_sub_cancel, show l + 2 - 1 = l + 1 by omega]
        refine sum_err fun t ht => ?_
        --> t : ℕ;  ht : t < rN y g
        --> ⊢ |… + κ * mv (rM y g) (rT y c g t) x - (mv (rM y g) (rT y c g t) (grid y c l) + (grid y c (l + 1) - grid y c l) * (md (rM y g) (rT y c g t) (grid y c (l + 1)) (grid y c l) + md (rM y g) (rT y c g t) (grid y c l) (grid y c (l + 1))) / 2)| ≤ (grid y c (l + 1) - grid y c l) * (md (rM y g) (rT y c g t) (grid y c (l + 1)) (grid y c l) - md (rM y g) (rT y c g t) (grid y c l) (grid y c (l + 1))) / 2
        have s := mv_slope (rM y g) (t := rT y c g t) ((((f_rad0 y hy c hc).2 g hg).2.2 t ht).elim (·.1.le) (·.1.ge)) g0 a b
        --> s : md (rM y g) (rT y c g t) (grid y c l) (grid y c (l + 1)) ≤ (mv (rM y g) (rT y c g t) x - mv (rM y g) (rT y c g t) (grid y c l)) / (x - grid y c l) ∧ (mv (rM y g) (rT y c g t) x - mv (rM y g) (rT y c g t) (grid y c l)) / (x - grid y c l) ≤ md (rM y g) (rT y c g t) (grid y c (l + 1)) (grid y c l)
        have w := sub_nonneg.2 (a.le.trans b)
        --> w : 0 ≤ grid y c (l + 1) - grid y c l
        rw [abs_le, e]; constructor; linear_combination mul_le_mul_of_nonneg_left s.1 w; /-> ⊢ (1 - (grid y c (l + 1) - grid y c l) / (x - grid y c l)) * … + (grid y c (l + 1) - grid y c l) / (x - grid y c l) * mv (rM y g) (rT y c g t) x - … ≤ … -/ linear_combination mul_le_mul_of_nonneg_left s.2 w
      --> ⊢ ∑ g ∈ range (rG y), (∑ t ∈ range (rN y g), rC y c g t * ((1 - κ) * mv (rM y g) (rT y c g t) (grid y c l) + κ * mv (rM y g) (rT y c g t) x)) * (z (rI y g) * z (rJ y g)) = (1 - κ) * Q (grid y c l) + κ * Q x
      · simp only [Q, rVal, mul_sum, sum_mul, ← sum_add_distrib]; exact sc fun _ _ => sc fun _ _ => by ring
    have := ih _ g0 le_rfl; /-> this : 0 ≤ Q (grid y c l) -/ nlinarith
omit [FF] in lemma gs1 (c t r) : gsum 1 c t r = c 0 * exp (-(t 0 * r ^ 2)) := by simp [gsum]
omit [FF] in lemma gs_neg (n t r) (c : ℕ → ℝ) : gsum n (fun i => -c i) t r = -gsum n c t r := by simp [gsum]
omit [FF] in lemma gs_mul (n t r) (c : ℕ → ℝ) (a : ℝ) : gsum n (fun i => a * c i) t r = a * gsum n c t r := by simp [gsum, mul_sum, mul_assoc]
def z4 (a b c d : ℝ) (i : ℕ) : ℝ := if i = 0 then a else if i = 1 then b else if i = 2 then c else d
macro "radsimp" h:ident : tactic => `(tactic| (
  simp only [rG, rM, rN, rC, rT, rI, rJ, ↓reduceIte, Nat.reduceEqDiff, one_ne_zero] at $h:ident
  simp only [↓sum_range_succ, ↓sum_range_zero, z4, ↓reduceIte, Nat.reduceEqDiff, one_ne_zero, gs1, gs_neg, gs_mul, zero_mul, neg_zero, exp_zero] at $h:ident))
omit [FF] in lemma ex_sq {r : ℝ} (h : 0 < r) : ∃ x, 0 < x ∧ r = x ^ 2 := ⟨√r, sqrt_pos.2 h, (sq_sqrt h.le).symm⟩
omit [FF] in lemma of_mul {a b c x : ℝ} (p : 0 < x) (h : 0 ≤ c) (e : c = x ^ 2 * (b - a)) : a ≤ b := sub_nonneg.1 (nonneg_of_mul_nonneg_right (e ▸ h) (by positivity))
lemma rad_k {r} (h : 0 < r) (u v : ℝ) : 2 * (v * u) - gsum nK kC kT r * (v * v) ≤ (1 / r + sigma - gsum nW wC wT r) * (u * u) := by
  obtain ⟨x, p, rfl⟩ := ex_sq h
  --> x : ℝ;  p : 0 < x;  h : 0 < x ^ 2
  --> ⊢ 2 * (v * u) - gsum nK kC kT (x ^ 2) * (v * v) ≤ (1 / x ^ 2 + sigma - gsum nW wC wT (x ^ 2)) * (u * u)
  have H := rad (y := 0) (c := 0) (by omega) one_pos (by omega) p.le (z4 u (-x * v) 0 0)
  --> H : 0 ≤ ∑ g ∈ range (rG 0), x ^ rM 0 g * gsum (rN 0 g) (fun t => rC 0 0 g t) (fun t => rT 0 0 g t) (x ^ 2) * (z4 u (-x * v) 0 0 (rI 0 g) * z4 u (-x * v) 0 0 (rJ 0 g))
  radsimp H; /-> H : 0 ≤ 0 + x ^ 0 * (1 * 1) * (u * u) + x ^ 2 * (sigma * 1) * (u * u) + x ^ 2 * -gsum nW wC (fun t => wT t) (x ^ 2) * (u * u) + x ^ 1 * (2 * 1) * (u * (-x * v)) + x ^ 0 * gsum nK (fun t => kC t) (fun t => kT t) (x ^ 2) * (-x * v * (-x * v)) -/ exact of_mul p H (by field_simp; /-> ⊢ 0 + u ^ 2 + u ^ 2 * x ^ 2 * sigma + -(u ^ 2 * x ^ 2 * gsum nW wC (fun t => wT t) (x ^ 2)) + -(u * x ^ 2 * 2 * v) + x ^ 2 * v ^ 2 * gsum nK (fun t => kC t) (fun t => kT t) (x ^ 2) = u ^ 2 * (1 + x ^ 2 * sigma - x ^ 2 * gsum nW wC (fun t => wT t) (x ^ 2)) - x ^ 2 * v * (u * 2 - v * gsum nK (fun t => kC t) (fun t => kT t) (x ^ 2)) -/ ring)
lemma rad_n {r c} (hc : c < 3) (h : 0 < r) (u d : ℝ) : (gsum nU (fun t => if uA t = c then uC t else 0) uT r + muA c + ZN c * (1 / r)) * (u * u) ≤
    gsum nW (vC c) (vT c) r * (u * u) + thA c * d ^ 2 + ZN c * 0.5005 * (exp (-(txA c * r ^ 2)) * ((2 / r - 2 * txA c * r) * (u * u) + (d * u + u * d))) := by
  obtain ⟨x, p, rfl⟩ := ex_sq h
  --> x : ℝ;  p : 0 < x;  h : 0 < x ^ 2
  --> ⊢ (gsum nU … uT (x ^ 2) + muA c + ZN c * (1 / x ^ 2)) * (u * u) ≤ gsum nW (vC c) (vT c) (x ^ 2) * (u * u) + thA c * d ^ 2 + ZN c * 0.5005 * (rexp (-(txA c * (x ^ 2) ^ 2)) * ((2 / x ^ 2 - 2 * txA c * x ^ 2) * (u * u) + (d * u + u * d)))
  have H := rad (y := 1) (c := c) (by omega) hc (by omega) p.le (z4 u (x * d / 1000) 0 0)
  --> H : 0 ≤ ∑ g ∈ range (rG 1), x ^ rM 1 g * gsum (rN 1 g) (fun t => rC 1 c g t) (fun t => rT 1 c g t) (x ^ 2) * (z4 u (x * d / 1000) 0 0 (rI 1 g) * z4 u (x * d / 1000) 0 0 (rJ 1 g))
  radsimp H; exact of_mul p H (by generalize exp _ = E; field_simp; /-> E : ℝ  ⊢ (long) -/ ring)
lemma rad_hi {r} (h : 0 < r) (u d : ℝ) : 1 / r * (u * u) ≤
    gsum nHi hiC hiT r * (u * u) + thA 3 * d ^ 2 + 0.5005 * (exp (-(txA 3 * r ^ 2)) * ((2 / r - 2 * txA 3 * r) * (u * u) + (d * u + u * d))) := by
  obtain ⟨x, p, rfl⟩ := ex_sq h
  --> x : ℝ;  p : 0 < x;  h : 0 < x ^ 2
  --> ⊢ 1 / x ^ 2 * (u * u) ≤ gsum nHi hiC hiT (x ^ 2) * (u * u) + thA 3 * d ^ 2 + 0.5005 * (rexp (-(txA 3 * (x ^ 2) ^ 2)) * ((2 / x ^ 2 - 2 * txA 3 * x ^ 2) * (u * u) + (d * u + u * d)))
  have H := rad (y := 2) (c := 0) (by omega) one_pos (by omega) p.le (z4 u (x * d / 1000) 0 0)
  --> H : 0 ≤ ∑ g ∈ range (rG 2), x ^ rM 2 g * gsum (rN 2 g) (fun t => rC 2 0 g t) (fun t => rT 2 0 g t) (x ^ 2) * (z4 u (x * d / 1000) 0 0 (rI 2 g) * z4 u (x * d / 1000) 0 0 (rJ 2 g))
  radsimp H; /-> H : 0 ≤ 0 + x ^ 2 * gsum nHi (fun t => hiC t) (fun t => hiT t) (x ^ 2) * (u * u) + x ^ 0 * -(1 * 1) * (u * u) + x ^ 0 * (2 * (0.5005 * rexp (-(txA 3 * (x ^ 2) ^ 2)))) * (u * u) + x ^ 4 * -(2 * (0.5005 * (txA 3 * rexp (-(txA 3 * (x ^ 2) ^ 2))))) * (u * u) + x ^ 1 * (2000 * (0.5005 * rexp (-(txA 3 * (x ^ 2) ^ 2)))) * (u * (x * d / 1000)) + x ^ 0 * (1000000 * (thA 3 * 1)) * (x * d / 1000 * (x * d / 1000)) -/ exact of_mul p H (by generalize exp _ = E; field_simp; ring)
lemma rad_mj {r c} (hc : c < 3) (h : 0 ≤ r) : sC c * exp (-(uT c * r ^ 2)) - gsum nU (fun t => if uA t = c then uC t else 0) uT r ≤ gsum nJ (mjC c) mjT r + mj0 c := by
  have H := rad (y := 3) (c := c) (by omega) hc (by omega) (sqrt_nonneg r) fun _ => 1
  --> H : 0 ≤ ∑ g ∈ range (rG 3), √r ^ rM 3 g * gsum (rN 3 g) (fun t => rC 3 c g t) (fun t => rT 3 c g t) (√r ^ 2) * (1 * 1)
  radsimp H; rw [sq_sqrt h] at H; /-> H : 0 ≤ 0 + √r ^ 0 * gsum nJ (fun t => mjC c t) (fun t => mjT t) r * (1 * 1) + √r ^ 0 * (mj0 c * 1) * (1 * 1) + √r ^ 0 * gsum nU (fun t => if uA t = c then uC t else 0) (fun t => uT t) r * (1 * 1) + √r ^ 0 * -(sC c * rexp (-(uT c * r ^ 2))) * (1 * 1) -/ linarith
lemma rad_lo {r} (h : 0 < r) : gsum nLo loC loT r ≤ 1 / r := by
  obtain ⟨x, p, rfl⟩ := ex_sq h
  --> x : ℝ;  p : 0 < x;  h : 0 < x ^ 2  ⊢ gsum nLo loC loT (x ^ 2) ≤ 1 / x ^ 2
  have H := rad (y := 4) (c := 0) (by omega) one_pos (by omega) p.le fun _ => 1
  --> H : 0 ≤ ∑ g ∈ range (rG 4), x ^ rM 4 g * gsum (rN 4 g) (fun t => rC 4 0 g t) (fun t => rT 4 0 g t) (x ^ 2) * (1 * 1)
  radsimp H; /-> H : 0 ≤ 0 + x ^ 0 * (1 * 1) * (1 * 1) + x ^ 2 * -gsum nLo loC (fun t => loT t) (x ^ 2) * (1 * 1) -/ exact of_mul p H (by field_simp; /-> ⊢ 0 + 1 + -(x ^ 2 * gsum nLo loC (fun t => loT t) (x ^ 2)) = 1 - x ^ 2 * gsum nLo loC (fun t => loT t) (x ^ 2) -/ ring)
lemma rad_h (r) (h : 0 ≤ r) : 1 ≤ (a0 * r ^ 2 + k0) * (h0 + gsum nH hC (fun i => 1 / (4 * hT i)) r) := by
  obtain ⟨x, p, rfl⟩ : ∃ x, 0 ≤ x ∧ r = x ^ 2 := ⟨√r, sqrt_nonneg _, (sq_sqrt h).symm⟩
  --> ⊢ 1 ≤ (a0 * (x ^ 2) ^ 2 + k0) * (h0 + gsum nH hC (fun i => 1 / (4 * hT i)) (x ^ 2))
  have H := rad (y := 5) (c := 0) (by omega) one_pos (by omega) p fun _ => 1
  --> H : 0 ≤ ∑ g ∈ range (rG 5), x ^ rM 5 g * gsum (rN 5 g) (fun t => rC 5 0 g t) (fun t => rT 5 0 g t) (x ^ 2) * (1 * 1)
  radsimp H; /-> H : 0 ≤ 0 + x ^ 0 * ((k0 * h0 - 1) * 1) * (1 * 1) + x ^ 4 * (a0 * (h0 * 1)) * (1 * 1) + x ^ 0 * (k0 * gsum nH hC (fun t => 1 / (4 * hT t)) (x ^ 2)) * (1 * 1) + x ^ 4 * (a0 * gsum nH hC (fun t => 1 / (4 * hT t)) (x ^ 2)) * (1 * 1) -/ linarith
lemma rad_far {r c} (hc : c < 3) (h : 0 < r) : -(ffC c 0 + |ffC c 1| * exp (-(|ffC c 2| * r ^ 2))) ≤ ZN c / r - gsum nW (fun t => cQ 0 t * vC c t) (vT c) r := by
  obtain ⟨x, p, rfl⟩ := ex_sq h
  --> x : ℝ;  p : 0 < x;  h : 0 < x ^ 2
  --> ⊢ -(ffC c 0 + |ffC c 1| * rexp (-(|ffC c 2| * (x ^ 2) ^ 2))) ≤ ZN c / x ^ 2 - gsum nW (fun t => cQ 0 t * vC c t) (vT c) (x ^ 2)
  have H := rad (y := 6) (c := c) (by omega) hc (by omega) p.le fun _ => 1
  --> H : 0 ≤ ∑ g ∈ range (rG 6), x ^ rM 6 g * gsum (rN 6 g) (fun t => rC 6 c g t) (fun t => rT 6 c g t) (x ^ 2) * (1 * 1)
  radsimp H; /-> H : 0 ≤ 0 + x ^ 0 * (ZN c * 1) * (1 * 1) + x ^ 2 * -gsum nW (fun i => cQ 0 i * vC c i) (fun t => vT c t) (x ^ 2) * (1 * 1) + x ^ 2 * (ffC c 0 * 1) * (1 * 1) + x ^ 2 * (|ffC c 1| * rexp (-(|ffC c 2| * (x ^ 2) ^ 2))) * (1 * 1) -/ exact of_mul p H (by generalize exp _ = E; field_simp; /-> E : ℝ  ⊢ 0 + ZN c + -(x ^ 2 * gsum nW (fun i => cQ 0 i * vC c i) (fun t => vT c t) (x ^ 2)) + x ^ 2 * ffC c 0 + x ^ 2 * |ffC c 1| * E = ZN c - x ^ 2 * gsum nW (fun i => cQ 0 i * vC c i) (fun t => vT c t) (x ^ 2) - -(x ^ 2 * (ffC c 0 + |ffC c 1| * E)) -/ ring)
lemma rad_p {r c X} (hc : c < nC) (h49 : c < 49) (h : 0 < r) (lo : gsum 2 (fun t => cY c t * exp (-(cT c t * cP c 4))) (cT c) r ≤ X) (hi : X ≤ gsum 2 (cY c) (fun t => cT c t * (1 - cT c t * cP c 5 / 2)) r) (u v d e : ℝ) :
    let D (i) (u d v e : ℝ) := ∑ t ∈ range nXp, cX c i t * (exp (-(xT t * r ^ 2)) * ((2 / r - 2 * xT t * r) * (u * v) + (d * v + u * e)))
    (1 / r - gsum nW (fun t => cQ c t * wC t) wT r) * (u + v) ^ 2 ≤ (cP c 0 * exp (-(cP c 1 * r ^ 2)) + V00) * u ^ 2 + (cP c 2 * exp (-(cP c 3 * r ^ 2)) + M00) * d ^ 2 + tp * a0 * e ^ 2 +
      (tp * k0 + sC 0 + cP c 7 * exp (-(cP c 8 * r ^ 2))) * v ^ 2 + X * (u ^ 2 + 2 * u * v) + (D 1 u d u d + D 0 v e v e + 2 * D 2 u d v e) := by
  intro D
  --> D : ℕ → ℝ → ℝ → ℝ → ℝ → ℝ
  --> ⊢ (1 / r - gsum nW (fun t => cQ c t * wC t) wT r) * (u + v) ^ 2 ≤ (cP c 0 * rexp (-(cP c 1 * r ^ 2)) + V00) * u ^ 2 + (cP c 2 * rexp (-(cP c 3 * r ^ 2)) + M00) * d ^ 2 + tp * a0 * e ^ 2 + (tp * k0 + sC 0 + cP c 7 * rexp (-(cP c 8 * r ^ 2))) * v ^ 2 + X * (u ^ 2 + 2 * u * v) + (D 1 u d u d + D 0 v e v e + 2 * D 2 u d v e)
  have E (i u d v e) : D i u d v e = gsum nXp (cX c i) xT r * (2 / r * (u * v) + (d * v + u * e)) - gsum nXp (fun t => cX c i t * xT t) xT r * (2 * r * u * v) := by
    simp only [gsum, sum_mul, ← sum_sub_distrib]; /-> ⊢ D i u d v e = ∑ x ∈ range nXp, (cX c i x * rexp (-(xT x * r ^ 2)) * (2 / r * (u * v) + (d * v + u * e)) - cX c i x * xT x * rexp (-(xT x * r ^ 2)) * (2 * r * u * v)) -/ exact sc fun _ _ => by ring
  simp only [E]; clear E D
  --> ⊢ … ≤ … + (gsum nXp (cX c 1) xT r * (2 / r * (u * u) + (d * u + u * d)) - gsum nXp (fun t => cX c 1 t * xT t) xT r * (2 * r * u * u) + (gsum nXp (cX c 0) xT r * (2 / r * (v * v) + (e * v + v * e)) - gsum nXp (fun t => cX c 0 t * xT t) xT r * (2 * r * v * v)) + 2 * (gsum nXp (cX c 2) xT r * (2 / r * (u * v) + (d * v + u * e)) - gsum nXp (fun t => cX c 2 t * xT t) xT r * (2 * r * u * v)))
  obtain ⟨x, p, rfl⟩ := ex_sq h
  --> x : ℝ;  p : 0 < x;  h : 0 < x ^ 2
  --> lo : gsum 2 (fun t => cY c t * rexp (-(cT c t * cP c 4))) (cT c) (x ^ 2) ≤ X
  --> hi : X ≤ gsum 2 (cY c) (fun t => cT c t * (1 - cT c t * cP c 5 / 2)) (x ^ 2)  ⊢ (long)
  rcases le_total 0 (u ^ 2 + 2 * u * v) with s | s
  --> s : 0 ≤ u ^ 2 + 2 * u * v  ⊢ (long)
  · grw [← mul_le_mul_of_nonneg_right lo s]
    have H := rad (y := 7) (c := c) (by omega) hc h49 p.le (z4 u v (x * d) (x * e))
    --> H : 0 ≤ ∑ g ∈ range (rG 7), x ^ rM 7 g * gsum (rN 7 g) (fun t => rC 7 c g t) (fun t => rT 7 c g t) (x ^ 2) * (z4 u v (x * d) (x * e) (rI 7 g) * z4 u v (x * d) (x * e) (rJ 7 g))
    --> ⊢ (long)
    radsimp H; exact of_mul p H (by generalize (x ^ 2) ^ 2 = E, gsum 2 _ _ _ = Y; field_simp; /-> E Y : ℝ  ⊢ (long) -/ ring)
  --> s : u ^ 2 + 2 * u * v ≤ 0  ⊢ (long)
  · grw [← mul_le_mul_of_nonpos_right hi s]
    have H := rad (y := 8) (c := c) (by omega) hc h49 p.le (z4 u v (x * d) (x * e))
    --> H : 0 ≤ ∑ g ∈ range (rG 8), x ^ rM 8 g * gsum (rN 8 g) (fun t => rC 8 c g t) (fun t => rT 8 c g t) (x ^ 2) * (z4 u v (x * d) (x * e) (rI 8 g) * z4 u v (x * d) (x * e) (rJ 8 g))
    --> ⊢ (long)
    radsimp H; exact of_mul p H (by generalize (x ^ 2) ^ 2 = E, gsum 2 _ _ _ = Y; field_simp; ring)
end P
end

end

-- Part Ana
section
noncomputable section
open MeasureTheory Finset Real Numerics
namespace P
def PD (k : Fin 3) (f f' : Space → ℝ) : Prop := ∀ x, HasDerivAt (fun t : ℝ => f (x + t • ek k)) (f' x) 0
section
variable {k : Fin 3} {f f' g g' : Space → ℝ}
lemma PD.mul (h : PD k f f') (j : PD k g g') : PD k (fun x => f x * g x) fun x => f' x * g x + f x * g' x := fun x => by simpa using (h x).fun_mul (j x)
lemma PD.comp (h : PD k f f') {F : ℝ → ℝ} (j : ∀ x, HasDerivAt F (g x) (f x)) : PD k (fun x => F (f x)) fun x => g x * f' x := fun x => (j x).comp_of_eq 0 (h x) (by simp)
lemma PD.congr (h : PD k f f') (e : ∀ x, f' x = g x) : PD k f g := funext e ▸ h
lemma PD.hi (h : PD k f f') (a : Integrable f) (b : Integrable f') : HI f' 0 := ⟨b, by
  --> ⊢ ∫ (x : Space), f' x = 0
  simpa using integral_bilinear_hasLineDerivAt_right_eq_neg_left_of_integrable (μ := volume) (f := fun _ => (1:ℝ)) (f' := fun _ => 0) (g := f) (g' := f') (v := ek k)
    (B := ContinuousLinearMap.mul ℝ ℝ) (by simp) (by simpa) (by simpa) (fun _ _ => hasDerivAt_const _ _) fun x _ => h x⟩
end
lemma pd_H (f : H1) (k) : PD k f.1 (pd k f.1) := fun x => by simpa using pd_has (smo f) k x 0
lemma pd_inn (ξ : Space) (k) : PD k (fun x => inner ℝ x ξ) fun _ => ξ k := fun x => by
  --> ⊢ HasDerivAt (fun t => (fun x => inner ℝ x ξ) (x + t • ek k)) ((fun x => ξ.ofLp k) x) 0
  simpa [inner_add_left, inner_smul_left, ek, EuclideanSpace.inner_single_left] using hasDerivAt_mul_const (x := (0:ℝ)) (ξ k)
lemma pd_co (p : Space) (k) : PD k (fun x => x k - p k) fun _ => 1 := fun x => by refine (((hasDerivAt_id' (0:ℝ)).const_add (x k)).sub_const (p k)).congr_of_eventuallyEq (.of_forall fun t => by simp [ek])
lemma pd_nsq (p : Space) (k) : PD k (fun x => ‖x - p‖ ^ 2) fun x => 2 * (x k - p k) := fun x =>
  ((((hasDerivAt_id' (0:ℝ)).smul_const (ek k)).const_add x).sub_const p).norm_sq.congr_deriv (by simp [ek, EuclideanSpace.inner_single_right])
lemma co_le (x p : Space) (k) : |x k - p k| ≤ ‖x - p‖ := PiLp.norm_apply_le (x - p) k
lemma ae_r (p : Space) : ∀ᵐ x : Space, 0 < ‖x - p‖ := (Measure.ae_ne _ p).mono fun _ h => norm_pos_iff.2 (sub_ne_zero.2 h)
lemma div1 {k F F'} (h : PD k F F') (a : Dc F) (b : Dc F') (p : Space) :
    HI (fun x => (1 - ((x k - p k) / ‖x - p‖) ^ 2) * (1 / ‖x - p‖ * F x) + (x k - p k) / ‖x - p‖ * F' x) 0 := by
  let s (e : ℝ) (x : Space) := √(‖x - p‖ ^ 2 + e ^ 2)
  let G (e : ℝ) (x : Space) := (1 - ((x k - p k) / s e x) ^ 2) * (1 / s e x * F x) + (x k - p k) / s e x * F' x
  have s1 (e x) : ‖x - p‖ ≤ s e x := le_sqrt_of_sq_le (by nlinarith)
  have s2 (e) (x : Space) : |(x k - p k) / s e x| ≤ 1 := by
    rw [abs_div]; /-> ⊢ |x.ofLp k - p.ofLp k| / |s e x| ≤ 1 -/ exact div_le_one_of_le₀ ((co_le x p k).trans ((s1 e x).trans (le_abs_self _))) (abs_nonneg _)
  have m (e) : AEStronglyMeasurable (G e) := by have := a.bd.1; have := b.bd.1; /-> this✝ : Measurable F;  this : Measurable F' -/ exact Measurable.aestronglyMeasurable (by simp only [G, s]; /-> ⊢ Measurable fun x => (1 - ((x.ofLp k - p.ofLp k) / √(‖x - p‖ ^ 2 + e ^ 2)) ^ 2) * (1 / √(‖x - p‖ ^ 2 + e ^ 2) * F x) + (x.ofLp k - p.ofLp k) / √(‖x - p‖ ^ 2 + e ^ 2) * F' x -/ fun_prop)
  have B (e) : ∀ᵐ x, ‖G e x‖ ≤ |1 / ‖x - p‖ * F x| + |F' x| := (ae_r p).mono fun x r => (abs_add_le _ _).trans (add_le_add (by
    --> e : ℝ;  x : Space;  r : 0 < ‖x - p‖
    --> ⊢ |(1 - ((x.ofLp k - p.ofLp k) / s e x) ^ 2) * (1 / s e x * F x)| ≤ |1 / ‖x - p‖ * F x|
    rw [abs_mul]; refine (mul_le_of_le_one_left (abs_nonneg _) ?_).trans ?_
    --> ⊢ |1 - ((x.ofLp k - p.ofLp k) / s e x) ^ 2| ≤ 1
    · have := (sq_le_one_iff_abs_le_one _).2 (s2 e x); rw [abs_le]; /-> this : ((x.ofLp k - p.ofLp k) / s e x) ^ 2 ≤ 1  ⊢ -1 ≤ 1 - ((x.ofLp k - p.ofLp k) / s e x) ^ 2 ∧ 1 - ((x.ofLp k - p.ofLp k) / s e x) ^ 2 ≤ 1 -/ constructor <;> linarith [sq_nonneg ((x k - p k) / s e x)]
    --> ⊢ |1 / s e x * F x| ≤ |1 / ‖x - p‖ * F x|
    · have := s1 e x; rw [abs_mul, abs_mul, abs_of_pos (one_div_pos.2 r), abs_of_pos (one_div_pos.2 (r.trans_le this))]; /-> this : ‖x - p‖ ≤ s e x  ⊢ 1 / s e x * |F x| ≤ 1 / ‖x - p‖ * |F x| -/ gcongr)
    (by rw [abs_mul]; /-> e : ℝ;  x : Space;  r : 0 < ‖x - p‖  ⊢ |(x.ofLp k - p.ofLp k) / s e x| * |F' x| ≤ |F' x| -/ exact mul_le_of_le_one_left (abs_nonneg _) (s2 e x)))
  have I := ((kato1 p).int a).abs.add b.int.abs
  --> I : Integrable ((fun a => |1 / ‖a - p‖ * F a|) + fun a => |F' a|) volume
  have i (e) := I.mono' (m e) (B e)
  --> i : ∀ (e : ℝ), Integrable (G e) volume
  have c := continuous_of_dominated m B I ((ae_r p).mono fun x r => by
    --> x : Space;  r : 0 < ‖x - p‖  ⊢ Continuous fun x_1 => G x_1 x
    have s0 (e) : s e x ≠ 0 := (r.trans_le (s1 e x)).ne'
    have : Continuous (s · x) := by simp only [s]; /-> ⊢ Continuous fun x_1 => √(‖x - p‖ ^ 2 + x_1 ^ 2) -/ fun_prop
    have d (c : ℝ) : Continuous fun e => c / s e x := continuous_const.div this s0
    exact ((continuous_const.sub ((d _).pow 2)).mul ((d 1).mul continuous_const)).add ((d _).mul continuous_const))
  --> c : Continuous fun x => ∫ (a : Space), G x a ∂volume
  have z := congrFun (c.ext_on (dense_compl_singleton 0) (continuous_const (y := 0)) fun e (he : e ≠ 0) => by
    --> e : ℝ;  he : e ≠ 0  ⊢ (fun x => ∫ (a : Space), G x a ∂volume) e = 0
    have q (x) : 0 < s e x := by positivity
    refine (PD.hi (k := k) (f := fun x => (x k - p k) / s e x * F x) ?_ (Bd.dc ⟨by simp only [s]; fun_prop, 1, s2 e⟩ a).int (i e)).2
    --> ⊢ PD k (fun x => (x.ofLp k - p.ofLp k) / s e x * F x) (G e)
    refine (((pd_co p k).mul ((pd_nsq p k).comp fun x => (((hasDerivAt_id' (‖x - p‖ ^ 2)).add_const (e ^ 2)).sqrt (by positivity)).fun_inv (q x).ne')).mul h).congr fun x => ?_
    --> x : Space
    --> ⊢ (1 * (√(‖x - p‖ ^ 2 + e ^ 2))⁻¹ + (x.ofLp k - p.ofLp k) * (-(1 / (2 * √(‖x - p‖ ^ 2 + e ^ 2))) / √(‖x - p‖ ^ 2 + e ^ 2) ^ 2 * (2 * (x.ofLp k - p.ofLp k)))) * F x + (x.ofLp k - p.ofLp k) * (√(‖x - p‖ ^ 2 + e ^ 2))⁻¹ * F' x = G e x
    simp only [G, s]; ring) 0
  --> z : ∫ (a : Space), G 0 a ∂volume = 0
  exact HI.congr ⟨i 0, z⟩ fun x => by simp [G, s]
def rd (p : Space) (f : H1) (x : Space) : ℝ := (∑ k, (x k - p k) * pd k f.1 x) / ‖x - p‖
lemma rd_le (p f x) : rd p f x ^ 2 ≤ g2 f.1 x := by
  rw [rd, div_pow]; refine div_le_of_le_mul₀ (by positivity) (g2_pos ..) ?_; rw [mul_comm, nsq]; /-> ⊢ (∑ k, (x.ofLp k - p.ofLp k) * pd k (↑f) x) ^ 2 ≤ (∑ k, (x - p).ofLp k ^ 2) * g2 (↑f) x -/ exact sum_mul_sq_le_sq_mul_sq ..
def dv (a r u d v e : ℝ) : ℝ := exp (-(a * r ^ 2)) * ((2 / r - 2 * a * r) * (u * v) + (d * v + u * e))
lemma hi_dv {a} (h : 0 ≤ a) (p) (f g : H1) : HI (fun x => dv a ‖x - p‖ (f.1 x) (rd p f x) (g.1 x) (rd p g x)) 0 := by
  have b (k) : Bd fun x : Space => exp (-(a * ‖x - p‖ ^ 2)) * -(a * 1) * (2 * (x k - p k)) := ⟨by fun_prop, 2 * (a + 1), fun x => by
    --> k : Fin 3;  x : Space
    --> ⊢ |(fun x => rexp (-(a * ‖x - p‖ ^ 2)) * -(a * 1) * (2 * (x.ofLp k - p.ofLp k))) x| ≤ 2 * (a + 1)
    simp only [abs_mul, abs_neg, abs_exp, abs_of_nonneg h, mul_one, abs_two]; rw [mul_assoc, exp_neg, inv_mul_le_iff₀ (exp_pos _)]
    --> ⊢ a * (2 * |x.ofLp k - p.ofLp k|) ≤ rexp (a * ‖x - p‖ ^ 2) * (2 * (a + 1))
    have := add_one_le_exp (a * ‖x - p‖ ^ 2); have := co_le x p k; have : 0 ≤ a * ‖x - p‖ ^ 2 := by positivity
    nlinarith [mul_nonneg h (sq_nonneg (‖x - p‖ - 1))]⟩
  have d := (dcv f).mul (dcv g)
  --> d : Dc fun x => ↑f x * ↑g x
  have H := HI.sum univ fun k _ => div1 (((pd_nsq p k).comp fun x => ((hasDerivAt_id' (‖x - p‖ ^ 2)).const_mul a).fun_neg.exp).mul ((pd_H f k).mul (pd_H g k)))
    ((gau_bd h p).dc d) (((b k).dc d).add ((gau_bd h p).dc (((dcd f k).mul (dcv g)).add ((dcv f).mul (dcd g k))))) p
  --> H : HI (fun x => ∑ i, ((1 - ((x.ofLp i - p.ofLp i) / ‖x - p‖) ^ 2) * (1 / ‖x - p‖ * (rexp (-(a * ‖x - p‖ ^ 2)) * (↑f x * ↑g x))) + (x.ofLp i - p.ofLp i) / ‖x - p‖ * (rexp (-(a * ‖x - p‖ ^ 2)) * -(a * 1) * (2 * (x.ofLp i - p.ofLp i)) * (↑f x * ↑g x) + rexp (-(a * ‖x - p‖ ^ 2)) * (pd i (↑f) x * ↑g x + ↑f x * pd i (↑g) x)))) (∑ i, 0)
  rw [sum_const_zero] at H
  --> H : HI (fun x => ∑ i, ((1 - ((x.ofLp i - p.ofLp i) / ‖x - p‖) ^ 2) * (1 / ‖x - p‖ * (rexp (-(a * ‖x - p‖ ^ 2)) * (↑f x * ↑g x))) + (x.ofLp i - p.ofLp i) / ‖x - p‖ * (rexp (-(a * ‖x - p‖ ^ 2)) * -(a * 1) * (2 * (x.ofLp i - p.ofLp i)) * (↑f x * ↑g x) + rexp (-(a * ‖x - p‖ ^ 2)) * (pd i (↑f) x * ↑g x + ↑f x * pd i (↑g) x)))) 0
  refine (fun e => ⟨H.1.congr e, (integral_congr_ae e).symm.trans H.2⟩) ((ae_r p).mono fun x r => ?_)
  --> x : Space;  r : 0 < ‖x - p‖
  --> ⊢ (fun x => ∑ i, ((1 - ((x.ofLp i - p.ofLp i) / ‖x - p‖) ^ 2) * (1 / ‖x - p‖ * (rexp (-(a * ‖x - p‖ ^ 2)) * (↑f x * ↑g x))) + (x.ofLp i - p.ofLp i) / ‖x - p‖ * (rexp (-(a * ‖x - p‖ ^ 2)) * -(a * 1) * (2 * (x.ofLp i - p.ofLp i)) * (↑f x * ↑g x) + rexp (-(a * ‖x - p‖ ^ 2)) * (pd i (↑f) x * ↑g x + ↑f x * pd i (↑g) x)))) x = … x
  have := nsq3 x p
  --> this : ‖x - p‖ ^ 2 = (x.ofLp 0 - p.ofLp 0) ^ 2 + (x.ofLp 1 - p.ofLp 1) ^ 2 + (x.ofLp 2 - p.ofLp 2) ^ 2
  simp only [dv, rd, Fin.sum_univ_three]; generalize ‖x - p‖ = s at r this ⊢; generalize exp (-(a * s ^ 2)) = E
  --> s : ℝ;  r : 0 < s
  --> this : s ^ 2 = (x.ofLp 0 - p.ofLp 0) ^ 2 + (x.ofLp 1 - p.ofLp 1) ^ 2 + (x.ofLp 2 - p.ofLp 2) ^ 2
  --> E : ℝ  ⊢ (long)
  linear_combination (norm := (field_simp; ring1)) E * f.1 x * g.1 x * (1 / s ^ 3 + 2 * a / s) * this

def av (l h : ℝ) (f : ℝ → ℝ) : ℝ := (h - l)⁻¹ * ∫ x in Set.Icc l h, f x
@[fun_prop] lemma av_cont {X : Type} [TopologicalSpace X] [FirstCountableTopology X] [LocallyCompactSpace X] (l h) {F : X → ℝ → ℝ} (c : Continuous fun z : X × ℝ => F z.1 z.2) :
    Continuous fun x => av l h (F x) := continuous_const.mul (continuous_parametric_integral_of_continuous c isCompact_Icc)
section
variable {l h l' h' W : ℝ} {f g : ℝ → ℝ} {F G : ℝ → ℝ → ℝ}
lemma av_add (a : Continuous f) (b : Continuous g) : av l h (fun x => f x + g x) = av l h f + av l h g := by
  simp only [av, integral_add a.integrableOn_Icc b.integrableOn_Icc, mul_add]
lemma av_mul (c : ℝ) : av l h (fun x => c * f x) = c * av l h f := by simp only [av, integral_const_mul]; /-> ⊢ (h - l)⁻¹ * (c * ∫ (a : ℝ) in Set.Icc l h, f a) = c * ((h - l)⁻¹ * ∫ (a : ℝ) in Set.Icc l h, f a) -/ ring
lemma av_c (p : l < h) (c : ℝ) : av l h (fun _ => c) = c := by have := sub_pos.2 p; simp [av, p.le]; /-> this : 0 < h - l  ⊢ (h - l)⁻¹ * ((h - l) * c) = c -/ field_simp
lemma av_le (p : l < h) (e : ∀ x, f x ≤ g x) (a : Continuous f := by fun_prop) (b : Continuous g := by fun_prop) : av l h f ≤ av l h g :=
  mul_le_mul_of_nonneg_left (integral_mono a.integrableOn_Icc b.integrableOn_Icc e) (inv_pos.2 (sub_pos.2 p)).le
lemma av_swap (c : Continuous fun z : ℝ × ℝ => F z.1 z.2) : av l h (fun x => av l' h' (F x)) = av l' h' fun y => av l h (F · y) := by
  simp only [av, integral_const_mul]; rw [integral_integral_swap, mul_left_comm]
  --> ⊢ Integrable (Function.uncurry F) ((volume.restrict (Set.Icc l h)).prod (volume.restrict (Set.Icc l' h')))
  rw [Measure.prod_restrict]; /-> ⊢ Integrable (Function.uncurry F) ((volume.prod volume).restrict (Set.Icc l h ×ˢ Set.Icc l' h')) -/ exact c.continuousOn.integrableOn_compact (isCompact_Icc.prod isCompact_Icc)
lemma av_var (p : l < h) (a : Continuous f) : av l h (fun x => (f x + -1 * av l h f) ^ 2) = av l h (fun x => f x ^ 2) - av l h f ^ 2 := by
  have (x m : ℝ) : (x + -1 * m) ^ 2 = x ^ 2 + (-2 * m) * x + m ^ 2 := by ring
  simp (disch := fun_prop) only [this, av_add, av_mul, av_c p]; /-> ⊢ (av l h fun x => f x ^ 2) + -2 * av l h f * av l h f + av l h f ^ 2 = (av l h fun x => f x ^ 2) - av l h f ^ 2 -/ ring
def Po (l h W : ℝ) (f g : ℝ → ℝ) : Prop := W * av l h (fun x => (f x + -1 * av l h f) ^ 2) ≤ av l h g
lemma Po.le (o : Po l h W f g) (p : l < h) (a : Continuous f := by fun_prop) : W * av l h (fun x => f x ^ 2) ≤ W * av l h f ^ 2 + av l h g := by
  rw [Po, av_var p a] at o; /-> o : W * ((av l h fun x => f x ^ 2) - av l h f ^ 2) ≤ av l h g -/ linarith
lemma Po.mix (o : ∀ y, Po l h W (F · y) (G · y)) (w : 0 ≤ W) (p : l < h) (q : l' < h') (a : Continuous fun z : ℝ × ℝ => F z.1 z.2 := by fun_prop) (b : Continuous fun z : ℝ × ℝ => G z.1 z.2 := by fun_prop) :
    Po l h W (fun x => av l' h' (F x)) fun x => av l' h' (G x) := by
  unfold Po at *
  --> o : ∀ (y : ℝ), (W * av l h fun x => ((fun x => F x y) x + -1 * av l h fun x => F x y) ^ 2) ≤ av l h fun x => G x y
  --> ⊢ (W * av l h fun x => ((fun x => av l' h' (F x)) x + -1 * av l h fun x => av l' h' (F x)) ^ 2) ≤ av l h fun x => av l' h' (G x)
  rw [av_swap b, av_swap a]; refine le_trans ?_ (av_le q o)
  --> ⊢ (W * av l h fun x => ((fun x => av l' h' (F x)) x + -1 * av l' h' fun y => av l h fun x => F x y) ^ 2) ≤ av l' h' fun x => W * av l h fun x_1 => ((fun x_2 => F x_2 x) x_1 + -1 * av l h fun x_2 => F x_2 x) ^ 2
  rw [av_mul]; conv_rhs => rw [av_swap (by fun_prop)]
  --> ⊢ … ≤ W * av l h fun y => av l' h' fun x => ((fun x_1 => F x_1 x) y + -1 * av l h fun x_1 => F x_1 x) ^ 2
  refine mul_le_mul_of_nonneg_left (av_le p fun x => ?_) w
  --> x : ℝ  ⊢ … ≤ av l' h' fun x_1 => ((fun x => F x x_1) x + -1 * av l h fun x => F x x_1) ^ 2
  have (f : ℝ → ℝ) (c : Continuous f) : av l' h' f ^ 2 ≤ av l' h' fun x => f x ^ 2 := by
    rw [← sub_nonneg, ← av_var q c, ← av_c q 0]; /-> ⊢ (av l' h' fun x => 0) ≤ av l' h' fun x => (f x + -1 * av l' h' f) ^ 2 -/ exact av_le q fun _ => sq_nonneg _
  refine le_trans ?_ (this _ (by fun_prop)); /-> ⊢ … ≤ (av l' h' fun x_1 => (fun x => F x x_1) x + -1 * av l h fun x => F x x_1) ^ 2 -/ rw [av_add (by fun_prop) (by fun_prop), av_mul]
lemma av_ftc (p : l < h) (d : ∀ x ∈ Set.Icc l h, HasDerivAt f (g x) x) (c : Continuous g) : av l h g = (h - l)⁻¹ * (f h - f l) := by
  rw [av, integral_Icc_eq_integral_Ioc, ← intervalIntegral.integral_of_le p.le, intervalIntegral.integral_eq_sub_of_hasDerivAt (by rwa [Set.uIcc_of_le p.le]) (c.intervalIntegrable _ _)]
lemma po1 {θ : ℝ} (p : l < h) (w : 0 ≤ W) (e : W * (h - l) ^ 2 ≤ 9.86 * θ) (d : ∀ x, HasDerivAt f (g x) x) (b : Continuous g) : Po l h W f fun x => θ * g x ^ 2 := by
  have a : Continuous f := continuous_iff_continuousAt.2 fun x => (d x).continuousAt
  have L := sub_pos.2 p
  --> L : 0 < h - l
  obtain ⟨k, kp, kL⟩ : ∃ k : ℝ, 0 < k ∧ k * (h - l) = 3.141 := ⟨3.141 / (h - l), by positivity, by field_simp⟩
  have P (f : ℝ → ℝ) (c : Continuous f) : ∃ F : ℝ → ℝ, F l = 0 ∧ F h = (h - l) * av l h f ∧ ∀ x, HasDerivAt F (f x) x :=
    have D (x) := (c.integral_hasStrictDerivAt l x).hasDerivAt
    ⟨_, by simp, by rw [av_ftc p (fun x _ => D x) c]; simp [L.ne'], D⟩
  obtain ⟨u, u0, u1, ud⟩ := P (fun x => f x + -1 * av l h f) (by fun_prop)
  --> u : ℝ → ℝ;  u0 : u l = 0;  u1 : u h = (h - l) * av l h fun x => f x + -1 * av l h f
  --> ud : ∀ (x : ℝ), HasDerivAt u (f x + -1 * av l h f) x
  obtain ⟨v, v0, v1, vd⟩ := P (fun x => (f x + -1 * av l h f) ^ 2) (by fun_prop)
  --> v : ℝ → ℝ;  v0 : v l = 0;  v1 : v h = (h - l) * av l h fun x => (f x + -1 * av l h f) ^ 2
  --> vd : ∀ (x : ℝ), HasDerivAt v ((f x + -1 * av l h f) ^ 2) x
  obtain ⟨y, y0, y1, yd⟩ := P (fun x => g x ^ 2) (by fun_prop)
  --> y : ℝ → ℝ;  y0 : y l = 0;  y1 : y h = (h - l) * av l h fun x => g x ^ 2
  --> yd : ∀ (x : ℝ), HasDerivAt y (g x ^ 2) x
  rw [av_add a (by fun_prop), av_c p] at u1; simp at u1
  --> u1 : u h = 0
  have D (x) (i : x ∈ Set.Icc l h) : ∃ z, 0 ≤ z ∧ HasDerivAt (fun x => y x + k ^ 2 * (u x * (2 * (f x + -1 * av l h f) + k * tan (k * (x - (l + h) / 2)) * u x) - v x)) z x := by
    have c : cos (k * (x - (l + h) / 2)) ≠ 0 := (cos_pos_of_mem_Ioo ⟨by nlinarith [i.1, pi_gt_d4], by nlinarith [i.2, pi_gt_d4]⟩).ne'
    have t := (hasDerivAt_tan c).comp x (((hasDerivAt_id' x).sub_const ((l + h) / 2)).const_mul k)
    --> t : HasDerivAt (tan ∘ fun y => k * (y - (l + h) / 2)) (1 / cos (k * (x - (l + h) / 2)) ^ 2 * (k * 1)) x
    rw [← inv_one_add_tan_sq c, one_div, inv_inv] at t
    --> t : HasDerivAt (tan ∘ fun y => k * (y - (l + h) / 2)) ((1 + tan (k * (x - (l + h) / 2)) ^ 2) * (k * 1)) x
    refine ⟨(g x + k ^ 2 * u x) ^ 2 + k ^ 2 * (f x - av l h f + k * tan (k * (x - (l + h) / 2)) * u x) ^ 2, by positivity,
      ((yd x).fun_add ((((ud x).fun_mul ((((d x).add_const _).const_mul 2).fun_add ((t.const_mul k).fun_mul (ud x)))).fun_sub (vd x)).const_mul _)).congr_deriv ?_⟩
    --> ⊢ g x ^ 2 + k ^ 2 * ((f x + -1 * av l h f) * (2 * (f x + -1 * av l h f) + k * (tan ∘ fun y => k * (y - (l + h) / 2)) x * u x) + u x * (2 * g x + (k * ((1 + tan (k * (x - (l + h) / 2)) ^ 2) * (k * 1)) * u x + k * (tan ∘ fun y => k * (y - (l + h) / 2)) x * (f x + -1 * av l h f))) - (f x + -1 * av l h f) ^ 2) = (g x + k ^ 2 * u x) ^ 2 + k ^ 2 * (f x - av l h f + …) ^ 2
    simp only [Function.comp]; /-> ⊢ g x ^ 2 + k ^ 2 * ((f x + -1 * av l h f) * (2 * (f x + -1 * av l h f) + …) + u x * (2 * g x + (k * ((1 + tan (k * (x - (l + h) / 2)) ^ 2) * (k * 1)) * u x + k * tan (k * (x - (l + h) / 2)) * (f x + -1 * av l h f))) - (f x + -1 * av l h f) ^ 2) = (g x + k ^ 2 * u x) ^ 2 + k ^ 2 * (f x - av l h f + k * tan (k * (x - (l + h) / 2)) * u x) ^ 2 -/ ring
  choose! z zp zd using D
  --> z : ℝ → ℝ;  zp : ∀ x ∈ Set.Icc l h, 0 ≤ z x
  --> zd : ∀ x ∈ Set.Icc l h, HasDerivAt (fun x => y x + k ^ 2 * (u x * (2 * (f x + -1 * av l h f) + k * tan (k * (x - (l + h) / 2)) * u x) - v x)) (z x) x
  obtain ⟨x, i, s⟩ := exists_hasDerivAt_eq_slope _ z p (fun x i => (zd x i).continuousAt.continuousWithinAt) fun x i => zd x (Set.Ioo_subset_Icc_self i)
  --> x : ℝ;  i : x ∈ Set.Ioo l h
  --> s : z x = (y h + k ^ 2 * (u h * (2 * (f h + -1 * av l h f) + k * tan (k * (h - (l + h) / 2)) * u h) - v h) - (y l + k ^ 2 * (u l * (2 * (f l + -1 * av l h f) + k * tan (k * (l - (l + h) / 2)) * u l) - v l))) / (h - l)
  have := zp x (Set.Ioo_subset_Icc_self i)
  --> this : 0 ≤ z x
  rw [s, le_div_iff₀ L, u0, u1, v0, v1, y0, y1] at this
  --> this : 0 * (h - l) ≤ ((h - l) * av l h fun x => g x ^ 2) + k ^ 2 * (0 * (2 * (f h + -1 * av l h f) + k * tan (k * (h - (l + h) / 2)) * 0) - (h - l) * av l h fun x => (f x + -1 * av l h f) ^ 2) - (0 + k ^ 2 * (0 * (2 * (f l + -1 * av l h f) + k * tan (k * (l - (l + h) / 2)) * 0) - 0))
  have V := av_le p fun x => sq_nonneg (f x + -1 * av l h f)
  --> V : (av l h fun x => 0) ≤ av l h fun x => (f x + -1 * av l h f) ^ 2
  rw [av_c p] at V; rw [Po, av_mul]
  --> V : 0 ≤ av l h fun x => (f x + -1 * av l h f) ^ 2
  --> ⊢ (W * av l h fun x => (f x + -1 * av l h f) ^ 2) ≤ θ * av l h fun x => g x ^ 2
  generalize av l h (fun x => (f x + -1 * av l h f) ^ 2) = A, av l h (fun x => g x ^ 2) = B at V this
  --> A B : ℝ;  V : 0 ≤ A;  this : 0 * (h - l) ≤ (h - l) * B + k ^ 2 * (… - (h - l) * A) - …
  --> ⊢ W * A ≤ θ * B
  have r : k ^ 2 * A ≤ B := le_of_mul_le_mul_left (by linarith) L
  have t : 0 ≤ θ := by linarith [mul_nonneg w (sq_nonneg (h - l))]
  have e := mul_le_mul_of_nonneg_left e (sq_nonneg k)
  --> e : k ^ 2 * (W * (h - l) ^ 2) ≤ k ^ 2 * (9.86 * θ)
  rw [mul_left_comm, ← mul_pow, kL] at e
  --> e : W * 3.141 ^ 2 ≤ k ^ 2 * (9.86 * θ)
  have : W ≤ θ * k ^ 2 := by linarith
  linarith [mul_le_mul_of_nonneg_left r t, mul_le_mul_of_nonneg_right this V]
end
def p3 (x y z : ℝ) : Space := x • ek 0 + y • ek 1 + z • ek 2
@[fun_prop] lemma p3_cont {X : Type} [TopologicalSpace X] {f g h : X → ℝ} (a : Continuous f) (b : Continuous g) (c : Continuous h) : Continuous fun x => p3 (f x) (g x) (h x) := by unfold p3; fun_prop
lemma int_box {l h : ℕ → ℝ} (p : ∀ k < 3, l k < h k) {F : Space → ℝ} (c : Dc F) : ∫ x, (boxD l h).1 x * F x =
    (h 0 - l 0) * (h 1 - l 1) * (h 2 - l 2) * av (l 0) (h 0) fun x => av (l 1) (h 1) fun y => av (l 2) (h 2) fun z => F (p3 x y z) := by
  have m : MP fun z : ℝ × ℝ × ℝ => p3 z.1 z.2.1 z.2.2 := ⟨by
    --> ⊢ MeasurePreserving (fun z => p3 z.1 z.2.1 z.2.2) volume volume
    convert! (PiLp.volume_preserving_toLp (Fin 3)).comp ((volume_preserving_piFinSuccAbove (fun _ : Fin 3 => ℝ) 0).symm.comp ((MeasurePreserving.id (volume : Measure ℝ)).prod (volume_preserving_finTwoArrow ℝ).symm)) using 1
    --> ⊢ (fun z => p3 z.1 z.2.1 z.2.2) = WithLp.toLp 2 ∘ ⇑(MeasurableEquiv.piFinSuccAbove (fun x => ℝ) 0).symm ∘ Prod.map id ⇑MeasurableEquiv.finTwoArrow.symm
    ext z k; fin_cases k <;> simp [p3, ek] <;> rfl, fun z => by rw [wt_sp]; simp [Fin.prod_univ_three, p3, ek, wt]; /-> z : ℝ × ℝ × ℝ  ⊢ (1 + z.2.2 ^ 2)⁻¹ * ((1 + z.2.1 ^ 2)⁻¹ * (1 + z.1 ^ 2)⁻¹) = (1 + z.1 ^ 2)⁻¹ * ((1 + z.2.1 ^ 2)⁻¹ * (1 + z.2.2 ^ 2)⁻¹) -/ ring⟩
  have d := m.dc ((dc (boxD l h)).mul c)
  --> d : Dc fun x => ↑(boxD l h) (p3 x.1 x.2.1 x.2.2) * F (p3 x.1 x.2.1 x.2.2)
  have e (k) (q : k < 3) (f : ℝ → ℝ) : ∫ x, f x * ind (l k) (h k) x = (h k - l k) * av (l k) (h k) f := by
    rw [ind_mul, integral_indicator measurableSet_Ico, av, integral_Icc_eq_integral_Ico, mul_inv_cancel_left₀ (sub_pos.2 (p k q)).ne']
  have b (x y z) (a : ℝ) : (boxD l h).1 (p3 x y z) * a = a * ind (l 2) (h 2) z * ind (l 1) (h 1) y * ind (l 0) (h 0) x := by simp [boxD_ap, Fin.prod_univ_three, p3, ek]; /-> ⊢ ind (l 0) (h 0) x * ind (l 1) (h 1) y * ind (l 2) (h 2) z * a = … -/ ring
  rw [m.eq ((dc (boxD l h)).mul c).int]; refine (integral_prod _ d.int).trans ((integral_congr_ae (ae_of_all _ fun x => integral_prod _ (d.right x).int)).trans ?_)
  --> ⊢ ∫ (a : ℝ), ∫ (x : ℝ), ∫ (y : ℝ), ↑(boxD l h) (p3 (a, x, y).1 (a, x, y).2.1 (a, x, y).2.2) * F (p3 (a, x, y).1 (a, x, y).2.1 (a, x, y).2.2) ∂volume ∂volume = …
  simp only [b, integral_mul_const, e 0 (by omega), e 1 (by omega), e 2 (by omega), av_mul]; /-> ⊢ (h 0 - l 0) * ((h 1 - l 1) * ((h 2 - l 2) * av (l 0) (h 0) fun x => av (l 1) (h 1) fun x_1 => av (l 2) (h 2) fun x_2 => F (p3 x x_1 x_2))) = … * av (l 0) (h 0) fun x => av (l 1) (h 1) fun x_1 => av (l 2) (h 2) fun x_2 => F (p3 x x_1 x_2) -/ ring
lemma poincare {l h : ℕ → ℝ} (p : ∀ k < 3, l k < h k) {w W θ : ℝ} (w0 : 0 ≤ w) (hW : W = w * ((h 0 - l 0) * (h 1 - l 1) * (h 2 - l 2))) (e : ∀ k < 3, W * (h k - l k) ^ 2 ≤ 9.86 * θ) (f : H1) :
    W * ∫ x, (boxD l h).1 x * f.1 x ^ 2 ≤ θ * (∫ x, (boxD l h).1 x * g2 f.1 x) + w * ip (boxD l h) (vl f) ^ 2 := by
  rw [ip_eq, vl_ap, int_box p (dcv f), int_box p (dcv f).sq, int_box p (dcg f)]
  --> ⊢ W * ((h 0 - l 0) * (h 1 - l 1) * (h 2 - l 2) * av (l 0) (h 0) fun x => av (l 1) (h 1) fun y => av (l 2) (h 2) fun z => ↑f (p3 x y z) ^ 2) ≤ θ * ((h 0 - l 0) * (h 1 - l 1) * (h 2 - l 2) * av (l 0) (h 0) fun x => av (l 1) (h 1) fun y => av (l 2) (h 2) fun z => g2 (↑f) (p3 x y z)) + w * ((h 0 - l 0) * (h 1 - l 1) * (h 2 - l 2) * av (l 0) (h 0) fun x => av (l 1) (h 1) fun y => av (l 2) (h 2) fun z => ↑f (p3 x y z)) ^ 2
  have p0 := p 0 (by omega); have p1 := p 1 (by omega); have p2 := p 2 (by omega)
  --> p0 : l 0 < h 0;  p1 : l 1 < h 1;  p2 : l 2 < h 2
  have V := (mul_pos (mul_pos (sub_pos.2 p0) (sub_pos.2 p1)) (sub_pos.2 p2)).le
  --> V : 0 ≤ (h 0 - l 0) * (h 1 - l 1) * (h 2 - l 2)
  have w1 : 0 ≤ W := hW ▸ mul_nonneg w0 V
  have c := (smo f).continuous; have c0 := pd_cont (smo f) 0; have c1 := pd_cont (smo f) 1; have c2 := pd_cont (smo f) 2
  --> c : Continuous ↑f;  c0 : Continuous (pd 0 ↑f);  c1 : Continuous (pd 1 ↑f);  c2 : Continuous (pd 2 ↑f)
  have D := pd_has (smo f); simp only [g2, Fin.sum_univ_three]; generalize f.1 = F at *
  --> F : Space → ℝ;  c : Continuous F;  c0 : Continuous (pd 0 F);  c1 : Continuous (pd 1 F)
  --> c2 : Continuous (pd 2 F)
  --> D : ∀ (k : Fin 3) (y : Space) (t : ℝ), HasDerivAt (fun t => F (y + t • ek k)) (pd k F (y + t • ek k)) t
  --> ⊢ W * (… * av (l 0) (h 0) fun x => av (l 1) (h 1) fun y => av (l 2) (h 2) fun z => F (p3 x y z) ^ 2) ≤ θ * (… * av (l 0) (h 0) fun x => av (l 1) (h 1) fun y => av (l 2) (h 2) fun z => pd 0 F (p3 x y z) ^ 2 + pd 1 F (p3 x y z) ^ 2 + pd 2 F (p3 x y z) ^ 2) + w * (… * av (l 0) (h 0) fun x => av (l 1) (h 1) fun y => av (l 2) (h 2) fun z => F (p3 x y z)) ^ 2
  have q0 (y z) := po1 (f := fun x => F (p3 x y z)) (g := fun x => pd 0 F (p3 x y z)) p0 w1 (e 0 (by omega)) (fun x => by convert D 0 (p3 0 y z) x using 3 <;> unfold p3 <;> module) (c0.comp (by fun_prop))
  --> q0 : ∀ (y z : ℝ), Po (l 0) (h 0) W (fun x => F (p3 x y z)) fun x => θ * pd 0 F (p3 x y z) ^ 2
  have q1 (x z) := po1 (f := fun y => F (p3 x y z)) (g := fun y => pd 1 F (p3 x y z)) p1 w1 (e 1 (by omega)) (fun y => by convert D 1 (p3 x 0 z) y using 3 <;> unfold p3 <;> module) (c1.comp (by fun_prop))
  --> q1 : ∀ (x z : ℝ), Po (l 1) (h 1) W (fun y => F (p3 x y z)) fun x_1 => θ * pd 1 F (p3 x x_1 z) ^ 2
  have q2 (x y) := po1 (f := fun z => F (p3 x y z)) (g := fun z => pd 2 F (p3 x y z)) p2 w1 (e 2 (by omega)) (fun z => by convert D 2 (p3 x y 0) z using 3 <;> unfold p3 <;> module) (c2.comp (by fun_prop))
  --> q2 : ∀ (x y : ℝ), Po (l 2) (h 2) W (fun z => F (p3 x y z)) fun x_1 => θ * pd 2 F (p3 x y x_1) ^ 2
  clear D; generalize pd 0 F = F0, pd 1 F = F1, pd 2 F = F2 at *
  --> F0 F1 F2 : Space → ℝ;  c0 : Continuous F0;  c1 : Continuous F1;  c2 : Continuous F2
  --> q0 : ∀ (y z : ℝ), Po (l 0) (h 0) W (fun x => F (p3 x y z)) fun x => θ * F0 (p3 x y z) ^ 2
  --> q1 : ∀ (x z : ℝ), Po (l 1) (h 1) W (fun y => F (p3 x y z)) fun x_1 => θ * F1 (p3 x x_1 z) ^ 2
  --> q2 : ∀ (x y : ℝ), Po (l 2) (h 2) W (fun z => F (p3 x y z)) fun x_1 => θ * F2 (p3 x y x_1) ^ 2
  --> ⊢ … ≤ θ * (… * av (l 0) (h 0) fun x => av (l 1) (h 1) fun y => av (l 2) (h 2) fun z => F0 (p3 x y z) ^ 2 + F1 (p3 x y z) ^ 2 + F2 (p3 x y z) ^ 2) + …
  have r2 := av_le p0 fun x => av_le p1 fun y => (q2 x y).le p2
  --> r2 : (av (l 0) (h 0) fun x => av (l 1) (h 1) fun y => W * av (l 2) (h 2) fun x_1 => F (p3 x y x_1) ^ 2) ≤ av (l 0) (h 0) fun x => av (l 1) (h 1) fun y => W * (av (l 2) (h 2) fun z => F (p3 x y z)) ^ 2 + av (l 2) (h 2) fun x_1 => θ * F2 (p3 x y x_1) ^ 2
  have r1 := av_le p0 fun x => (Po.mix (q1 x) w1 p1 p2).le p1
  --> r1 : (av (l 0) (h 0) fun x => W * av (l 1) (h 1) fun x_1 => (av (l 2) (h 2) fun y => F (p3 x x_1 y)) ^ 2) ≤ av (l 0) (h 0) fun x => W * (av (l 1) (h 1) fun x_1 => av (l 2) (h 2) fun y => F (p3 x x_1 y)) ^ 2 + av (l 1) (h 1) fun x_1 => av (l 2) (h 2) fun y => θ * F1 (p3 x x_1 y) ^ 2
  have r0 := (Po.mix (fun y => Po.mix (q0 y) w1 p0 p2) w1 p0 p1).le p0
  --> r0 : (W * av (l 0) (h 0) fun x => (av (l 1) (h 1) fun y => av (l 2) (h 2) fun y_1 => F (p3 x y y_1)) ^ 2) ≤ W * (av (l 0) (h 0) fun x => av (l 1) (h 1) fun y => av (l 2) (h 2) fun y_1 => F (p3 x y y_1)) ^ 2 + av (l 0) (h 0) fun x => av (l 1) (h 1) fun y => av (l 2) (h 2) fun y_1 => θ * F0 (p3 x y y_1) ^ 2
  simp (disch := fun_prop) only [av_add, av_mul] at r0 r1 r2 ⊢
  --> r0 : … ≤ … + θ * av (l 0) (h 0) fun x => av (l 1) (h 1) fun x_1 => av (l 2) (h 2) fun x_2 => F0 (p3 x x_1 x_2) ^ 2
  --> r1 : (W * av (l 0) (h 0) fun x => …) ≤ (W * av (l 0) (h 0) fun x => …) + θ * av (l 0) (h 0) fun x => av (l 1) (h 1) fun x_1 => av (l 2) (h 2) fun x_2 => F1 (p3 x x_1 x_2) ^ 2
  --> r2 : (W * av (l 0) (h 0) fun x => av (l 1) (h 1) fun x_1 => av (l 2) (h 2) fun x_2 => F (p3 x x_1 x_2) ^ 2) ≤ (W * av (l 0) (h 0) fun x => av (l 1) (h 1) fun x_1 => (av (l 2) (h 2) fun z => F (p3 x x_1 z)) ^ 2) + θ * av (l 0) (h 0) fun x => av (l 1) (h 1) fun x_1 => av (l 2) (h 2) fun x_2 => F2 (p3 x x_1 x_2) ^ 2
  --> ⊢ … ≤ θ * (… * (((av (l 0) (h 0) fun x => av (l 1) (h 1) fun x_1 => av (l 2) (h 2) fun x_2 => F0 (p3 x x_1 x_2) ^ 2) + av (l 0) (h 0) fun x => av (l 1) (h 1) fun x_1 => av (l 2) (h 2) fun x_2 => F1 (p3 x x_1 x_2) ^ 2) + av (l 0) (h 0) fun x => av (l 1) (h 1) fun x_1 => av (l 2) (h 2) fun x_2 => F2 (p3 x x_1 x_2) ^ 2)) + …
  have := mul_le_mul_of_nonneg_left (add_le_add (add_le_add r0 r1) r2) V
  generalize (h 0 - l 0) * (h 1 - l 1) * (h 2 - l 2) = v at *; subst hW; linarith

def Co (f : Dec Space) (ξ : Space) : ℝ := ∫ x, cos (inner ℝ x ξ) * f.1 x
def Si (f : Dec Space) (ξ : Space) : ℝ := ∫ x, sin (inner ℝ x ξ) * f.1 x
lemma hi_Co (f : Dec Space) (ξ) : HI (fun x => cos (inner ℝ x ξ) * f.1 x) (Co f ξ) := HI.of (Bd.dc ⟨by fun_prop, 1, fun _ => abs_cos_le_one _⟩ (dc f)).int
lemma hi_Si (f : Dec Space) (ξ) : HI (fun x => sin (inner ℝ x ξ) * f.1 x) (Si f ξ) := HI.of (Bd.dc ⟨by fun_prop, 1, fun _ => abs_sin_le_one _⟩ (dc f)).int
lemma HI.tens {f g : Space → ℝ} {a b} (h : HI f a) (k : HI g b) : HI (fun z : Space × Space => f z.1 * g z.2) (a * b) := ⟨h.1.mul_prod k.1, h.2 ▸ k.2 ▸ integral_prod_mul f g⟩
lemma hi_gcos {b : ℝ} (p : 0 < b) (w : Space) : HI (fun ξ : Space => exp (-(b * ‖ξ‖ ^ 2)) * cos (inner ℝ w ξ)) (√(π / b) ^ 3 * exp (-(‖w‖ ^ 2 / (4 * b)))) := by
  have i := GaussianFourier.integrable_cexp_neg_mul_sq_norm_add (b := b) p Complex.I w
  --> i : Integrable (fun v => Complex.exp (-↑b * ↑‖v‖ ^ 2 + Complex.I * ↑(inner ℝ w v))) volume
  refine HI.congr ⟨i.re, integral_re i⟩ (fun x => by simp [Complex.exp_re, ← Complex.ofReal_pow]) ?_
  --> ⊢ RCLike.re (∫ (x : Space), Complex.exp (-↑b * ↑‖x‖ ^ 2 + Complex.I * ↑(inner ℝ w x))) = √(π / b) ^ 3 * rexp (-(‖w‖ ^ 2 / (4 * b)))
  rw [GaussianFourier.integral_cexp_neg_mul_sq_norm_add (b := b) p, ← Complex.ofReal_re (√_ ^ 3 * _), sqrt_eq_rpow, ← rpow_mul_natCast (by positivity)]
  --> ⊢ RCLike.re ((↑π / ↑b) ^ (↑(Module.finrank ℝ Space) / 2) * Complex.exp (Complex.I ^ 2 * ↑‖w‖ ^ 2 / (4 * ↑b))) = (↑((π / b) ^ (1 / 2 * ↑3) * rexp (-(‖w‖ ^ 2 / (4 * b))))).re
  refine congrArg Complex.re ?_; rw [Complex.ofReal_mul, Complex.ofReal_cpow (by positivity)]; /-> ⊢ … * … = ↑(π / b) ^ ↑(1 / 2 * ↑3) * ↑(rexp (-(‖w‖ ^ 2 / (4 * b)))) -/ norm_num [neg_div]
lemma hi_gau {b : ℝ} (p : 0 < b) (w : Space) : HI (gau b w) (√(π / b) ^ 3) := by
  have h : HI (fun x : Space => exp (-(b * ‖x‖ ^ 2))) (√(π / b) ^ 3) := by simpa using hi_gcos p 0
  exact ⟨h.1.comp_sub_right w, (integral_sub_right_eq_self _ w).trans h.2⟩
lemma hi_N {a : ℝ} (p : 0 < a) (f g) : HI (fun ξ : Space => exp (-(1 / (4 * a) * ‖ξ‖ ^ 2)) * (Co f ξ * Co g ξ + Si f ξ * Si g ξ)) ((2 * π) ^ 3 * (√(a / π) ^ 3 * J2 (kgau p.le) f g)) := by
  have q : 0 < 1 / (4 * a) := by positivity
  have i := Bd.imul (f := fun z : Space × Space × Space => cos (inner ℝ (z.2.1 - z.2.2) z.1)) ⟨by fun_prop, 1, fun _ => abs_cos_le_one _⟩ ((hi_gau q 0).1.mul_prod ((dc f).tens (dc g)).int)
  --> i : Integrable (fun x => cos (inner ℝ (x.2.1 - x.2.2) x.1) * (gau (1 / (4 * a)) 0 x.1 * (↑f x.2.1 * ↑g x.2.2))) volume
  refine HI.congr ⟨i.integral_prod_left, (integral_prod _ i).symm.trans (integral_prod_symm _ i)⟩ (fun ξ => ?_) ?_
  --> ξ : Space
  --> ⊢ ∫ (y : Space × Space), cos (inner ℝ ((ξ, y).2.1 - (ξ, y).2.2) (ξ, y).1) * (gau (1 / (4 * a)) 0 (ξ, y).1 * (↑f (ξ, y).2.1 * ↑g (ξ, y).2.2)) = …
  · exact (((((hi_Co f ξ).tens (hi_Co g ξ)).add ((hi_Si f ξ).tens (hi_Si g ξ))).cmul _).congr fun z => by simp only [inner_sub_left, cos_sub, gau, sub_zero]; ring).2
  --> ⊢ ∫ (y : Space × Space) (x : Space), cos (inner ℝ ((x, y).2.1 - (x, y).2.2) (x, y).1) * (gau (1 / (4 * a)) 0 (x, y).1 * (↑f (x, y).2.1 * ↑g (x, y).2.2)) = (2 * π) ^ 3 * (√(a / π) ^ 3 * ((J2 ⋯) f) g)
  · refine ((((hi_J2 ..).cmul _).cmul _).congr fun z => Eq.symm (((hi_gcos q (z.1 - z.2)).cmul (f.1 z.1 * g.1 z.2)).congr (fun ξ => by simp only [gau, sub_zero]; ring) ?_).2).2
    --> z : Space × Space
    --> ⊢ ↑f z.1 * ↑g z.2 * (√(π / (1 / (4 * a))) ^ 3 * rexp (-(‖z.1 - z.2‖ ^ 2 / (4 * (1 / (4 * a)))))) = (2 * π) ^ 3 * (√(a / π) ^ 3 * (gau a z.2 z.1 * (↑f z.1 * ↑g z.2)))
    rw [show π / (1 / (4 * a)) = (2 * π) ^ 2 * (a / π) by field_simp; ring, sqrt_mul (by positivity), sqrt_sq (by positivity), show ‖z.1 - z.2‖ ^ 2 / (4 * (1 / (4 * a))) = a * ‖z.1 - z.2‖ ^ 2 by field_simp, gau]; /-> ⊢ ↑f z.1 * ↑g z.2 * ((2 * π * √(a / π)) ^ 3 * rexp (-(a * ‖z.1 - z.2‖ ^ 2))) = (2 * π) ^ 3 * (√(a / π) ^ 3 * (rexp (-(a * ‖z.1 - z.2‖ ^ 2)) * (↑f z.1 * ↑g z.2))) -/ ring
def cor (f g : Dec Space) (t : Space) : ℝ := ∫ y, f.1 (t + y) * g.1 y
lemma hi_cor {e : ℝ} (p : 0 < e) (f g) : HI (fun z => gau 1 0 z * cor f g (e • z)) (√π ^ 3 * (√(e⁻¹ ^ 2 / π) ^ 3 * J2 (kgau (sq_nonneg e⁻¹)) f g)) := by
  have h := hi_J2 (kgau (sq_nonneg e⁻¹)) f g
  --> h : HI (fun z => gau (e⁻¹ ^ 2) z.2 z.1 * (↑f z.1 * ↑g z.2)) (((J2 ⋯) f) g)
  have m := measurePreserving_add_prod (volume : Measure Space) volume
  --> m : MeasurePreserving (fun z => (z.1 + z.2, z.2)) (volume.prod volume) (volume.prod volume)
  have i := m.integrable_comp_of_integrable h.1
  --> i : Integrable ((fun z => gau (e⁻¹ ^ 2) z.2 z.1 * (↑f z.1 * ↑g z.2)) ∘ fun z => (z.1 + z.2, z.2)) (volume.prod volume)
  have k : HI (fun t => gau (e⁻¹ ^ 2) 0 t * cor f g t) (J2 (kgau (sq_nonneg e⁻¹)) f g) := by
    refine HI.congr ⟨i.integral_prod_left, (integral_prod _ i).symm⟩ (fun t => by simp [gau, cor, integral_const_mul]) ?_
    --> ⊢ ∫ (z : Space × Space), ((fun z => gau (e⁻¹ ^ 2) z.2 z.1 * (↑f z.1 * ↑g z.2)) ∘ fun z => (z.1 + z.2, z.2)) z ∂volume.prod volume = ((J2 ⋯) f) g
    refine (integral_map m.measurable.aemeasurable (f := fun z => gau (e⁻¹ ^ 2) z.2 z.1 * (f.1 z.1 * g.1 z.2)) (by rw [m.map_eq]; exact h.1.1)).symm.trans ?_; rw [m.map_eq]; /-> ⊢ ∫ (y : Space × Space), gau (e⁻¹ ^ 2) y.2 y.1 * (↑f y.1 * ↑g y.2) ∂volume.prod volume = ((J2 ⋯) f) g -/ exact h.2
  refine HI.congr ⟨k.1.comp_smul p.ne', Measure.integral_comp_smul_of_nonneg (hR := p.le) volume (fun t => gau (e⁻¹ ^ 2) 0 t * cor f g t) e⟩ (fun z => ?_) ?_
  --> z : Space  ⊢ gau (e⁻¹ ^ 2) 0 (e • z) * cor f g (e • z) = gau 1 0 z * cor f g (e • z)
  · simp [gau, norm_smul, mul_pow, p.ne']
  --> ⊢ (e ^ Module.finrank ℝ Space)⁻¹ • ∫ (x : Space), gau (e⁻¹ ^ 2) 0 x * cor f g x = √π ^ 3 * (√(e⁻¹ ^ 2 / π) ^ 3 * ((J2 ⋯) f) g)
  · rw [k.2, sqrt_div (sq_nonneg _), sqrt_sq (by positivity)]; simp only [finrank_euclideanSpace_fin, smul_eq_mul]; generalize J2 _ f g = J; /-> J : ℝ  ⊢ (e ^ 3)⁻¹ * J = √π ^ 3 * ((e⁻¹ / √π) ^ 3 * J) -/ field_simp
lemma fourier_le {a k h : ℝ} {n} {c t : ℕ → ℝ} (a0 : 0 ≤ a) (k0 : 0 ≤ k) (h0 : 0 ≤ h) (c0 : ∀ i, 0 ≤ c i) (t0 : ∀ i, 0 < t i)
    (H : ∀ r, 0 ≤ r → 1 ≤ (a * r ^ 2 + k) * (h + gsum n c (fun i => 1 / (4 * t i)) r)) (f : H1) (l : Dec Space) :
    2 * ip (vl f) l ≤ a * Kn f f + k * ip (vl f) (vl f) + h * ip l l + ∑ i ∈ range n, c i * (√(t i / π) ^ 3 * J2 (kgau (t0 i).le) l l) := by
  have G : HI (gau 1 0) (√π ^ 3) := by simpa using hi_gau one_pos 0
  have P : 0 < √π ^ 3 := by positivity
  obtain ⟨C, hC⟩ := (dcv f).bd.2
  --> C : ℝ;  hC : ∀ (x : Space), |↑f x| ≤ C
  have B (t) : ∀ᵐ y, ‖f.1 (t + y) * l.1 y‖ ≤ C * |l.1 y| := ae_of_all _ fun y => by rw [norm_mul]; /-> t0 : ∀ (i : ℕ), 0 < t✝ i;  H : ∀ (r : ℝ), 0 ≤ r → 1 ≤ (a * r ^ 2 + k) * (h + gsum n c (fun i => 1 / (4 * t✝ i)) r);  t y : Space  ⊢ ‖↑f (t + y)‖ * ‖↑l y‖ ≤ C * |↑l y| -/ exact mul_le_mul_of_nonneg_right (hC _) (abs_nonneg _)
  have I (f g : Dec Space) (t) := (((dc f).bd.comp (measurable_const_add t)).dc (dc g)).int
  --> I : ∀ (f g : ↥(Dec Space)) (t : Space), Integrable (fun x => ↑f (t + x) * ↑g x) volume
  have cc : Continuous (cor (vl f) l) := continuous_of_dominated (fun t => (I (vl f) l t).1) B ((dc l).int.abs.const_mul C) (ae_of_all _ fun y => ((smo f).continuous.comp (by fun_prop)).mul continuous_const)
  have cM : Continuous fun e : ℝ => ∫ z, gau 1 0 z * cor (vl f) l (e • z) := continuous_of_dominated (fun e => G.1.1.mul (cc.comp (continuous_const_smul e)).aestronglyMeasurable)
    (fun e => ae_of_all _ fun z => (norm_mul _ _).trans_le (mul_le_mul_of_nonneg_left (norm_integral_le_of_norm_le ((dc l).int.abs.const_mul C) (B _)) (norm_nonneg _))) (G.1.norm.mul_const _) (ae_of_all _ fun z => by fun_prop)
  refine le_of_mul_le_mul_left ?_ P
  --> ⊢ √π ^ 3 * (2 * (ip (vl f)) l) ≤ √π ^ 3 * (… + …)
  rw [show √π ^ 3 * (2 * ip (vl f) l) = 2 * ∫ z, gau 1 0 z * cor (vl f) l ((0:ℝ) • z) by simp [cor, integral_mul_const, G.2, ip_eq]; /-> ⊢ √π ^ 3 * (2 * ∫ (x : Space), ↑(vl f) x * ↑l x) = 2 * (√π ^ 3 * ∫ (y : Space), ↑(vl f) y * ↑l y) -/ ring]
  --> ⊢ 2 * ∫ (z : Space), gau 1 0 z * cor (vl f) l (0 • z) ≤ …
  refine le_of_tendsto (((cM.tendsto 0).const_mul 2).mono_left (nhdsWithin_le_nhds (s := Set.Ioi 0))) (eventually_nhdsWithin_of_forall fun e (p : 0 < e) => ?_)
  --> e : ℝ;  p : 0 < e  ⊢ 2 * ∫ (z : Space), gau 1 0 z * cor (vl f) l (e • z) ≤ …
  rw [(hi_cor p _ _).2, mul_left_comm]; refine mul_le_mul_of_nonneg_left ?_ P.le
  --> ⊢ 2 * (√(e⁻¹ ^ 2 / π) ^ 3 * ((J2 ⋯) (vl f)) l) ≤ … + …
  have N (f : Dec Space) : √(e⁻¹ ^ 2 / π) ^ 3 * J2 (kgau (sq_nonneg e⁻¹)) f f ≤ ip f f := by
    refine le_of_mul_le_mul_left (((hi_cor p f f).le (G.cmul (ip f f)) fun z => ?_).trans_eq (mul_comm _ _)) P
    --> z : Space  ⊢ gau 1 0 z * cor f f (e • z) ≤ (ip f) f * gau 1 0 z
    rw [mul_comm]; refine mul_le_mul_of_nonneg_right ?_ (gau_pos ..).le
    --> ⊢ cor f f (e • z) ≤ (ip f) f
    have := ((HI.of (I f f (e • z))).cmul 2).le (HI.add ⟨(hi_ip f f).1.comp_add_left (e • z), (integral_add_left_eq_self (fun x => f.1 x * f.1 x) _).trans (hi_ip f f).2⟩ (hi_ip f f)) fun x => by nlinarith [sq_nonneg (f.1 (e • z + x) - f.1 x)]
    --> this : 2 * ∫ (x : Space), ↑f (e • z + x) * ↑f x ≤ (ip f) f + (ip f) f
    unfold cor; /-> ⊢ ∫ (y : Space), ↑f (e • z + y) * ↑f y ≤ (ip f) f -/ linarith
  have q : 0 < e⁻¹ ^ 2 := by positivity
  rw [Kn_eq]; grw [← N (vl f), ← N l, ← sum_le_sum fun j _ => N (dr j f)]
  --> ⊢ … ≤ a * ∑ i, √(e⁻¹ ^ 2 / π) ^ 3 * ((J2 ⋯) ((dr i) f)) ((dr i) f) + k * (√(e⁻¹ ^ 2 / π) ^ 3 * ((J2 ⋯) (vl f)) (vl f)) + h * (√(e⁻¹ ^ 2 / π) ^ 3 * ((J2 ⋯) l) l) + …
  refine le_of_mul_le_mul_left ?_ (by positivity : 0 < (2 * π) ^ 3)
  --> ⊢ (2 * π) ^ 3 * (2 * …) ≤ (2 * π) ^ 3 * (… + …)
  simp only [mul_add, mul_left_comm ((2 * π) ^ 3) 2, mul_left_comm ((2 * π) ^ 3) a, mul_left_comm ((2 * π) ^ 3) k, mul_left_comm ((2 * π) ^ 3) h, mul_left_comm ((2 * π) ^ 3) (c _), mul_sum _ _ ((2 * π) ^ 3)]
  --> ⊢ 2 * ((2 * π) ^ 3 * …) ≤ a * ∑ i, (2 * π) ^ 3 * (√(e⁻¹ ^ 2 / π) ^ 3 * ((J2 ⋯) ((dr i) f)) ((dr i) f)) + k * ((2 * π) ^ 3 * …) + h * ((2 * π) ^ 3 * (√(e⁻¹ ^ 2 / π) ^ 3 * ((J2 ⋯) l) l)) + ∑ x ∈ range n, c x * ((2 * π) ^ 3 * (√(t x / π) ^ 3 * ((J2 ⋯) l) l))
  refine ((hi_N q _ _).cmul 2).le (((((HI.sum _ fun j _ => hi_N q _ _).cmul a).add ((hi_N q _ _).cmul k)).add ((hi_N q _ _).cmul h)).add (HI.sum _ fun i _ => (hi_N (t0 i) l l).cmul _)) fun ξ => ?_
  --> ξ : Space  ⊢ (long)
  have d1 (j) : Co (dr j f) ξ - ξ j * Si (vl f) ξ = 0 := have X := (hi_Co (dr j f) ξ).sub ((hi_Si (vl f) ξ).cmul (ξ j))
    X.2.symm.trans (((((pd_inn ξ j).comp fun _ => hasDerivAt_cos _).mul (pd_H f j)).congr fun x => by simp only [dr_ap, vl_ap]; ring).hi (hi_Co (vl f) ξ).1 X.1).2
  have d2 (j) : Si (dr j f) ξ - -ξ j * Co (vl f) ξ = 0 := have X := (hi_Si (dr j f) ξ).sub ((hi_Co (vl f) ξ).cmul (-ξ j))
    X.2.symm.trans (((((pd_inn ξ j).comp fun _ => hasDerivAt_sin _).mul (pd_H f j)).congr fun x => by simp only [dr_ap, vl_ap]; ring).hi (hi_Si (vl f) ξ).1 X.1).2
  simp only [sub_eq_zero] at d1 d2; simp only [d1, d2, ← mul_assoc (c _), ← sum_mul, Fin.sum_univ_three]
  --> d1 : ∀ (j : Fin 3), Co ((dr j) f) ξ = ξ.ofLp j * Si (vl f) ξ
  --> d2 : ∀ (j : Fin 3), Si ((dr j) f) ξ = -ξ.ofLp j * Co (vl f) ξ  ⊢ (long)
  have H := H ‖ξ‖ (norm_nonneg _)
  --> H : 1 ≤ (a * ‖ξ‖ ^ 2 + k) * (h + gsum n c (fun i => 1 / (4 * t i)) ‖ξ‖)  ⊢ (long)
  have g0 : 0 ≤ gsum n c (fun i => 1 / (4 * t i)) ‖ξ‖ := sum_nonneg fun i _ => mul_nonneg (c0 i) (exp_pos _).le
  have E0 := (exp_pos (-(1 / (4 * e⁻¹ ^ 2) * ‖ξ‖ ^ 2))).le
  --> E0 : 0 ≤ rexp (-(1 / (4 * e⁻¹ ^ 2) * ‖ξ‖ ^ 2))  ⊢ (long)
  have E1 : exp (-(1 / (4 * e⁻¹ ^ 2) * ‖ξ‖ ^ 2)) ≤ 1 := exp_le_one_iff.2 (neg_nonpos.2 (by positivity))
  unfold gsum at H g0; generalize ∑ i ∈ range n, c i * _ = g at *; generalize exp _ = E at *
  --> g : ℝ;  H : 1 ≤ (a * ‖ξ‖ ^ 2 + k) * (h + g);  g0 : 0 ≤ g;  E : ℝ;  E0 : 0 ≤ E;  E1 : E ≤ 1  ⊢ (long)
  have K (x y : ℝ) : 2 * (x * y) ≤ (a * ‖ξ‖ ^ 2 + k) * x ^ 2 + (h + g) * y ^ 2 :=
    le_of_mul_le_mul_left (by linarith [sq_nonneg ((a * ‖ξ‖ ^ 2 + k) * x - y), mul_le_mul_of_nonneg_right H (sq_nonneg y)]) (pos_of_mul_pos_left (one_pos.trans_le H) (by positivity))
  rw [nsq, Fin.sum_univ_three] at K
  --> K : ∀ (x y : ℝ), 2 * (x * y) ≤ (a * (ξ.ofLp 0 ^ 2 + ξ.ofLp 1 ^ 2 + ξ.ofLp 2 ^ 2) + k) * x ^ 2 + (h + g) * y ^ 2
  --> ⊢ (long)
  linarith [mul_le_mul_of_nonneg_left (add_le_add (K (Co (vl f) ξ) (Co l ξ)) (K (Si (vl f) ξ) (Si l ξ))) E0, mul_le_mul_of_nonneg_right E1 (by positivity : 0 ≤ g * (Co l ξ ^ 2 + Si l ξ ^ 2))]
end P
end

end

-- Part Tree
section
noncomputable section
open MeasureTheory Finset Real Numerics
namespace P
lemma uT_nn (t) : 0 ≤ uT t := by unfold uT; /-> ⊢ 0 ≤ if t = 0 then 0 else |uT_ t| -/ positivity
lemma wT_pos (t) : 0 < wT t := exp_pos _
lemma vT_nn (a t) : 0 ≤ vT a t := by unfold vT wT bT; /-> ⊢ 0 ≤ 2 * rexp (wT_ t) * rexp (bT_ a t) / (2 * rexp (wT_ t) + rexp (bT_ a t)) -/ positivity
def gU (t : ℕ) : Space → ℝ := gau (uT t) (Rn (uA t))
def Us (n : ℕ) (c : ℕ → ℝ) (x : Space) : ℝ := ∑ t ∈ range n, c t * gU t x
lemma Us_bd (n c) : Bd (Us n c) := Bd.sum _ fun t => (Bd.const _).mul (gau_bd (uT_nn t) _)
def Uf (n : ℕ) (c : ℕ → ℝ) := Vf (Us_bd n c).kato
lemma hi_Vf {v} (k : Kato v) (f g : H1) : HI (fun x => v x * (f.1 x * g.1 x)) (Vf k f g) := hi_ipw k (vl f) (vl g)
lemma hi_Uf (n c) (f g : H1) : HI (fun x => Us n c x * (f.1 x * g.1 x)) (Uf n c f g) := hi_Vf ..
lemma hi_v (f g : H1) : HI (fun x => f.1 x * g.1 x) (ip (vl f) (vl g)) := hi_ip (vl f) (vl g)
def Sf : H1 →ₗ[ℝ] H1 →ₗ[ℝ] ℝ := a0 • Kn + k0 • ip.compl₁₂ vl vl
lemma Sf_eq (f g) : Sf f g = a0 * Kn f g + k0 * ip (vl f) (vl g) := rfl
lemma Sf_comm (f g) : Sf f g = Sf g f := by rw [Sf_eq, Sf_eq, Kn_comm, ip_comm]
lemma Uf_comm (n c f g) : Uf n c f g = Uf n c g f := Vf_comm ..
lemma Us_split (x) : Us nU uC x = ∑ c ∈ range 3, gsum nU (fun t => if uA t = c then uC t else 0) uT ‖x - Rn c‖ := by
  refine Eq.trans (sc fun t _ => ?_) sum_comm
  --> t : ℕ;  x✝ : t < nU
  --> ⊢ uC t * gU t x = ∑ y ∈ range 3, (fun t => if uA t = y then uC t else 0) t * rexp (-(uT t * ‖x - Rn y‖ ^ 2))
  have : uA t < 3 := by unfold uA; /-> ⊢ (if t < 3 then t else uA_ t % 3) < 3 -/ split_ifs <;> omega
  simp only [ite_mul, zero_mul, sum_ite_eq, mem_range, this, if_true, gU, gau]
lemma sle {n} {f g : ℕ → ℝ} (h : ∀ i < n, f i ≤ g i) : ∑ i ∈ range n, f i ≤ ∑ i ∈ range n, g i := sum_le_sum fun i k => h i (mem_range.1 k)
lemma box_cases (l h x) : ((boxD l h).1 x = 1 ∧ ∀ k : Fin 3, l k ≤ x k ∧ x k < h k) ∨ ((boxD l h).1 x = 0 ∧ ∃ k : Fin 3, x k < l k ∨ h k ≤ x k) := by
  rw [boxD_ap]; unfold ind; by_cases a : ∀ k : Fin 3, l k ≤ x k ∧ x k < h k
  --> a : ∀ (k : Fin 3), l ↑k ≤ x.ofLp k ∧ x.ofLp k < h ↑k
  --> ⊢ ((∏ k, if l ↑k ≤ x.ofLp k ∧ x.ofLp k < h ↑k then 1 else 0) = 1 ∧ …) ∨ (∏ k, if l ↑k ≤ x.ofLp k ∧ x.ofLp k < h ↑k then 1 else 0) = 0 ∧ …
  · exact .inl ⟨prod_eq_one fun k _ => if_pos (a k), a⟩
  --> a : ¬∀ (k : Fin 3), l ↑k ≤ x.ofLp k ∧ x.ofLp k < h ↑k
  --> ⊢ ((∏ k, if l ↑k ≤ x.ofLp k ∧ x.ofLp k < h ↑k then 1 else 0) = 1 ∧ …) ∨ (∏ k, if l ↑k ≤ x.ofLp k ∧ x.ofLp k < h ↑k then 1 else 0) = 0 ∧ …
  · obtain ⟨k, a⟩ := not_forall.1 a; /-> k : Fin 3;  a : ¬(l ↑k ≤ x.ofLp k ∧ x.ofLp k < h ↑k) -/ exact .inr ⟨prod_eq_zero (mem_univ k) (if_neg a), k, by grind⟩
def bxD (w b : ℕ) : Dec Space := boxD (blo w b) (bhi w b)
def Vn (x : Space) : ℝ := ∑ c ∈ range 3, (gsum nW (vC c) (vT c) ‖x - Rn c‖ - ZN c * (1 / ‖x - Rn c‖))
lemma kVn : Kato Vn := Kato.sum _ fun c _ => (kgs1 _ _ (vT_nn c) _).sub ((kato1 _).cmul _)
variable [FF]
lemma tree {w} (hw : w < 2) (x) : ∑ b ∈ range (tK w + 1), (bxD w b).1 x = (boxD (tlo w 0) (thi w 0)).1 x := by
  obtain ⟨p, s⟩ := f_tree w hw
  --> p : ∀ i < 2 * tK w + 1, tP w i < 2 * tK w + 1 ∧ tQ w (tP w i) = i
  --> s : ∀ j < tK w, tD w j < 3 ∧ ∀ k < 3, tlo w (2 * j + 1) k = tlo w (tP w (tK w + 1 + j)) k ∧ thi w (2 * j + 2) k = thi w (tP w (tK w + 1 + j)) k ∧ if k = tD w j then thi w (2 * j + 1) k = tlo w (2 * j + 2) k ∧ tlo w (2 * j + 1) k ≤ thi w (2 * j + 1) k ∧ tlo w (2 * j + 2) k ≤ thi w (2 * j + 2) k else thi w (2 * j + 1) k = thi w (2 * j + 2) k ∧ tlo w (2 * j + 1) k = tlo w (2 * j + 2) k
  let χ (n) := (boxD (tlo w n) (thi w n)).1 x
  have i : Set.InjOn (tP w) (range (2 * tK w + 1)) := fun a ha b hb e => by rw [← (p a (mem_range.1 ha)).2, e, (p b (mem_range.1 hb)).2]
  have e := sum_image (f := χ) i
  --> e : ∑ x ∈ image (tP w) (range (2 * tK w + 1)), χ x = ∑ x ∈ range (2 * tK w + 1), χ (tP w x)
  rw [eq_of_subset_of_card_le (image_subset_iff.2 fun a ha => mem_range.2 (p a (mem_range.1 ha)).1) (card_image_of_injOn i).ge] at e
  --> e : ∑ x ∈ range (2 * tK w + 1), χ x = ∑ x ∈ range (2 * tK w + 1), χ (tP w x)
  have a (n) : ∑ i ∈ range (2 * n + 1), χ i = χ 0 + ∑ j ∈ range n, (χ (2 * j + 1) + χ (2 * j + 2)) := by
    induction n with
    --> ⊢ ∑ i ∈ range (2 * 0 + 1), χ i = χ 0 + ∑ j ∈ range 0, (χ (2 * j + 1) + χ (2 * j + 2))
    | zero => simp
    --> ih : ∑ i ∈ range (2 * n + 1), χ i = χ 0 + ∑ j ∈ range n, (χ (2 * j + 1) + χ (2 * j + 2))
    --> ⊢ ∑ i ∈ range (2 * (n + 1) + 1), χ i = χ 0 + ∑ j ∈ range (n + 1), (χ (2 * j + 1) + χ (2 * j + 2))
    | succ n ih => rw [show 2 * (n + 1) + 1 = 2 * n + 1 + 1 + 1 by ring, sum_range_succ, sum_range_succ, ih, sum_range_succ]; /-> ⊢ χ 0 + ∑ j ∈ range n, (χ (2 * j + 1) + χ (2 * j + 2)) + χ (2 * n + 1) + χ (2 * n + 2) = χ 0 + (∑ x ∈ range n, (χ (2 * x + 1) + χ (2 * x + 2)) + (χ (2 * n + 1) + χ (2 * n + 2))) -/ ring
  rw [a, show 2 * tK w + 1 = tK w + 1 + tK w by ring, sum_range_add _ (tK w + 1), sc (f := fun j => χ _ + χ _) (g := fun j => χ (tP w (tK w + 1 + j)))] at e
  --> e : χ 0 + ∑ i ∈ range (tK w), χ (tP w (tK w + 1 + i)) = ∑ x ∈ range (tK w + 1), χ (tP w x) + ∑ x ∈ range (tK w), χ (tP w (tK w + 1 + x))
  · exact (add_right_cancel e).symm
  --> e : χ 0 + ∑ j ∈ range (tK w), (χ (2 * j + 1) + χ (2 * j + 2)) = ∑ x ∈ range (tK w + 1), χ (tP w x) + ∑ x ∈ range (tK w), χ (tP w (tK w + 1 + x))
  --> ⊢ ∀ i < tK w, χ (2 * i + 1) + χ (2 * i + 2) = χ (tP w (tK w + 1 + i))
  intro j hj; obtain ⟨d, s⟩ := s j hj; clear e a i p
  --> j : ℕ;  hj : j < tK w;  d : tD w j < 3
  --> s : ∀ k < 3, tlo w (2 * j + 1) k = tlo w (tP w (tK w + 1 + j)) k ∧ thi w (2 * j + 2) k = thi w (tP w (tK w + 1 + j)) k ∧ if k = tD w j then thi w (2 * j + 1) k = tlo w (2 * j + 2) k ∧ tlo w (2 * j + 1) k ≤ thi w (2 * j + 1) k ∧ tlo w (2 * j + 2) k ≤ thi w (2 * j + 2) k else thi w (2 * j + 1) k = thi w (2 * j + 2) k ∧ tlo w (2 * j + 1) k = tlo w (2 * j + 2) k
  --> ⊢ χ (2 * j + 1) + χ (2 * j + 2) = χ (tP w (tK w + 1 + j))
  have q (k) (hk : k < 3) (y : ℝ) : let I (n) := ind (tlo w n k) (thi w n k) y
      if k = tD w j then I (tP w (tK w + 1 + j)) = I (2 * j + 1) + I (2 * j + 2) else I (tP w (tK w + 1 + j)) = I (2 * j + 1) ∧ I (2 * j + 2) = I (2 * j + 1) := by
    obtain ⟨a, b, c⟩ := s k hk; simp only [← a, ← b]; clear * - c; split_ifs at c ⊢
    --> h✝ : k = tD w j
    --> c : thi w (2 * j + 1) k = tlo w (2 * j + 2) k ∧ tlo w (2 * j + 1) k ≤ thi w (2 * j + 1) k ∧ tlo w (2 * j + 2) k ≤ thi w (2 * j + 2) k
    --> ⊢ ind (tlo w (2 * j + 1) k) (thi w (2 * j + 2) k) y = ind (tlo w (2 * j + 1) k) (thi w (2 * j + 1) k) y + ind (tlo w (2 * j + 2) k) (thi w (2 * j + 2) k) y
    · unfold ind; /-> ⊢ (if tlo w (2 * j + 1) k ≤ y ∧ y < thi w (2 * j + 2) k then 1 else 0) = (if tlo w (2 * j + 1) k ≤ y ∧ y < thi w (2 * j + 1) k then 1 else 0) + if tlo w (2 * j + 2) k ≤ y ∧ y < thi w (2 * j + 2) k then 1 else 0 -/ grind
    --> h✝ : ¬k = tD w j
    --> c : thi w (2 * j + 1) k = thi w (2 * j + 2) k ∧ tlo w (2 * j + 1) k = tlo w (2 * j + 2) k
    --> ⊢ ind (tlo w (2 * j + 1) k) (thi w (2 * j + 2) k) y = ind (tlo w (2 * j + 1) k) (thi w (2 * j + 1) k) y ∧ ind (tlo w (2 * j + 2) k) (thi w (2 * j + 2) k) y = ind (tlo w (2 * j + 1) k) (thi w (2 * j + 1) k) y
    · simp [c.1, c.2]
  have q0 := q 0 (by omega); have q1 := q 1 (by omega); have q2 := q 2 (by omega); clear q s
  --> s : ∀ j < tK w, tD w j < 3 ∧ …
  --> q0 : ∀ (y : ℝ), let I := fun n => ind (tlo w n 0) (thi w n 0) y; if 0 = tD w j then I (tP w (tK w + 1 + j)) = I (2 * j + 1) + I (2 * j + 2) else I (tP w (tK w + 1 + j)) = I (2 * j + 1) ∧ I (2 * j + 2) = I (2 * j + 1)
  --> q1 : ∀ (y : ℝ), let I := fun n => ind (tlo w n 1) (thi w n 1) y; if 1 = tD w j then I (tP w (tK w + 1 + j)) = I (2 * j + 1) + I (2 * j + 2) else I (tP w (tK w + 1 + j)) = I (2 * j + 1) ∧ I (2 * j + 2) = I (2 * j + 1)
  --> q2 : ∀ (y : ℝ), let I := fun n => ind (tlo w n 2) (thi w n 2) y; if 2 = tD w j then I (tP w (tK w + 1 + j)) = I (2 * j + 1) + I (2 * j + 2) else I (tP w (tK w + 1 + j)) = I (2 * j + 1) ∧ I (2 * j + 2) = I (2 * j + 1)
  simp only [χ, boxD_ap, Fin.prod_univ_three, Fin.val_zero, Fin.val_one, Fin.val_two]
  interval_cases tD w j <;> simp at q0 q1 q2 <;> simp only [q0, q1, q2] <;> ring
lemma crude (f : H1) : beta * ip (vl f) (vl f) ≤ (gm - tp) * Sf f f + Uf nU uC f f - Uf 3 sC f f + ∑ b ∈ range nB, bW b * ip (bxD 0 b) (vl f) ^ 2 := by
  obtain ⟨nb, -, -, θ, far, root, bx⟩ := f_box
  --> nb : nB ≤ tK 0 + 1;  θ : 0 ≤ (gm - tp) * a0;  far : ∑ a ∈ range 3, mjF a 10000 ≤ (gm - tp) * k0 - beta
  --> root : ∀ a < 3, ∀ k < 3, tlo 0 0 k + 100 ≤ RN a k ∧ RN a k + 100 ≤ thi 0 0 k
  --> bx : ∀ b < tK 0 + 1, ∑ a ∈ range 3, mjF a (∑ k ∈ range 3, max 0 (max (blo 0 b k - RN a k) (RN a k - bhi 0 b k)) ^ 2) ≤ bV b + ((gm - tp) * k0 - beta) ∧ ∀ k < 3, bV b * (bhi 0 b k - blo 0 b k) ^ 2 ≤ 9.86 * ((gm - tp) * a0)
  have mj (x) (d : ℕ → ℝ) (h : ∀ a < 3, d a ≤ ‖x - Rn a‖ ^ 2) : Us 3 sC x - Us nU uC x ≤ ∑ a ∈ range 3, mjF a (d a) := by
    rw [Us_split, Us, ← sum_sub_distrib]; refine sle fun a ha => ?_
    --> a : ℕ;  ha : a < 3
    --> ⊢ sC a * gU a x - gsum nU (fun t => if uA t = a then uC t else 0) uT ‖x - Rn a‖ ≤ mjF a (d a)
    rw [gU, uA, if_pos ha]; refine (rad_mj ha (norm_nonneg _)).trans ?_
    --> ⊢ gsum nJ (mjC a) mjT ‖x - Rn a‖ + mj0 a ≤ mjF a (d a)
    have := h a ha; unfold mjF gsum mjC mjT; /-> this : d a ≤ ‖x - Rn a‖ ^ 2  ⊢ ∑ i ∈ range nJ, |mjC_ a i| * rexp (-(|mjT_ i| * ‖x - Rn a‖ ^ 2)) + mj0 a ≤ ∑ t ∈ range nJ, |mjC_ a t| * rexp (-(|mjT_ t| * d a)) + mj0 a -/ gcongr
  have P := sle fun b (hb : b < tK 0 + 1) => poincare (f_leaf 0 (by omega) b hb) (w := if b < nB then bW b else 0) (W := bV b) (by unfold bW; positivity) (by rw [ite_mul, zero_mul]; rfl) (bx b hb).2 f
  --> P : ∑ i ∈ range (tK 0 + 1), bV i * ∫ (x : Space), ↑(boxD (blo 0 i) (bhi 0 i)) x * ↑f x ^ 2 ≤ ∑ i ∈ range (tK 0 + 1), (((gm - tp) * a0 * ∫ (x : Space), ↑(boxD (blo 0 i) (bhi 0 i)) x * g2 (↑f) x) + (if i < nB then bW i else 0) * (ip (boxD (blo 0 i) (bhi 0 i))) (vl f) ^ 2)
  simp only [sum_add_distrib, ite_mul, zero_mul] at P
  --> P : … ≤ (∑ x ∈ range (tK 0 + 1), (gm - tp) * a0 * ∫ (x_1 : Space), ↑(boxD (blo 0 x) (bhi 0 x)) x_1 * g2 (↑f) x_1) + ∑ x ∈ range (tK 0 + 1), if x < nB then bW x * (ip (boxD (blo 0 x) (bhi 0 x))) (vl f) ^ 2 else 0
  rw [← sum_filter, show (range (tK 0 + 1)).filter (· < nB) = range nB by ext; simp; omega] at P
  --> P : … ≤ … + ∑ a ∈ range nB, bW a * (ip (boxD (blo 0 a) (bhi 0 a))) (vl f) ^ 2
  have H := (((HI.sum (range (tK 0 + 1)) fun b _ => (HI.of ((dc (bxD 0 b)).mul (dcg f)).int).cmul ((gm - tp) * a0)).add (hi_Uf 3 sC f f)).sub (hi_Uf nU uC f f)).le
    ((((hi_Kn f).cmul ((gm - tp) * a0)).add ((hi_v f f).cmul ((gm - tp) * k0 - beta))).add (HI.sum (range (tK 0 + 1)) fun b _ => (HI.of ((dc (bxD 0 b)).mul (dcv f).sq).int).cmul (bV b))) fun x => by
    --> x : Space
    --> ⊢ ∑ i ∈ range (tK 0 + 1), (gm - tp) * a0 * (↑(bxD 0 i) x * g2 (↑f) x) + Us 3 sC x * (↑f x * ↑f x) - Us nU uC x * (↑f x * ↑f x) ≤ (gm - tp) * a0 * g2 (↑f) x + ((gm - tp) * k0 - beta) * (↑f x * ↑f x) + ∑ i ∈ range (tK 0 + 1), bV i * (↑(bxD 0 i) x * ↑f x ^ 2)
    have a : ∑ b ∈ range (tK 0 + 1), (bxD 0 b).1 x * (Us 3 sC x - Us nU uC x - ((gm - tp) * k0 - beta)) ≤ ∑ b ∈ range (tK 0 + 1), bV b * (bxD 0 b).1 x := sle fun b hb => by
      --> b : ℕ;  hb : b < tK 0 + 1
      --> ⊢ ↑(bxD 0 b) x * (Us 3 sC x - Us nU uC x - ((gm - tp) * k0 - beta)) ≤ bV b * ↑(bxD 0 b) x
      rcases box_cases (blo 0 b) (bhi 0 b) x with ⟨e, i⟩ | ⟨e, -⟩ <;> rw [bxD, e]; swap; /-> e : ↑(boxD (blo 0 b) (bhi 0 b)) x = 0  ⊢ 0 * (Us 3 sC x - Us nU uC x - ((gm - tp) * k0 - beta)) ≤ bV b * 0 -/ simp
      --> e : ↑(boxD (blo 0 b) (bhi 0 b)) x = 1
      --> i : ∀ (k : Fin 3), blo 0 b ↑k ≤ x.ofLp k ∧ x.ofLp k < bhi 0 b ↑k
      --> ⊢ 1 * (Us 3 sC x - Us nU uC x - ((gm - tp) * k0 - beta)) ≤ bV b * 1
      have := le_trans (mj x _ fun a _ => by
        --> a : ℕ;  x✝ : a < 3
        --> ⊢ ∑ k ∈ range 3, max 0 (max (blo 0 b k - RN a k) (RN a k - bhi 0 b k)) ^ 2 ≤ ‖x - Rn a‖ ^ 2
        rw [nsq, Finset.sum_range]; refine sum_le_sum fun k _ => ?_
        --> k : Fin 3;  x✝ : k ∈ univ
        --> ⊢ max 0 (max (blo 0 b ↑k - RN a ↑k) (RN a ↑k - bhi 0 b ↑k)) ^ 2 ≤ (x - Rn a).ofLp k ^ 2
        rw [← sq_abs ((x - Rn a) k)]; show _ ≤ |x k - RN a k| ^ 2; gcongr; have := i k; clear * - this; grind) (bx b hb).1
      --> this : Us 3 sC x - Us nU uC x ≤ bV b + ((gm - tp) * k0 - beta)
      linarith
    simp only [← mul_assoc (bV _), ← mul_sum, ← sum_mul, tree two_pos] at a ⊢
    --> a : ↑(boxD (tlo 0 0) (thi 0 0)) x * … ≤ …
    --> ⊢ (gm - tp) * a0 * (↑(boxD (tlo 0 0) (thi 0 0)) x * g2 (↑f) x) + Us 3 sC x * (↑f x * ↑f x) - Us nU uC x * (↑f x * ↑f x) ≤ … + (∑ i ∈ range (tK 0 + 1), bV i * ↑(bxD 0 i) x) * ↑f x ^ 2
    have a := mul_le_mul_of_nonneg_right a (sq_nonneg (f.1 x))
    --> a : … * ↑f x ^ 2 ≤ (∑ b ∈ range (tK 0 + 1), bV b * ↑(bxD 0 b) x) * ↑f x ^ 2
    rcases box_cases (tlo 0 0) (thi 0 0) x with ⟨e, -⟩ | ⟨e, k, i⟩ <;> rw [e] at a ⊢; /-> a : 1 * … * ↑f x ^ 2 ≤ …;  e : ↑(boxD (tlo 0 0) (thi 0 0)) x = 1  ⊢ (gm - tp) * a0 * (1 * g2 (↑f) x) + Us 3 sC x * (↑f x * ↑f x) - Us nU uC x * (↑f x * ↑f x) ≤ … -/ linarith
    --> a : 0 * … * ↑f x ^ 2 ≤ …;  e : ↑(boxD (tlo 0 0) (thi 0 0)) x = 0;  k : Fin 3
    --> i : x.ofLp k < tlo 0 0 ↑k ∨ thi 0 0 ↑k ≤ x.ofLp k
    --> ⊢ (gm - tp) * a0 * (0 * g2 (↑f) x) + Us 3 sC x * (↑f x * ↑f x) - Us nU uC x * (↑f x * ↑f x) ≤ …
    have := le_trans (mj x _ fun a ha => by
      --> a : ℕ;  ha : a < 3  ⊢ 10000 ≤ ‖x - Rn a‖ ^ 2
      have r := root a ha k k.2; have c : |x k - RN a k| ≤ _ := co_le x (Rn a) k
      --> r : tlo 0 0 ↑k + 100 ≤ RN a ↑k ∧ RN a ↑k + 100 ≤ thi 0 0 ↑k;  c : |x.ofLp k - RN a ↑k| ≤ ‖x - Rn a‖
      have : 100 ≤ ‖x - Rn a‖ := by rw [abs_le] at c; /-> c : -‖x - Rn a‖ ≤ x.ofLp k - RN a ↑k ∧ x.ofLp k - RN a ↑k ≤ ‖x - Rn a‖ -/ rcases i with i | i <;> linarith [r.1, r.2, c.1, c.2]
      clear * - this; nlinarith) far
    --> this : Us 3 sC x - Us nU uC x ≤ (gm - tp) * k0 - beta
    linarith [mul_le_mul_of_nonneg_right this (sq_nonneg (f.1 x)), mul_nonneg θ (g2_pos f.1 x)]
  --> H : (∑ i ∈ range (tK 0 + 1), (gm - tp) * a0 * ∫ (x : Space), ↑(bxD 0 i) x * g2 (↑f) x) + ((Uf 3 sC) f) f - ((Uf nU uC) f) f ≤ (gm - tp) * a0 * (Kn f) f + ((gm - tp) * k0 - beta) * (ip (vl f)) (vl f) + ∑ i ∈ range (tK 0 + 1), bV i * ∫ (x : Space), ↑(bxD 0 i) x * ↑f x ^ 2
  rw [Sf_eq]; unfold bxD at *; linarith
lemma nuclear (f : H1) : (1 + gm) * Sf f f + Uf nU uC f f + mu * ip (vl f) (vl f) ≤ Kn f f / 2 + Vf kVn f f := by
  have H := ((hi_Uf nU uC f f).add ((hi_v f f).cmul (∑ c ∈ range 3, muA c))).lb.le (((hi_Vf kVn f f).add ((hi_Kn f).cmul (∑ c ∈ range 3, thA c))).add
    (HI.sum (range 3) fun c _ => (hi_dv (a := txA c) (abs_nonneg _) (Rn c) f f).cmul (ZN c * 0.5005))) ((ae_all_iff.2 fun c => ae_r (Rn c)).mono fun x r => by
    --> x : Space;  r : ∀ (i : ℕ), 0 < ‖x - Rn i‖
    --> ⊢ Us nU uC x * (↑f x * ↑f x) + (∑ c ∈ range 3, muA c) * (↑f x * ↑f x) ≤ Vn x * (↑f x * ↑f x) + (∑ c ∈ range 3, thA c) * g2 (↑f) x + ∑ i ∈ range 3, ZN i * 0.5005 * dv (txA i) ‖x - Rn i‖ (↑f x) (rd (Rn i) f x) (↑f x) (rd (Rn i) f x)
    simp only [Us_split, Vn, sum_mul, ← sum_add_distrib, dv]; refine sle fun c hc => ?_
    --> c : ℕ;  hc : c < 3
    --> ⊢ gsum nU (fun t => if uA t = c then uC t else 0) uT ‖x - Rn c‖ * (↑f x * ↑f x) + muA c * (↑f x * ↑f x) ≤ (gsum nW (vC c) (vT c) ‖x - Rn c‖ - ZN c * (1 / ‖x - Rn c‖)) * (↑f x * ↑f x) + thA c * g2 (↑f) x + ZN c * 0.5005 * (rexp (-(txA c * ‖x - Rn c‖ ^ 2)) * ((2 / ‖x - Rn c‖ - 2 * txA c * ‖x - Rn c‖) * (↑f x * ↑f x) + (rd (Rn c) f x * ↑f x + ↑f x * rd (Rn c) f x)))
    have t : 0 ≤ thA c := by simpa using rad_n hc one_pos 0 1
    linarith [rad_n hc (r c) (f.1 x) (rd (Rn c) f x), mul_le_mul_of_nonneg_left (rd_le (Rn c) f x) t])
  --> H : ((Uf nU uC) f) f + (∑ c ∈ range 3, muA c) * (ip (vl f)) (vl f) ≤ ((Vf kVn) f) f + (∑ c ∈ range 3, thA c) * (Kn f) f + ∑ i ∈ range 3, ZN i * 0.5005 * 0
  have e : (1 + gm) * a0 = 1 / 2 - ∑ c ∈ range 3, thA c := by have := f_box.2.1; rw [gm]; field_simp; /-> this : 0 < a0  ⊢ 2 * a0 + (1 - 2 * ∑ a ∈ range 3, thA a - 2 * a0) = 1 - 2 * ∑ a ∈ range 3, thA a -/ ring
  simp only [mul_zero, sum_const_zero] at H; rw [Sf_eq, mu]; /-> H : ((Uf nU uC) f) f + (∑ c ∈ range 3, muA c) * (ip (vl f)) (vl f) ≤ ((Vf kVn) f) f + (∑ c ∈ range 3, thA c) * (Kn f) f + 0  ⊢ (1 + gm) * (a0 * (Kn f) f + k0 * (ip (vl f)) (vl f)) + ((Uf nU uC) f) f + (∑ a ∈ range 3, muA a - (1 + gm) * k0) * (ip (vl f)) (vl f) ≤ (Kn f) f / 2 + ((Vf kVn) f) f -/ linear_combination H + Kn f f * e
end P
end

end

-- Part EE
section
noncomputable section
open MeasureTheory Finset Real Numerics
namespace P
def oD (p : ℕ) : Dec Space := vl (orbs 0 oN oJ oC p)
lemma oD_eq (p) : oD p = lc (oN p) (oC p) fun j => GD 0 (oJ p j) := lc_map vl
lemma kT_nn (t) : 0 ≤ kT t := abs_nonneg _
def kp := ipw (kgs nK kC kT_nn)
lemma oPr_eq (a p) : oPr a p = ip (GD 0 a) (oD p) := by simp only [oPr, oD_eq, lc_r, ovl_eq]
lemma oS_eq (p q) : oS p q = ip (oD p) (oD q) := by rw [oD_eq p, lc_l]; /-> ⊢ oS p q = ∑ i ∈ range (oN p), oC p i * (ip (GD 0 (oJ p i))) (oD q) -/ simp only [oS, oPr_eq]
def gmD (z : ℕ) : Dec Space := GD 0 (nA + z)
def gpD (z : ℕ) : Dec Space := lc nM (gP z) oD
def gqD (z : ℕ) : Dec Space := gmD z - gpD z
def geD (z : ℕ) : Dec Space := (1 / 2 : ℝ) • (gmD z + gpD z)
lemma gW_pos (z) : 0 < gW z := exp_pos _
lemma gE_eq (z) : 4 * ip (geD z) (geD z) = 2 * gW z * gE z := by
  have a : ip (gmD z) (gpD z) = _ := lc_r _
  --> a : (ip (gmD z)) (gpD z) = ∑ i ∈ range nM, gP z i * (ip (gmD z)) (oD i)
  have b : ip (gpD z) (gpD z) = _ := bq_lin ip
  --> b : (ip (gpD z)) (gpD z) = bq nM nM (fun i j => (ip (oD i)) (oD j)) (gP z) (gP z)
  rw [gE, mul_div_cancel₀ _ (by have := gW_pos z; /-> this : 0 < gW z  ⊢ 2 * gW z ≠ 0 -/ positivity)]
  --> ⊢ 4 * (ip (geD z)) (geD z) = ovl 0 (nA + z) (nA + z) + 2 * ∑ p ∈ range nM, gP z p * oPr (nA + z) p + ∑ p ∈ range nM, ∑ q ∈ range nM, gP z p * oS p q * gP z q
  simp only [geD, map_smul, map_add, LinearMap.smul_apply, LinearMap.add_apply, smul_eq_mul, ip_comm (gpD z) (gmD z), a, b, oS_eq, oPr_eq, ovl_eq, bq]; unfold gmD; ring
lemma EP_e : EP = ePr 0 nK kC kT := by funext m n; /-> m n : ℕ  ⊢ EP m n = ePr 0 nK kC kT m n -/ simp only [EP_eq, EP_1, ePr, EI0_, EI1_, EI2_, EI0_1, EI1_1, EI2_1, EeI_eq, sy]
lemma EH4_eq (p q r s) : EH4 p r (tri q s) = kp (tens (oD p) (oD q)) (tens (oD r) (oD s)) := by
  rw [kp, ipw_tens]; unfold oD; rw [← eri_eq 0 oN oJ oC nK kC kT_nn]; /-> ⊢ EH4 p r (tri q s) = half oN oJ oC (fun m => half oN oJ oC (ePr 0 nK kC kT m) (ti (tri q s)) (tj (tri q s))) p r -/ simp only [EH4, EH3, EH2, EH1, half, EP_e]
def mx (m : ℕ) (f : ℕ → ℕ → ℝ) : ℝ := f (lP m) (lQ m) + sgn (lP m) (lQ m) * f (lQ m) (lP m)
def eD (m : ℕ) : Dec (Space × Space) := tens (oD (lP m)) (oD (lQ m)) + sgn (lP m) (lQ m) • tens (oD (lQ m)) (oD (lP m))
lemma eD_l (L : Dec (Space × Space) →ₗ[ℝ] Dec (Space × Space) →ₗ[ℝ] ℝ) (m u) : L (eD m) u = mx m fun p q => L (tens (oD p) (oD q)) u := by
  simp only [eD, mx, map_smul, map_add, LinearMap.smul_apply, LinearMap.add_apply, smul_eq_mul]
lemma mB_eq (m n) : mB m n = kp (eD m) (eD n) := by rw [eD_l]; /-> ⊢ mB m n = mx m fun p q => (kp ((tens (oD p)) (oD q))) (eD n) -/ simp only [mB, mB1, EH4_eq, mx, eD, map_smul, map_add, smul_eq_mul]
def ggD (z : ℕ) : Dec (Space × Space) := tens (gmD z) (gmD z)
def GL' (l : ℕ) : Dec (Space × Space) := lc nG (gL l) ggD
lemma mBl_eq (l m) : mBl l m = kp (eD m) (GL' l) := by
  have s (a b z) : kp (tens a b) (ggD z) = kp (tens b a) (ggD z) := by simp only [kp, ggD, ipw_tens]; /-> ⊢ ((J2 ⋯) ((mulD a) (gmD z))) ((mulD b) (gmD z)) = ((J2 ⋯) ((mulD b) (gmD z))) ((mulD a) (gmD z)) -/ exact J2_comm _ (fun _ _ => by rw [norm_sub_rev]) _ _
  have h (a b z) : zB a b z = kp (tens (GD 0 a) (GD 0 b)) (ggD z) := by
    rw [zB_eq]; /-> ⊢ sy (fun i j => zB_1 i j z) a b = (kp ((tens (GD 0 a)) (GD 0 b))) (ggD z) -/ exact sy_of (fun a b => kp (tens (GD 0 a) (GD 0 b)) (ggD z)) (fun a b _ => by simp only [kp, ggD, gmD, ipw_tens, J2_eI nK kC kT_nn, zB_1, zI0, zI1, zI2, EeI_eq]) (fun _ _ => s ..) a b
  have k (a b) : lB0 a b l = kp (tens (GD 0 a) (GD 0 b)) (GL' l) := by
    rw [lB0_eq]; simp only [lB0_1, h, GL', lc_r]; /-> ⊢ sy (fun i j => ∑ x ∈ range nG, gL l x * (kp ((tens (GD 0 i)) (GD 0 j))) (ggD x)) a b = ∑ i ∈ range nG, gL l i * (kp ((tens (GD 0 a)) (GD 0 b))) (ggD i) -/ exact sy_of (fun a b => ∑ z ∈ range nG, gL l z * kp (tens (GD 0 a) (GD 0 b)) (ggD z)) (fun _ _ _ => rfl) (fun _ _ => sc fun _ _ => by rw [s]) a b
  have j (p q) : lB2 l p q = tens.compr₂ (kp.flip (GL' l)) (oD p) (oD q) := by
    rw [oD_eq, oD_eq, bq_lin, bq_row]; /-> ⊢ lB2 l p q = ∑ i ∈ range (oN p), oC p i * ∑ j ∈ range (oN q), oC q j * ((tens.compr₂ (kp.flip (GL' l))) (GD 0 (oJ p i))) (GD 0 (oJ q j)) -/ simp only [lB2, lB1, k, LinearMap.compr₂_apply, LinearMap.flip_apply]
  simp only [eD_l, mBl, j, mx, LinearMap.compr₂_apply, LinearMap.flip_apply]
lemma zzB_eq : zzB = fun y z => kp (ggD y) (ggD z) + if y = z then gE z else 0 := by
  funext y z; /-> y z : ℕ  ⊢ zzB y z = (kp (ggD y)) (ggD z) + if y = z then gE z else 0 -/ simp only [kp, ggD, gmD, ipw_tens, J2_eI nK kC kT_nn, zzB, zzI, EeI_eq]
def wsr (z : Space × Space) : ℝ := 1 / ‖z.1 - z.2‖ + sigma - gsum nW wC wT ‖z.1 - z.2‖
lemma ksr : Kato wsr := (kato2.add (Kato.const _)).sub (kgs _ _ fun _ => (exp_pos _).le)
def S2 (f : ℕ → ℕ → ℝ) : ℝ := ∑ p ∈ range nM, ∑ q ∈ range nM, f p q
def S4 (f : ℕ → ℕ → ℕ → ℕ → ℝ) : ℝ := S2 fun p q => S2 (f p q)
lemma s01 (f) : S4 f = S4 fun a b c d => f b a c d := by unfold S4; rw [S2, S2]; /-> ⊢ ∑ p ∈ range nM, ∑ q ∈ range nM, S2 (f p q) = ∑ p ∈ range nM, ∑ q ∈ range nM, S2 ((fun a b c d => f b a c d) p q) -/ exact sum_comm
lemma s12 (f) : S4 f = S4 fun a b c d => f a c b d := sc fun _ _ => sum_comm
lemma s23 (f) : S4 f = S4 fun a b c d => f a b d c := sc fun _ _ => sc fun _ _ => sum_comm
lemma S4_add (f g) : S4 f + S4 g = S4 fun a b c d => f a b c d + g a b c d := by simp only [S4, S2, sum_add_distrib]
lemma Gram.tr {n A} {B : ℕ → ℕ → ℝ} (h : Gram B) (k : psd n A) : 0 ≤ ∑ i ∈ range n, ∑ j ∈ range n, A i j * B i j := psd_tr k (h.2 _) h.1
lemma Lin.cm {V : Type} {L : (V → V → ℝ) → ℝ} (h : Lin L) (c : ℝ) : Lin fun B => c * L B := by
  induction h with
  --> d : ℝ;  f g : V  ⊢ Lin fun B => c * (fun B => d * B f g) B
  | ev d f g => simpa only [mul_assoc] using Lin.ev (c * d) f g
  --> ⊢ Lin fun B => c * (fun x => 0) B
  | zero => simpa using Lin.zero
  --> a✝¹ : Lin L✝;  a✝ : Lin M✝;  a : Lin fun B => c * L✝ B;  b : Lin fun B => c * M✝ B
  --> ⊢ Lin fun B => c * (fun B => L✝ B + M✝ B) B
  | add _ _ a b => simpa only [mul_add] using a.add b
lemma Lin.e1 {V : Type} (f g : V) : Lin fun B => B f g := by simpa using Lin.ev 1 f g
def LL2 (B : Dec Space × Dec Space → Dec Space × Dec Space → ℝ) : ℝ :=
  ∑ m ∈ range nQ, ∑ n ∈ range nQ, mV m n * (mx m fun p q => mx n fun r s => B (oD p, oD q) (oD r, oD s)) +
  ∑ z ∈ range nG, -(gE z)⁻¹ * (B (gqD z, geD z) (gqD z, geD z) + B (gqD z, geD z) (geD z, gqD z) + B (geD z, gqD z) (gqD z, geD z) + B (geD z, gqD z) (geD z, gqD z))
lemma LL2_lin : Lin LL2 := by
  unfold LL2 mx; with_reducible repeat' first | exact Lin.e1 _ _ | apply Lin.add | apply Lin.cm | refine Lin.sum _ fun _ => ?_
def Val (H : ℕ → ℕ → ℝ) (E : ℝ) : Prop := ∀ F : Fk, (S2 fun p q => H p q * gam F (oD p) (oD q)) ≤
  LL2 (fun f g => Dm F f.1 f.2 g.1 g.2) / 2 + ∑ z ∈ range nG, gW z * gam F (gqD z) (gqD z) + yC * nrm F + E * nrm F
lemma Val.mix {n} {w E : ℕ → ℝ} {H : ℕ → ℕ → ℕ → ℝ} (h : ∀ e, Val (H e) (E e)) (p : ∀ e, 0 ≤ w e) (s : ∑ e ∈ range n, w e = 1) :
    Val (fun p q => ∑ e ∈ range n, w e * H e p q) (∑ e ∈ range n, w e * E e) := fun F => by
  --> ⊢ (S2 fun p q => (fun p q => ∑ e ∈ range n, w e * H e p q) p q * ((gam F) (oD p)) (oD q)) ≤ (LL2 fun f g => Dm F f.1 f.2 g.1 g.2) / 2 + ∑ z ∈ range nG, gW z * ((gam F) (gqD z)) (gqD z) + yC * nrm F + (∑ e ∈ range n, w e * E e) * nrm F
  refine (Eq.trans_le ?_ (sum_le_sum (s := range n) fun e _ => mul_le_mul_of_nonneg_left (h e F) (p e))).trans_eq ?_
  --> ⊢ … = ∑ i ∈ range n, w i * S2 fun p q => H i p q * ((gam F) (oD p)) (oD q)
  · simp only [S2, mul_sum, sum_mul, mul_assoc]; rw [sum_comm (s := range n)]; /-> ⊢ ∑ x ∈ range nM, ∑ x_1 ∈ range nM, ∑ x_2 ∈ range n, w x_2 * (H x_2 x x_1 * ((gam F) (oD x)) (oD x_1)) = ∑ y ∈ range nM, ∑ x ∈ range n, ∑ i ∈ range nM, w x * (H x y i * ((gam F) (oD y)) (oD i)) -/ exact sc fun _ _ => sum_comm
  --> ⊢ ∑ i ∈ range n, w i * (… + E i * nrm F) = (LL2 fun f g => Dm F f.1 f.2 g.1 g.2) / 2 + ∑ z ∈ range nG, gW z * ((gam F) (gqD z)) (gqD z) + yC * nrm F + (∑ e ∈ range n, w e * E e) * nrm F
  · simp only [mul_add, sum_add_distrib, ← mul_assoc, ← sum_mul, s, one_mul]
lemma Dm_x (F p q r u) : Dm F q p u r = Dm F p q r u := by
  simp [Dm, an_an _ p _ q, an_an _ r _ u]; ring
variable [FF]
lemma sum_pair (f) : S2 f = ∑ m ∈ range nQ, f (lP m) (lQ m) := by
  obtain ⟨a, b⟩ := f_bij
  --> a : ∀ m < nQ, lP m < nM ∧ lQ m < nM ∧ lI (lP m) (lQ m) = m
  --> b : ∀ p < nM, ∀ q < nM, lI p q < nQ ∧ lP (lI p q) = p ∧ lQ (lI p q) = q
  rw [S2, ← sum_product']; /-> ⊢ ∑ x ∈ range nM ×ˢ range nM, f x.1 x.2 = ∑ m ∈ range nQ, f (lP m) (lQ m) -/ refine sum_nbij' (fun z => lI z.1 z.2) (fun m => (lP m, lQ m)) ?_ ?_ ?_ ?_ ?_ <;> simp +contextual [a, b]
lemma sum_mx (f g) : ∑ m ∈ range nQ, nu m * mx m f * mx m g = S2 fun p q => f p q * g p q := by
  refine (sum_pair fun p q => 1 / (1 + sgn p q ^ 2) * (f p q + sgn p q * f q p) * (g p q + sgn p q * g q p)).symm.trans ?_
  --> ⊢ (S2 fun p q => 1 / (1 + sgn p q ^ 2) * (f p q + sgn p q * f q p) * (g p q + sgn p q * g q p)) = S2 fun p q => f p q * g p q
  have this (f : ℕ → ℕ → ℝ) : 2 * S2 f = S2 fun p q => f q p + f p q := by simp only [S2, sum_add_distrib, two_mul]; congr 1; /-> ⊢ ∑ p ∈ range nM, ∑ q ∈ range nM, f p q = ∑ x ∈ range nM, ∑ x_1 ∈ range nM, f x_1 x -/ exact sum_comm
  refine mul_left_cancel₀ two_ne_zero ?_; rw [this, this]; refine sc fun p _ => sc fun q _ => ?_
  --> p : ℕ;  x✝¹ : p < nM;  q : ℕ;  x✝ : q < nM
  --> ⊢ (fun p q => 1 / (1 + sgn q p ^ 2) * (f q p + sgn q p * f p q) * (g q p + sgn q p * g p q) + …) p q = (fun p q => f q p * g q p + f p q * g p q) p q
  rcases lt_trichotomy p q with h | rfl | h
  --> h : p < q
  · simp [sgn, h, h.not_gt]; /-> ⊢ (1 + 1)⁻¹ * (f q p + f p q) * (g q p + g p q) + (1 + 1)⁻¹ * (f p q + -f q p) * (g p q + -g q p) = f q p * g q p + f p q * g p q -/ ring
  --> ⊢ (fun p q => 1 / (1 + sgn q p ^ 2) * (f q p + sgn q p * f p q) * (g q p + sgn q p * g p q) + 1 / (1 + sgn p q ^ 2) * (f p q + sgn p q * f q p) * (g p q + sgn p q * g q p)) p p = (fun p q => f q p * g q p + f p q * g p q) p p
  · simp [sgn]
  --> h : q < p
  · simp [sgn, h, h.not_gt]; /-> ⊢ (1 + 1)⁻¹ * (f q p + -f p q) * (g q p + -g p q) + (1 + 1)⁻¹ * (f p q + f q p) * (g p q + g q p) = f q p * g q p + f p q * g p q -/ ring
lemma mY_blk {m} (h : m < nQ) (f : ℕ → ℝ) : ∑ k ∈ range (lLen m), mY m (lLo m + k) * f (lLo m + k) = ∑ n ∈ range nQ, mY m n * f n := by
  obtain ⟨a, b⟩ := f_blk m h
  --> a : lLo m + lLen m ≤ nQ
  --> b : ∀ n < nQ, if lB m = lB n then lLo m ≤ n ∧ n < lLo m + lLen m else n < lLo m ∨ lLo m + lLen m ≤ n
  rw [← sum_blk a fun n => mY m n * f n]; refine sc fun n k => ?_; have := b n k
  --> n : ℕ;  k : n < nQ
  --> this : if lB m = lB n then lLo m ≤ n ∧ n < lLo m + lLen m else n < lLo m ∨ lLo m + lLen m ≤ n
  --> ⊢ (if lLo m ≤ n ∧ n < lLo m + lLen m then mY m n * f n else 0) = mY m n * f n
  by_cases e : lB m = lB n
  --> e : lB m = lB n
  · rw [if_pos e] at this; /-> this : lLo m ≤ n ∧ n < lLo m + lLen m -/ rw [if_pos this]
  --> e : ¬lB m = lB n
  · simp [mY, e]
lemma mY_if {m} (h : m < nQ) (n) (f : ℕ → ℝ) (z : ∀ k, lB n ≠ lB k → f k = 0) : (if lB m = lB n then ∑ k ∈ range (lLen m), mY m (lLo m + k) * f (lLo m + k) else 0) = ∑ n ∈ range nQ, mY m n * f n := by
  rw [mY_blk h, ite_eq_left_iff]; refine fun e => (sum_eq_zero fun k _ => ?_).symm
  --> e : ¬lB m = lB n;  k : ℕ;  x✝ : k ∈ range nQ  ⊢ mY m k * f k = 0
  by_cases c : lB m = lB k; rw [z k (by omega), mul_zero]; /-> c : ¬lB m = lB k -/ simp [mY, c]
lemma bazley (χ) : LL2 (fun f g => ip (tens f.1 f.2) χ * ip (tens g.1 g.2) χ) ≤ ipw ksr χ χ := by
  obtain ⟨x, hx⟩ : ∃ x : ℕ → ℝ, ∀ m, ip (eD m) χ = x m := ⟨_, fun _ => rfl⟩
  obtain ⟨y, hy⟩ : ∃ y, vm nQ mY x = y := ⟨_, rfl⟩
  obtain ⟨ξ, hξ⟩ : ∃ y, vm nQ gX x = y := ⟨_, rfl⟩
  obtain ⟨τ, hτ⟩ : ∃ y, vm nL gL ξ = y := ⟨_, rfl⟩
  have A (Φ) : 2 * ip Φ χ - kp Φ Φ ≤ ipw ksr χ χ := (((hi_ip Φ χ).cmul 2).sub (hi_ipw _ Φ Φ)).lb.le (hi_ipw ..) (((Measure.ae_prod_iff_ae_ae (p := fun z : Space × Space => 0 < ‖z.1 - z.2‖)
    (measurableSet_lt (by fun_prop) (by fun_prop))).2 (ae_of_all _ fun p => (Measure.ae_ne volume p).mono fun _ h => norm_pos_iff.2 (sub_ne_zero.2 h.symm))).mono fun z r => rad_k r _ _)
  have A := A (lc nQ y eD + lc nL ξ GL')
  --> A : 2 * (ip (lc nQ y eD + lc nL ξ GL')) χ - (kp (lc nQ y eD + lc nL ξ GL')) (lc nQ y eD + lc nL ξ GL') ≤ ((ipw ksr) χ) χ
  simp only [map_add, LinearMap.add_apply] at A
  --> A : 2 * ((ip (lc nQ y eD)) χ + (ip (lc nL ξ GL')) χ) - ((kp (lc nQ y eD)) (lc nQ y eD) + (kp (lc nL ξ GL')) (lc nQ y eD) + ((kp (lc nQ y eD)) (lc nL ξ GL') + (kp (lc nL ξ GL')) (lc nL ξ GL'))) ≤ ((ipw ksr) χ) χ
  rw [show kp (lc nL ξ GL') (lc nQ y eD) = kp _ _ from ipw_comm .., bq_lin kp (v := eD), bq_lin kp (v := eD), show lc nL ξ GL' = _ from lc_lc, hτ, bq_lin, lc_l, lc_l] at A
  --> A : 2 * (∑ i ∈ range nQ, y i * (ip (eD i)) χ + ∑ i ∈ range nG, τ i * (ip (ggD i)) χ) - (bq nQ nQ (fun i j => (kp (eD i)) (eD j)) y y + bq nQ nL (fun i j => (kp (eD i)) (GL' j)) y ξ + (bq nQ nL (fun i j => (kp (eD i)) (GL' j)) y ξ + bq nG nG (fun i j => (kp (ggD i)) (ggD j)) τ τ)) ≤ ((ipw ksr) χ) χ
  simp only [← mB_eq, ← mBl_eq, hx] at A
  --> A : 2 * (∑ x_1 ∈ range nQ, y x_1 * x x_1 + …) - (bq nQ nQ (fun i j => mB i j) y y + bq nQ nL (fun i j => mBl j i) y ξ + (bq nQ nL (fun i j => mBl j i) y ξ + …)) ≤ ((ipw ksr) χ) χ
  have B : bq nQ nQ mB y y ≤ bq nQ nQ mBb y y := by
    have := sum_le_sum (s := range nQ) fun m a => sum_le_sum (s := range nQ) fun n b => show y m * mB m n * y n + y m * (if m = n then nQ * tol else 0) * y n ≤ y m * mBb m n * y n + (tol / 2 * y m ^ 2 + tol / 2 * y n ^ 2) by
      by_cases e : lB m = lB n
      --> e : lB m = lB n
      · rw [mBb, if_pos e, mul_add, add_mul]; /-> ⊢ … ≤ y m * mB m n * y n + (y m * if m = n then ↑nQ * tol else 0) * y n + … -/ exact le_add_of_nonneg_right (by unfold tol; /-> ⊢ 0 ≤ |par 9| / 2 * y m ^ 2 + |par 9| / 2 * y n ^ 2 -/ positivity)
      --> e : ¬lB m = lB n
      have h := abs_le.1 ((f_off m (mem_range.1 a) n (mem_range.1 b)).resolve_left e)
      --> h : -tol ≤ mB m n ∧ mB m n ≤ tol
      rw [mBb, if_neg e, if_neg (fun h => e (by rw [h]))]
      --> ⊢ y m * mB m n * y n + y m * 0 * y n ≤ y m * 0 * y n + (tol / 2 * y m ^ 2 + tol / 2 * y n ^ 2)
      linarith [mul_le_mul_of_nonneg_right h.1 (sq_nonneg (y m - y n)), mul_le_mul_of_nonneg_right h.2 (sq_nonneg (y m + y n))]
    --> this : ∑ i ∈ range nQ, ∑ i_1 ∈ range nQ, (y i * mB i i_1 * y i_1 + (y i * if i = i_1 then ↑nQ * tol else 0) * y i_1) ≤ ∑ i ∈ range nQ, ∑ i_1 ∈ range nQ, (y i * mBb i i_1 * y i_1 + (tol / 2 * y i ^ 2 + tol / 2 * y i_1 ^ 2))
    have d := (bq_diag (n := nQ) (x := y) (y := y) fun _ _ => nQ * tol).trans (sc (g := fun m => nQ * tol * y m ^ 2) fun _ _ => by ring)
    --> d : bq nQ nQ (fun i j => if i = j then ↑nQ * tol else 0) y y = ∑ i ∈ range nQ, ↑nQ * tol * y i ^ 2
    simp only [sum_add_distrib, sum_const, card_range, nsmul_eq_mul, ← mul_sum, bq] at this d ⊢; linarith
  have C : bq nQ nQ mV x x = 2 * ∑ m ∈ range nQ, y m * x m - bq nQ nQ mBb y y + bq nQ nL mE x ξ := by
    rw [bq_congr (A := mV) (B := fun m n => 2 * mY m n - ∑ k ∈ range nQ, mY m k * ∑ j ∈ range nQ, mY n j * mBb k j + ∑ l ∈ range nL, gX n l * mE m l)]
    --> ⊢ bq nQ nQ (fun m n => 2 * mY m n - ∑ k ∈ range nQ, mY m k * ∑ j ∈ range nQ, mY n j * mBb k j + ∑ l ∈ range nL, gX n l * mE m l) x x = …
    · rw [bq_add, bq_sub, bq_cmul, bq_l, bq_r, bq_r, bq_col (B := mY), hy, hξ]
    --> ⊢ ∀ i < nQ, ∀ j < nQ, mV i j = 2 * mY i j - ∑ k ∈ range nQ, mY i k * ∑ j_1 ∈ range nQ, mY j j_1 * mBb k j_1 + ∑ l ∈ range nL, gX j l * mE i l
    intro m a n b
    --> m : ℕ;  a : m < nQ;  n : ℕ;  b : n < nQ
    --> ⊢ mV m n = 2 * mY m n - ∑ k ∈ range nQ, mY m k * ∑ j ∈ range nQ, mY n j * mBb k j + ∑ l ∈ range nL, gX n l * mE m l
    rw [mV, mY_if a n (mYB n) fun k h => if_neg h]; congr 1
    --> ⊢ 2 * mY m n - ∑ n_1 ∈ range nQ, mY m n_1 * mYB n n_1 = …
    · congr 1; /-> ⊢ ∑ n_1 ∈ range nQ, mY m n_1 * mYB n n_1 = ∑ k ∈ range nQ, mY m k * ∑ j ∈ range nQ, mY n j * mBb k j -/ exact sc fun k _ => congrArg _ (mY_if b k (mBb k) fun j h => if_neg h)
    --> ⊢ (if n < nS then ∑ l ∈ range nL, gX_ n l * mE m l else 0) = ∑ l ∈ range nL, gX n l * mE m l
    · by_cases h : n < nS <;> simp [gX, h]
  have D : bq nQ nL mE x ξ = 2 * ∑ z ∈ range nG, τ z * ip (tens (gpD z) (gpD z)) χ - 2 * bq nQ nL (fun m l => mBl l m) y ξ - bq nG nG zzB τ τ := by
    rw [bq_congr (A := mE) (B := fun m l => 2 * ∑ z ∈ range nG, gL l z * (nu m * mx m (zPP · · z)) - 2 * ∑ k ∈ range nQ, mY m k * mBl l k - ∑ k ∈ range nL, gX m k * ∑ y ∈ range nG, gL k y * ∑ z ∈ range nG, gL l z * zzB y z)]
    --> ⊢ bq nQ nL (fun m l => 2 * ∑ z ∈ range nG, gL l z * (nu m * mx m fun x1 x2 => zPP x1 x2 z) - 2 * ∑ k ∈ range nQ, mY m k * mBl l k - ∑ k ∈ range nL, gX m k * ∑ y ∈ range nG, gL k y * ∑ z ∈ range nG, gL l z * zzB y z) x ξ = …
    · rw [bq_sub, bq_sub, bq_cmul, bq_cmul, bq_r, bq_l (A := mY), bq_l (A := gX), bq_l (A := gL), bq_r, hy, hξ, hτ, bq_col]; congr 3
      --> ⊢ ∑ j ∈ range nG, vm nQ (fun m z => nu m * mx m fun x1 x2 => zPP x1 x2 z) x j * τ j = …
      refine sc fun z _ => ?_; rw [mul_comm]; congr 1
      --> z : ℕ;  x✝ : z < nG
      --> ⊢ vm nQ (fun m z => nu m * mx m fun x1 x2 => zPP x1 x2 z) x z = (ip ((tens (gpD z)) (gpD z))) χ
      simp only [vm, mul_comm (x _)]; simp only [← hx, eD_l, sum_mx]
      --> ⊢ (S2 fun p q => zPP p q z * (ip ((tens (oD p)) (oD q))) χ) = (ip ((tens (gpD z)) (gpD z))) χ
      exact Eq.trans (sc fun p _ => sc fun q _ => mul_right_comm ..) (bq_lin (tens.compr₂ (ip.flip χ))).symm
    --> ⊢ ∀ i < nQ, ∀ j < nL, mE i j = 2 * ∑ z ∈ range nG, gL j z * (nu i * mx i fun x1 x2 => zPP x1 x2 z) - 2 * ∑ k ∈ range nQ, mY i k * mBl j k - ∑ k ∈ range nL, gX i k * ∑ y ∈ range nG, gL k y * ∑ z ∈ range nG, gL j z * zzB y z
    intro m a l _; rw [mE, mY_blk a (mBl l)]; congr 3
    --> m : ℕ;  a : m < nQ;  l : ℕ;  a✝ : l < nL
    --> ⊢ nu m * (lT (lP m) (lQ m) l + sgn (lP m) (lQ m) * lT (lQ m) (lP m) l) = ∑ z ∈ range nG, gL l z * (nu m * mx m fun x1 x2 => zPP x1 x2 z)
    simp only [lT, mx, mul_sum, ← sum_add_distrib]; /-> ⊢ ∑ i ∈ range nG, nu m * (gL l i * zPP (lP m) (lQ m) i + sgn (lP m) (lQ m) * (gL l i * zPP (lQ m) (lP m) i)) = ∑ z ∈ range nG, gL l z * (nu m * (zPP (lP m) (lQ m) z + sgn (lP m) (lQ m) * zPP (lQ m) (lP m) z)) -/ exact sc fun _ _ => by ring
  rw [zzB_eq, bq_add, bq_diag] at D
  --> D : bq nQ nL mE x ξ = … - (bq nG nG (fun y z => (kp (ggD y)) (ggD z)) τ τ + ∑ i ∈ range nG, τ i * gE i * τ i)
  refine le_trans (add_le_add (le_of_eq (b := bq nQ nQ mV x x) (sc fun m _ => sc fun n _ => by simp only [← hx, eD_l, mx]; /-> m : ℕ;  x✝¹ : m < nQ;  n : ℕ;  x✝ : n < nQ  ⊢ (long) -/ ring))
    (sum_le_sum (g := fun z => 2 * (τ z * ip (ggD z) χ) - 2 * (τ z * ip (tens (gpD z) (gpD z)) χ) + τ z * gE z * τ z) fun z hz => ?_)) ?_
  --> z : ℕ;  hz : z ∈ range nG  ⊢ (long)
  · have p := f_gE z (mem_range.1 hz)
    --> p : 0 < gE z  ⊢ (long)
    have e : ip (ggD z) χ = ip (tens (gpD z) (gpD z)) χ + ip (tens (gqD z) (geD z)) χ + ip (tens (geD z) (gqD z)) χ := by
      simp only [ggD, gqD, geD, map_smul, map_add, map_sub, LinearMap.smul_apply, LinearMap.add_apply, LinearMap.sub_apply, smul_eq_mul]; /-> ⊢ (ip ((tens (gmD z)) (gmD z))) χ = (ip ((tens (gpD z)) (gpD z))) χ + 1 / 2 * ((ip ((tens (gmD z)) (gmD z))) χ - (ip ((tens (gpD z)) (gmD z))) χ + ((ip ((tens (gmD z)) (gpD z))) χ - (ip ((tens (gpD z)) (gpD z))) χ)) + (1 / 2 * ((ip ((tens (gmD z)) (gmD z))) χ + (ip ((tens (gpD z)) (gmD z))) χ) - 1 / 2 * ((ip ((tens (gmD z)) (gpD z))) χ + (ip ((tens (gpD z)) (gpD z))) χ)) -/ ring
    dsimp only; rw [e]; generalize ip (tens (gqD z) (geD z)) χ = a, ip (tens (geD z) (gqD z)) χ = b
    --> a b : ℝ
    --> ⊢ -(gE z)⁻¹ * (a * a + a * b + b * a + b * b) ≤ 2 * (τ z * ((ip ((tens (gpD z)) (gpD z))) χ + a + b)) - 2 * (τ z * (ip ((tens (gpD z)) (gpD z))) χ) + τ z * gE z * τ z
    exact of_mul one_pos (c := (gE z * τ z + a + b) ^ 2 / gE z) (by positivity) (by field_simp; /-> ⊢ (gE z * τ z + a + b) ^ 2 = gE z * τ z * (2 * ((ip ((tens (gpD z)) (gpD z))) χ + a + b - (ip ((tens (gpD z)) (gpD z))) χ) + gE z * τ z) - -(a * (a + b + b) + b ^ 2) -/ ring)
  --> ⊢ bq nQ nQ mV x x + ∑ i ∈ range nG, (2 * (τ i * (ip (ggD i)) χ) - 2 * (τ i * (ip ((tens (gpD i)) (gpD i))) χ) + τ i * gE i * τ i) ≤ ((ipw ksr) χ) χ
  · simp only [sum_add_distrib, sum_sub_distrib, ← mul_sum]; /-> ⊢ bq nQ nQ mV x x + (2 * ∑ i ∈ range nG, τ i * (ip (ggD i)) χ - 2 * ∑ i ∈ range nG, τ i * (ip ((tens (gpD i)) (gpD i))) χ + ∑ x ∈ range nG, τ x * gE x * τ x) ≤ ((ipw ksr) χ) χ -/ linarith
lemma dqg (X : ℕ → ℝ) : Val (fun p q => ∑ k ∈ range nSg, X k * Sig k p q - yM p q) ((∑ k ∈ range nSg, X k ^ 2) / 4) := fun F => by
  --> ⊢ (S2 fun p q => (fun p q => ∑ k ∈ range nSg, X k * Sig k p q - yM p q) p q * ((gam F) (oD p)) (oD q)) ≤ (LL2 fun f g => Dm F f.1 f.2 g.1 g.2) / 2 + ∑ z ∈ range nG, gW z * ((gam F) (gqD z)) (gqD z) + yC * nrm F + (∑ k ∈ range nSg, X k ^ 2) / 4 * nrm F
  obtain ⟨D, hD⟩ : ∃ D : ℕ → ℕ → ℕ → ℕ → ℝ, ∀ p q r s, Dm F (oD p) (oD q) (oD r) (oD s) = D p q r s := ⟨_, fun _ _ _ _ => rfl⟩
  obtain ⟨g, hg⟩ : ∃ D : ℕ → ℕ → ℝ, ∀ p q, gam F (oD p) (oD q) = D p q := ⟨_, fun _ _ => rfl⟩
  have P (f : ℕ → ℕ → ℕ → ℕ → ℝ) : ∑ m ∈ range nQ, ∑ n ∈ range nQ, f (lP m) (lQ m) (lP n) (lQ n) = S4 f := by simp only [S4, sum_pair]
  have T := (gramT F (fun m => oD (lP m)) fun m => oD (lQ m)).tr f_pT
  --> T : 0 ≤ ∑ i ∈ range nQ, ∑ j ∈ range nQ, yT (lP i) (lQ i) (lP j) (lQ j) * (3 * ((ip (oD (lP i))) (oD (lP j)) * ((gam F) (oD (lQ i))) (oD (lQ j))) - 2 * Dm F (oD (lQ i)) (oD (lP j)) (oD (lQ j)) (oD (lP i)) - Dm F (oD (lQ i)) (oD (lP j)) (oD (lP i)) (oD (lQ j)))
  have Q := (gramQ F (fun m => oD (lP m)) fun m => oD (lQ m)).tr f_pQ
  have S := (Gram.fp 19 (cat nQ (fun m => ES F (oD (lP m)) (oD (lQ m))) fun k => X k • F)).tr f_pS
  simp only [add_mul, ite_mul, zero_mul, sum_add_distrib] at S
  rw [sum_blk2 (by omega) (by omega), sum_blk2 (by omega) (by omega), sum_blk2 (by omega) (by omega)] at S
  have cl {α : Type} {x y : ℕ → α} {i} (h : i ∈ range nQ) : cat nQ x y i = x i := cat_l (mem_range.1 h)
  simp +contextual only [zero_add, Nat.sub_zero, Nat.add_sub_cancel_left, cat_r, cl, sum_ite_eq, if_true, map_smul, LinearMap.smul_apply, smul_eq_mul, ES_ES, fp_comm 19 F (ES ..), ES_F] at S
  --> S : 0 ≤ ∑ x ∈ range nQ, ∑ x_1 ∈ range nQ, yS (lP x) (lQ x) (lP x_1) (lQ x_1) * ((ip (oD (lP x))) (oD (lP x_1)) * ((gam F) (oD (lQ x))) (oD (lQ x_1)) + Dm F (oD (lQ x)) (oD (lP x_1)) (oD (lP x)) (oD (lQ x_1))) + ∑ x ∈ range nSg, ∑ x_1 ∈ range nQ, -Sig x (lP x_1) (lQ x_1) * (X x * ((gam F) (oD (lP x_1))) (oD (lQ x_1))) + ∑ x ∈ range nSg, 1 / 4 * (X x * (X x * ((fp 19) F) F))
  simp only [hD, hg, ← oS_eq] at S T Q
  --> S : 0 ≤ ∑ x ∈ range nQ, ∑ x_1 ∈ range nQ, yS (lP x) (lQ x) (lP x_1) (lQ x_1) * (oS (lP x) (lP x_1) * g (lQ x) (lQ x_1) + D (lQ x) (lP x_1) (lP x) (lQ x_1)) + ∑ x ∈ range nSg, ∑ x_1 ∈ range nQ, -Sig x (lP x_1) (lQ x_1) * (X x * g (lP x_1) (lQ x_1)) + …
  --> T : 0 ≤ ∑ x ∈ range nQ, ∑ x_1 ∈ range nQ, yT (lP x) (lQ x) (lP x_1) (lQ x_1) * (3 * (oS (lP x) (lP x_1) * g (lQ x) (lQ x_1)) - 2 * D (lQ x) (lP x_1) (lQ x_1) (lP x) - D (lQ x) (lP x_1) (lP x) (lQ x_1))
  --> Q : 0 ≤ ∑ x ∈ range nQ, ∑ x_1 ∈ range nQ, yQ (lP x) (lQ x) (lP x_1) (lQ x_1) * ((4 * oS (lP x) (lP x_1) * oS (lQ x) (lQ x_1) - 2 * oS (lP x) (lQ x_1) * oS (lQ x) (lP x_1)) * nrm F - 2 * (oS (lP x) (lP x_1) * g (lQ x) (lQ x_1)) - 2 * (oS (lQ x) (lQ x_1) * g (lP x) (lP x_1)) + oS (lP x) (lQ x_1) * g (lQ x) (lP x_1) + oS (lQ x) (lP x_1) * g (lP x) (lQ x_1) + D (lP x) (lQ x) (lP x_1) (lQ x_1))
  have G : Gram fun m n => mx m fun p q => mx n (D p q) := by
    have h (s t) := Gram.fp 17 fun m => an t (oD (lQ m)) (an s (oD (lP m)) F) + sgn (lP m) (lQ m) • an t (oD (lP m)) (an s (oD (lQ m)) F)
    --> h : ∀ (s t : Bool), Gram fun i j => ((fp 17) (((an t) (oD (lQ i))) (((an s) (oD (lP i))) F) + sgn (lP i) (lQ i) • ((an t) (oD (lP i))) (((an s) (oD (lQ i))) F))) (((an t) (oD (lQ j))) (((an s) (oD (lP j))) F) + sgn (lP j) (lQ j) • ((an t) (oD (lP j))) (((an s) (oD (lQ j))) F))
    refine (((h true true).add (h true false)).add ((h false true).add (h false false))).congr fun m n => ?_
    --> m n : ℕ  ⊢ (long)
    simp only [← hD, Dm, mx, Fintype.sum_bool, map_smul, map_add, LinearMap.smul_apply, LinearMap.add_apply, smul_eq_mul]; ring
  have G := G.tr f_pD
  --> G : 0 ≤ ∑ i ∈ range nQ, ∑ j ∈ range nQ, (1 / 2 * mV i j - nu i * (yW1 (lP i) (lQ i) j + sgn (lP i) (lQ i) * yW1 (lQ i) (lP i) j)) * mx i fun p q => mx j (D p q)
  simp only [sub_mul, sum_sub_distrib, mul_assoc (1 / 2 : ℝ), ← mul_sum] at G
  --> G : 0 ≤ (1 / 2 * ∑ i ∈ range nQ, ∑ i_1 ∈ range nQ, mV i i_1 * mx i fun p q => mx i_1 (D p q)) - ∑ x ∈ range nQ, ∑ x_1 ∈ range nQ, nu x * (yW1 (lP x) (lQ x) x_1 + sgn (lP x) (lQ x) * yW1 (lQ x) (lP x) x_1) * mx x fun p q => mx x_1 (D p q)
  have W : S4 (fun a b c d => yW a b c d * D a b c d) = ∑ m ∈ range nQ, ∑ n ∈ range nQ, nu m * mx m (yW1 · · n) * mx m fun p q => mx n (D p q) := by
    rw [sum_comm]; simp only [sum_mx]; rw [S4]; simp only [← sum_mx (yW _ _)]; simp only [sum_pair]; /-> ⊢ ∑ m ∈ range nQ, ∑ m_1 ∈ range nQ, nu m_1 * mx m_1 (yW (lP m) (lQ m)) * mx m_1 (D (lP m) (lQ m)) = ∑ x ∈ range nQ, ∑ m ∈ range nQ, yW1 (lP m) (lQ m) x * mx x (D (lP m) (lQ m)) -/ exact sum_comm
  rw [show mx = fun m f => f (lP m) (lQ m) + sgn (lP m) (lQ m) * f (lQ m) (lP m) from rfl] at W G
  --> G : 0 ≤ (1 / 2 * ∑ i ∈ range nQ, ∑ i_1 ∈ range nQ, mV i i_1 * (fun m f => f (lP m) (lQ m) + sgn (lP m) (lQ m) * f (lQ m) (lP m)) i fun p q => (fun m f => f (lP m) (lQ m) + sgn (lP m) (lQ m) * f (lQ m) (lP m)) i_1 (D p q)) - ∑ x ∈ range nQ, ∑ x_1 ∈ range nQ, … * (fun m f => f (lP m) (lQ m) + sgn (lP m) (lQ m) * f (lQ m) (lP m)) x fun p q => (fun m f => f (lP m) (lQ m) + sgn (lP m) (lQ m) * f (lQ m) (lP m)) x_1 (D p q)
  --> W : … = ∑ m ∈ range nQ, ∑ n ∈ range nQ, (nu m * (fun m f => f (lP m) (lQ m) + sgn (lP m) (lQ m) * f (lQ m) (lP m)) m fun x1 x2 => yW1 x1 x2 n) * (fun m f => f (lP m) (lQ m) + sgn (lP m) (lQ m) * f (lQ m) (lP m)) m fun p q => (fun m f => f (lP m) (lQ m) + sgn (lP m) (lQ m) * f (lQ m) (lP m)) n (D p q)
  have e1 := (s01 fun p q r s => (yS p q r s - yT p q r s) * D q r p s + yQ p q r s * oS p s * g q r).trans (s12 _)
  --> e1 : (S4 fun p q r s => (yS p q r s - yT p q r s) * D q r p s + yQ p q r s * oS p s * g q r) = S4 fun a b c d => (yS c a b d - yT c a b d) * D a b c d + yQ c a b d * oS c d * g a b
  have e2 := ((s01 fun p q r s => -yT p q r s * D q r s p).trans (s12 _)).trans (s23 _)
  --> e2 : (S4 fun p q r s => -yT p q r s * D q r s p) = S4 fun a b c d => -yT d a b c * D a b c d
  have e6 := ((s01 fun p q r s => -yT p q r s * D q r s p).trans (s12 _)).trans (s01 _)
  --> e6 : (S4 fun p q r s => -yT p q r s * D q r s p) = S4 fun a b c d => -yT c b a d * D b a d c
  have Dx (a b c d) : D b a d c = D a b c d := by rw [← hD, ← hD]; /-> ⊢ Dm F (oD b) (oD a) (oD d) (oD c) = Dm F (oD a) (oD b) (oD c) (oD d) -/ exact Dm_x ..
  have e3 := ((s01 fun p q r s => (yS p q r s + 3 * yT p q r s - 2 * yQ p q r s) * oS p r * g q s).trans (s23 _)).trans (s12 _)
  --> e3 : (S4 fun p q r s => (yS p q r s + 3 * yT p q r s - 2 * yQ p q r s) * oS p r * g q s) = S4 fun a b c d => (yS c a d b + 3 * yT c a d b - 2 * yQ c a d b) * oS c d * g a b
  have e4 := s12 fun p q r s => -2 * yQ p q r s * oS q s * g p r
  --> e4 : (S4 fun p q r s => -2 * yQ p q r s * oS q s * g p r) = S4 fun a b c d => -2 * yQ a c b d * oS c d * g a b
  have e5 := (s23 fun p q r s => yQ p q r s * oS q r * g p s).trans (s12 _)
  --> e5 : (S4 fun p q r s => yQ p q r s * oS q r * g p s) = S4 fun a b c d => yQ a c d b * oS c d * g a b
  have eC : yC * nrm F = S4 fun p q r s => yQ p q r s * (4 * oS p r * oS q s - 2 * oS p s * oS q r) * nrm F := by simp only [yC, S4, S2, sum_mul]
  have eM : (S2 fun a b => yM a b * g a b) = S4 fun a b p r => oS p r * (yS p a r b + 3 * yT p a r b - 2 * yQ p a r b - 2 * yQ a p b r + yQ p a b r + yQ a p r b) * g a b := by simp only [yM, S4, S2, sum_mul]
  have fin : (S2 fun a b => yM a b * g a b) + yC * nrm F + S4 (fun a b c d => yW a b c d * D a b c d) = S4 (fun p q r s => yS p q r s * (oS p r * g q s + D q r p s)) + S4 (fun p q r s => yT p q r s * (3 * (oS p r * g q s) - 2 * D q r s p - D q r p s)) +
      S4 fun p q r s => yQ p q r s * ((4 * oS p r * oS q s - 2 * oS p s * oS q r) * nrm F - 2 * (oS p r * g q s) - 2 * (oS q s * g p r) + oS p s * g q r + oS q r * g p s + D p q r s) := by
    have e := congr($e1 + $e2 + $e3 + $e4 + $e5 + $e6)
    refine (show ∀ {a b c d : ℝ}, c = d → a + c = b + d → a = b by grind only) e ?_
    rw [eC, eM]; simp only [S4_add]; congr 1; funext a b c d; rw [yW, Dx a b c d]; /-> a b c d : ℕ  ⊢ (long) -/ ring
  have sh : ∑ z ∈ range nG, -2 * (gW z * gam F (gqD z) (gqD z)) ≤ _ := sum_le_sum fun z hz => le_of_eq_of_le (by have := f_gE z (mem_range.1 hz); rw [gE_eq]; /-> z : ℕ;  hz : z ∈ range nG;  this : 0 < gE z  ⊢ -2 * (gW z * ((gam F) (gqD z)) (gqD z)) = -(gE z)⁻¹ * (2 * gW z * gE z * ((gam F) (gqD z)) (gqD z)) -/ field_simp)
    (mul_le_mul_of_nonpos_left (share F (gqD z) (geD z)) (neg_nonpos.2 (inv_pos.2 (f_gE z (mem_range.1 hz))).le))
  --> sh : ∑ z ∈ range nG, -2 * (gW z * ((gam F) (gqD z)) (gqD z)) ≤ ∑ i ∈ range nG, -(gE i)⁻¹ * (Dm F (gqD i) (geD i) (gqD i) (geD i) + Dm F (gqD i) (geD i) (geD i) (gqD i) + Dm F (geD i) (gqD i) (gqD i) (geD i) + Dm F (geD i) (gqD i) (geD i) (gqD i))
  rw [← mul_sum] at sh
  --> sh : -2 * ∑ i ∈ range nG, gW i * ((gam F) (gqD i)) (gqD i) ≤ …
  have x1 : ∑ k ∈ range nSg, ∑ m ∈ range nQ, -Sig k (lP m) (lQ m) * (X k * g (lP m) (lQ m)) = -S2 fun p q => (∑ k ∈ range nSg, X k * Sig k p q) * g p q := by
    rw [sum_comm]; simp only [sum_pair, sum_mul, ← sum_neg_distrib]; /-> ⊢ ∑ y ∈ range nQ, ∑ x ∈ range nSg, -Sig x (lP y) (lQ y) * (X x * g (lP y) (lQ y)) = ∑ x ∈ range nQ, ∑ x_1 ∈ range nSg, -(X x_1 * Sig x_1 (lP x) (lQ x) * g (lP x) (lQ x)) -/ exact sc fun _ _ => sc fun _ _ => by ring
  rw [x1, sc (n := nSg) (g := fun k => nrm F / 4 * X k ^ 2) fun _ _ => by rw [nrm]; ring, ← mul_sum] at S
  --> S : 0 ≤ (… + -S2 fun p q => (∑ k ∈ range nSg, X k * Sig k p q) * g p q) + nrm F / 4 * ∑ i ∈ range nSg, X i ^ 2
  have x2 (a b : ℕ → ℕ → ℝ) : (S2 fun p q => (a p q - b p q) * g p q) = (S2 fun p q => a p q * g p q) - S2 fun p q => b p q * g p q := by simp only [S2, sub_mul, sum_sub_distrib]
  rw [W] at fin; simp only [← P] at fin; simp only [LL2, hD, hg, x2, mx]; beta_reduce at G
  linarith only [S, T, Q, G, fin, sh]
lemma Val.low {H E v c} (h : Val H E) (k : Kato v) (e : yC + E ≤ c)
    (o : ∀ φ : H1, ∑ z ∈ range nG, gW z * ip (gqD z) (vl φ) ^ 2 - bq nM nM H (fun p => ip (oD p) (vl φ)) (fun p => ip (oD p) (vl φ)) ≤ hq1 (1 / 2) v φ.1)
    {f : Cf 19 → ℝ} (g : Good f) (p : Pauli 10 f) : 0 ≤ en (pot v wsr c) f := by
  refine lower0 (n := 17) k ksr ((Lin.sum (range nG) fun z => Lin.ev (gW z) (gqD z) (gqD z)).add ((Lin.sum (range nM) fun p => Lin.sum (range nM) fun q => Lin.ev (H p q) (oD p) (oD q)).cm (-1))) LL2_lin (fun φ => le_of_eq_of_le ?_ (o φ)) bazley (fun F => ?_) g p
  --> φ : ↥H1
  --> ⊢ ∑ i ∈ range nG, gW i * (fun f g => (ip f) (vl φ) * (ip g) (vl φ)) (gqD i) (gqD i) + -1 * ∑ i ∈ range nM, ∑ i_1 ∈ range nM, H i i_1 * (fun f g => (ip f) (vl φ) * (ip g) (vl φ)) (oD i) (oD i_1) = ∑ z ∈ range nG, gW z * (ip (gqD z)) (vl φ) ^ 2 - bq nM nM H (fun p => (ip (oD p)) (vl φ)) fun p => (ip (oD p)) (vl φ)
  · simp only [sq, bq, neg_one_mul, sub_eq_add_neg, mul_assoc, mul_left_comm (H _ _)]
  --> F : ↥Fk
  --> ⊢ 0 ≤ ∑ i ∈ range nG, gW i * (fun f g => ∑ s, ((fp (17 + 1)) (((an s) f) F)) (((an s) g) F)) (gqD i) (gqD i) + -1 * ∑ i ∈ range nM, ∑ i_1 ∈ range nM, H i i_1 * (fun f g => ∑ s, ((fp (17 + 1)) (((an s) f) F)) (((an s) g) F)) (oD i) (oD i_1) + (LL2 fun f g => ∑ s, ∑ t, ((fp 17) (((an t) f.2) (((an s) f.1) F))) (((an t) g.2) (((an s) g.1) F))) / 2 + c * ((fp (17 + 2)) F) F
  · have := h F; have a := mul_le_mul_of_nonneg_right e (fp_pos 19 F); simp only [gam_eq, Dm, nrm, S2] at this; simp only [Nat.reduceAdd]; linarith
end P
end

end

-- Part One0
section
noncomputable section
open MeasureTheory Finset Real Numerics
namespace P
def mulB {v : Space → ℝ} (h : Bd v) : H1 →ₗ[ℝ] Dec Space := ⟨⟨fun f => ⟨fun x => v x * f.1 x, h.dc (dcv f)⟩, fun f g => Subtype.ext (funext fun x => mul_add (v x) (f.1 x) (g.1 x))⟩, fun c f => Subtype.ext (funext fun x => mul_left_comm (v x) c (f.1 x))⟩
def Um (n : ℕ) (c : ℕ → ℝ) := mulB (Us_bd n c)
lemma Um_ap (n c f x) : (Um n c f).1 x = Us n c x * f.1 x := rfl
def vB (j : ℕ) : H1 := GB 1 j + lc (Numerics.em j * sz 23) (Lam j) (GB 1)
lemma vB_r (L : H1 →ₗ[ℝ] ℝ) (j) : L (GB 1 j) + ∑ k ∈ range (Numerics.em j * sz 23), Lam j k * L (GB 1 k) = L (vB j) := by rw [vB, map_add, lc_r]
lemma vB_l (L : H1 →ₗ[ℝ] H1 →ₗ[ℝ] ℝ) (j u) : L (GB 1 j) u + ∑ k ∈ range (Numerics.em j * sz 23), Lam j k * L (GB 1 k) u = L (vB j) u := vB_r (L.flip u) j
lemma vB_i (M : H1 →ₗ[ℝ] Dec Space) (j u) : ip u (M (GB 1 j)) + ∑ k ∈ range (Numerics.em j * sz 23), Lam j k * ip u (M (GB 1 k)) = ip u (M (vB j)) := vB_r ((ip u).comp M) j
macro "lsimp" loc:(Lean.Parser.Tactic.location)? : tactic => `(tactic| simp only [map_smul, map_add, map_sub, map_zero, LinearMap.smul_apply, LinearMap.add_apply, LinearMap.sub_apply, LinearMap.zero_apply, smul_eq_mul,
  LinearMap.compl₁₂_apply, Prod.fst_add, Prod.snd_add, Prod.smul_fst, Prod.smul_snd] $[$loc]?)
lemma gU0 (x) : gU 0 x = 1 := gau_zero _ x
lemma hi_v3 (a b t u) : HI (fun x => gU t x * gU u x * ((GB 1 a).1 x * (GB 1 b).1 x)) (v3 a b (tri t u)) := by
  refine (hi_W (Ok.nn (uT_nn (ti (tri t u))) (uT_nn (tj (tri t u)))) 1 1 a b (RN (uA (ti (tri t u)))) (RN (uA (tj (tri t u))))).congr (fun x => ?_) ?_
  --> x : Space
  --> ⊢ gau (uT (ti (tri t u))) (pt (RN (uA (ti (tri t u))))) x * gau (uT (tj (tri t u))) (pt (RN (uA (tj (tri t u))))) x * (↑(GB 1 a) x * ↑(GB 1 b) x) = …
  · rw [← tri_sym (fun t u => gU t x * gU u x) (fun _ _ => mul_comm _ _) t u]; /-> ⊢ … = gU (ti (tri t u)) x * gU (tj (tri t u)) x * (↑(GB 1 a) x * ↑(GB 1 b) x) -/ simp only [gU, Rn]
  --> ⊢ W3 (fun x => 0) 1 1 a b (uT (ti (tri t u))) (RN (uA (ti (tri t u)))) (uT (tj (tri t u))) (RN (uA (tj (tri t u)))) = v3 a b (tri t u)
  · simp only [v3, vI0_eq, vI1_eq, vI2_eq, vI0_1, vI1_1, vI2_1, pvW_eq, wI_sy (Ok.nn (uT_nn _) (uT_nn _)), W3]
lemma v1_eq (n c a b) : ∑ t ∈ range n, c t * v3 a b (tri t 0) = Uf n c (GB 1 a) (GB 1 b) :=
  (HI.sum _ fun t _ => (hi_v3 a b t 0).cmul _).eq (hi_Uf ..) fun x => by simp only [gU0, Us, sum_mul, mul_one, mul_assoc]
lemma v2_eq (n c m e a b) : ∑ u ∈ range n, c u * ∑ t ∈ range m, e t * v3 a b (tri u t) = ip (Um n c (GB 1 a)) (Um m e (GB 1 b)) :=
  (HI.sum _ fun u _ => (HI.sum _ fun t _ => (hi_v3 a b u t).cmul _).cmul _).eq (hi_ip ..) fun x => by
    --> ⊢ ∑ i ∈ range n, c i * ∑ i_1 ∈ range m, e i_1 * (gU i x * gU i_1 x * (↑(GB 1 a) x * ↑(GB 1 b) x)) = ↑((Um n c) (GB 1 a)) x * ↑((Um m e) (GB 1 b)) x
    simp only [Um_ap, Us, sum_mul]; simp only [mul_sum]; /-> ⊢ ∑ x_1 ∈ range n, ∑ i ∈ range m, c x_1 * (e i * (gU x_1 x * gU i x * (↑(GB 1 a) x * ↑(GB 1 b) x))) = ∑ x_1 ∈ range n, ∑ i ∈ range m, c x_1 * gU x_1 x * ↑(GB 1 a) x * (e i * gU i x * ↑(GB 1 b) x) -/ exact sc fun _ _ => sc fun _ _ => by ring
lemma Um_sw (n c m e f g) : ip (Um n c f) (Um m e g) = ip (Um n c g) (Um m e f) := (hi_ip ..).eq (hi_ip ..) fun _ => by simp only [Um_ap]; /-> ⊢ Us n c x✝ * ↑f x✝ * (Us m e x✝ * ↑g x✝) = Us n c x✝ * ↑g x✝ * (Us m e x✝ * ↑f x✝) -/ ring
def UK (m : ℝ) := Um nU uC - m • Um 3 sC
def Rf (m n : ℝ) : H1 →ₗ[ℝ] H1 →ₗ[ℝ] ℝ := (gm - 2 * tp * m + tp * m * n) • Sf + (-1 : ℝ) • Uf nU uC + (m * n) • Uf 3 sC + beta⁻¹ • ip.compl₁₂ (UK m) (UK n)
lemma vS_eq (a b) : vS a b = Sf (GB 1 a) (GB 1 b) := by rw [vS, Sf_eq, kin_eq, ovl_eq, GD, GD]
lemma vR_eq (m n a b) : vR m n a b = Rf m n (GB 1 a) (GB 1 b) := by
  have h1 : vU a b = Uf nU uC (GB 1 a) (GB 1 b) := by rw [vU_eq]; /-> ⊢ sy (fun i j => vU_1 i j) a b = ((Uf nU uC) (GB 1 a)) (GB 1 b) -/ exact sy_of (fun a b => Uf nU uC (GB 1 a) (GB 1 b)) (fun _ _ _ => v1_eq ..) (fun _ _ => Uf_comm ..) a b
  have h2 : vUK a b = ip (Um 3 sC (GB 1 a)) (Um nU uC (GB 1 b)) := by rw [vUK_eq]; /-> ⊢ sy (fun i j => vUK_1 i j) a b = (ip ((Um 3 sC) (GB 1 a))) ((Um nU uC) (GB 1 b)) -/ exact sy_of (fun a b => ip (Um 3 sC (GB 1 a)) (Um nU uC (GB 1 b))) (fun _ _ _ => v2_eq ..) (fun _ _ => Um_sw ..) a b
  have h3 : vUU a b = ip (Um nU uC (GB 1 a)) (Um nU uC (GB 1 b)) := by
    rw [vUU_eq]; refine sy_of (fun a b => ip (Um nU uC (GB 1 a)) (Um nU uC (GB 1 b))) (fun a b _ => ?_) (fun _ _ => Um_sw ..) a b
    --> h1 : vU a✝ b✝ = ((Uf nU uC) (GB 1 a✝)) (GB 1 b✝)
    --> h2 : vUK a✝ b✝ = (ip ((Um 3 sC) (GB 1 a✝))) ((Um nU uC) (GB 1 b✝));  x✝ : b ≤ a
    --> ⊢ vUU_1 a b = (ip ((Um nU uC) (GB 1 a))) ((Um nU uC) (GB 1 b))
    simp only [← v2_eq, vUU_1]; induction nU with
    --> ⊢ ∑ t ∈ range 0, uC t * (uC t * v3 a b (tri t t) + 2 * ∑ u ∈ range t, uC u * v3 a b (tri t u)) = ∑ u ∈ range 0, uC u * ∑ t ∈ range 0, uC t * v3 a b (tri u t)
    | zero => simp
    | succ n ih =>
      --> ih : ∑ t ∈ range n, uC t * (uC t * v3 a b (tri t t) + 2 * ∑ u ∈ range t, uC u * v3 a b (tri t u)) = ∑ u ∈ range n, uC u * ∑ t ∈ range n, uC t * v3 a b (tri u t)
      --> ⊢ ∑ t ∈ range (n + 1), uC t * (uC t * v3 a b (tri t t) + 2 * ∑ u ∈ range t, uC u * v3 a b (tri t u)) = ∑ u ∈ range (n + 1), uC u * ∑ t ∈ range (n + 1), uC t * v3 a b (tri u t)
      have this (u) : tri u n = tri n u := by simp only [tri, max_comm, min_comm]
      simp only [sum_range_succ, ih]; simp only [mul_add, sum_add_distrib, this, mul_left_comm (uC _) (uC n), ← mul_sum]; /-> ⊢ ∑ u ∈ range n, uC u * ∑ t ∈ range n, uC t * v3 a b (tri u t) + (uC n * (uC n * v3 a b (tri n n)) + uC n * (2 * ∑ u ∈ range n, uC u * v3 a b (tri n u))) = ∑ u ∈ range n, uC u * ∑ t ∈ range n, uC t * v3 a b (tri u t) + uC n * ∑ i ∈ range n, uC i * v3 a b (tri n i) + (uC n * ∑ u ∈ range n, uC u * v3 a b (tri n u) + uC n * (uC n * v3 a b (tri n n))) -/ ring
  simp only [vR, vS_eq, h1, h2, h3, v1_eq, v2_eq, Rf, UK]; lsimp; rw [ip_comm (Um nU uC _) (Um 3 sC _), Um_sw 3 sC nU uC (GB 1 b)]; ring
lemma a3_eq (n c a b) : ∑ t ∈ range n, c t * a3 a b t = ip (GD 0 a) (Um n c (GB 1 b)) := by
  refine Eq.trans (by simp only [a3, aI0, aI1, aI2, paW_eq, W3]) ((HI.sum (range n) fun t _ => (hi_W1 (uT_nn t) 0 1 a b (RN (uA t))).cmul (c t)).eq (hi_ip ..) fun x => ?_)
  --> x : Space
  --> ⊢ ∑ i ∈ range n, c i * (gau (uT i) (pt (RN (uA i))) x * (↑(GB 0 a) x * ↑(GB 1 b) x)) = ↑(GD 0 a) x * ↑((Um n c) (GB 1 b)) x
  simp only [Um_ap, Us, sum_mul, mul_sum, gU, Rn, GD, vl_ap]; /-> ⊢ … = ∑ i ∈ range n, ↑(GB 0 a) x * (c i * gau (uT i) (pt (RN (uA i))) x * ↑(GB 1 b) x) -/ exact sc fun _ _ => by ring
lemma a30 (a b) : a3 a b 0 = ip (GD 0 a) (vl (GB 1 b)) := by simpa [ip_eq, Um_ap, Us, gU0, vl_ap] using a3_eq 1 (fun _ => 1) a b
def lD (j : ℕ) : Dec Space := lc nA (Lm j) (GD 0)
lemma lD_l (j u) : ∑ a ∈ range nA, Lm j a * ip (GD 0 a) u = ip (lD j) u := (lc_l ..).symm
lemma aR_eq (j a) : aR j a = ip (GD 0 a) (lD j - (2:ℝ) • UK (Numerics.em j) (vB j)) := by
  have this (m b) : aU m a b = ip (GD 0 a) (UK m (GB 1 b)) := by simp only [aU, a3_eq, UK]; /-> ⊢ (ip (GD 0 a)) ((Um nU uC) (GB 1 b)) - ↑m * (ip (GD 0 a)) ((Um 3 sC) (GB 1 b)) = (ip (GD 0 a)) ((Um nU uC - ↑m • Um 3 sC) (GB 1 b)) -/ lsimp
  lsimp; /-> ⊢ aR j a = (ip (GD 0 a)) (lD j) - 2 * (ip (GD 0 a)) ((UK ↑(Numerics.em j)) (vB j)) -/ simp only [aR, this, vB_i, aS, ovl_eq, lD, lc_r]
def xD (x : ℕ) : Dec Space := if x < nB then bxD 0 x else GD 0 (x - nB)
lemma xD_r (a) : xD (nB + a) = GD 0 a := by simp [xD]
lemma xD_l {b} (h : b < nB) : xD b = bxD 0 b := if_pos h
def Bx : H1 →ₗ[ℝ] H1 →ₗ[ℝ] ℝ := ∑ b ∈ range nB, bW b • (LinearMap.mul ℝ ℝ).compl₁₂ ((ip (bxD 0 b)).comp vl) ((ip (bxD 0 b)).comp vl)
lemma Bx_eq (f g) : Bx f g = ∑ b ∈ range nB, bW b * (ip (bxD 0 b) (vl f) * ip (bxD 0 b) (vl g)) := by simp [Bx]
lemma Bx_comm (f g) : Bx f g = Bx g f := by rw [Bx_eq, Bx_eq]; /-> ⊢ ∑ b ∈ range nB, bW b * ((ip (bxD 0 b)) (vl f) * (ip (bxD 0 b)) (vl g)) = ∑ b ∈ range nB, bW b * ((ip (bxD 0 b)) (vl g) * (ip (bxD 0 b)) (vl f)) -/ exact sc fun _ _ => by ring
def PP : (H1 × H1 × Dec Space) →ₗ[ℝ] (H1 × H1 × Dec Space) →ₗ[ℝ] ℝ := by
  refine LinearMap.mk₂ ℝ (fun a b => gm * Sf a.1 b.1 - 2 * tp * Sf a.2.1 b.1 + tp * Sf a.2.1 b.2.1 - Uf nU uC a.1 b.1 + Uf 3 sC a.2.1 b.2.1 + 2 * ip a.2.2 (vl b.1) + Bx a.1 b.1 +
    (ip (Um nU uC a.1 - Um 3 sC a.2.1) (Um nU uC b.1 - Um 3 sC b.2.1) + ip a.2.2 b.2.2 - 2 * ip a.2.2 (Um nU uC b.1 - Um 3 sC b.2.1)) / beta) ?_ ?_ ?_ ?_ <;> (intros; lsimp; ring)
def tr3 (j : ℕ) : H1 × H1 × Dec Space := (vB j, (Numerics.em j : ℝ) • vB j, lD j)
def tf (φ : H1) : (H1 × H1 × Dec Space) →ₗ[ℝ] ℝ := ⟨⟨fun a => gm * Sf a.1 φ - tp * Sf a.2.1 φ + ip a.2.2 (vl φ) + Bx a.1 φ, by intros; lsimp; ring⟩, by intros; lsimp; rw [RingHom.id_apply]; /-> m✝ : ℝ;  x✝ : ↥H1 × ↥H1 × ↥(Dec Space)  ⊢ gm * (m✝ * (Sf x✝.1) φ) - tp * (m✝ * (Sf x✝.2.1) φ) + m✝ * (ip x✝.2.2) (vl φ) + m✝ * (Bx x✝.1) φ = m✝ * (gm * (Sf x✝.1) φ - tp * (Sf x✝.2.1) φ + (ip x✝.2.2) (vl φ) + (Bx x✝.1) φ) -/ ring⟩
lemma tf_eq (φ v e l) : tf φ (v, e, l) = gm * Sf v φ - tp * Sf e φ + ip l (vl φ) + Bx v φ := rfl
lemma hT_pos (t) : 0 < hT t := exp_pos _
def Gh : Dec Space →ₗ[ℝ] Dec Space →ₗ[ℝ] ℝ := h0 • ip + ∑ t ∈ range nH, hN t • J2 (kgau (hT_pos t).le)
lemma Gh_eq (f g) : Gh f g = h0 * ip f g + ∑ t ∈ range nH, hN t * J2 (kgau (hT_pos t).le) f g := by simp [Gh]
lemma Gh_comm (f g) : Gh f g = Gh g f := by
  rw [Gh_eq, Gh_eq, ip_comm]; /-> ⊢ h0 * (ip g) f + ∑ t ∈ range nH, hN t * ((J2 ⋯) f) g = h0 * (ip g) f + ∑ t ∈ range nH, hN t * ((J2 ⋯) g) f -/ exact congrArg _ (sc fun _ _ => congrArg _ (J2_comm _ (fun _ _ => gau_comm ..) ..))
lemma GD_ap (s a x) : (GD s a).1 x = ∏ k : Fin 3, f1 0 s k (ix s k a) (x k) := rfl
variable [FF]
lemma b_le {b} (h : b < nB) (k : Fin 3) : blo 0 b k ≤ bhi 0 b k := (f_leaf 0 two_pos b (h.trans_le f_box.1) k k.2).le
lemma bO_eq (s a) {b} (h : b < nB) : bO s a b = ip (GD s a) (bxD 0 b) := by
  rw [bxD, ip_prod _ _ (GD_ap s a) (boxD_ap _ _) fun k => ((hi_gb (fN s k (ix s k a)) (fA_pos s k (ix s k a)) (b_le h k) (fC s k (ix s k a))).cmul (fS s k (ix s k a))).congr (fun _ => (mul_assoc ..).symm) (mul_sub ..)]
  simp only [bO, bI, iA, iB, blo, bhi, tlo, thi, Fin.val_zero, Fin.val_one, Fin.val_two]
lemma xV_eq (j x) : xV j x = ip (xD x) (vl (vB j)) := by
  have this (b) : xO x b = ip (xD x) (vl (GB 1 b)) := by unfold xO xD; split_ifs with h; rw [bO_eq _ _ h, ip_comm, GD]; /-> h : ¬x < nB  ⊢ a3 (x - nB) b 0 = (ip (GD 0 (x - nB))) (vl (GB 1 b)) -/ exact a30 ..
  simp only [xV, this, vB_i]
lemma vL_eq (i j) : vL i j = ip (lD i) (vl (vB j)) := by simp only [vL, xV_eq, xD_r, lD_l]
lemma vBx_e (i j) : vBx i j = Bx (vB i) (vB j) := by
  rw [vBx_eq]; refine sy_of (fun i j => Bx (vB i) (vB j)) (fun i j _ => ?_) (fun _ _ => Bx_comm ..) i j
  --> x✝ : j ≤ i  ⊢ vBx_1 i j = (Bx (vB i)) (vB j)
  simp only [vBx_1, Bx_eq]; /-> ⊢ ∑ x ∈ range nB, Tm i x * xV j x = ∑ b ∈ range nB, bW b * ((ip (bxD 0 b)) (vl (vB i)) * (ip (bxD 0 b)) (vl (vB j))) -/ exact sc fun b h => by simp only [Tm, xV_eq, xD_l h, mul_assoc]
lemma Pp_eq : Pp = fun i j => PP (tr3 i) (tr3 j) := by
  funext i j; simp only [Pp, vR1, vR_eq, vB_r, vB_l, vL_eq, vBx_e, aR_eq, lD_l]; simp only [PP, LinearMap.mk₂_apply, tr3, Rf, UK]; lsimp; /-> i j : ℕ  ⊢ (long) -/ ring
lemma inter (φ a) : 2 * tf φ a - PP a a + (tp * Sf (φ - (a.1 - a.2.1)) (φ - (a.1 - a.2.1)) + Uf 3 sC (φ - (a.1 - a.2.1)) (φ - (a.1 - a.2.1))) ≤ gm * Sf φ φ + Uf nU uC φ φ + Bx φ φ := by
  obtain ⟨v, e, l⟩ := a
  --> v e : ↥H1;  l : ↥(Dec Space)
  --> ⊢ 2 * (tf φ) (v, e, l) - (PP (v, e, l)) (v, e, l) + (tp * (Sf (φ - ((v, e, l).1 - (v, e, l).2.1))) (φ - ((v, e, l).1 - (v, e, l).2.1)) + ((Uf 3 sC) (φ - ((v, e, l).1 - (v, e, l).2.1))) (φ - ((v, e, l).1 - (v, e, l).2.1))) ≤ …
  obtain ⟨ψ, rfl⟩ : ∃ ψ, φ = v + ψ := ⟨φ - v, by abel⟩
  --> ⊢ 2 * (tf (v + ψ)) (v, e, l) - (PP (v, e, l)) (v, e, l) + (tp * (Sf (v + ψ - ((v, e, l).1 - (v, e, l).2.1))) (v + ψ - ((v, e, l).1 - (v, e, l).2.1)) + ((Uf 3 sC) (v + ψ - ((v, e, l).1 - (v, e, l).2.1))) (v + ψ - ((v, e, l).1 - (v, e, l).2.1))) ≤ gm * (Sf (v + ψ)) (v + ψ) + ((Uf nU uC) (v + ψ)) (v + ψ) + (Bx (v + ψ)) (v + ψ)
  have c := crude ψ; simp only [sq, ← Bx_eq] at c
  --> c : beta * (ip (vl ψ)) (vl ψ) ≤ (gm - tp) * (Sf ψ) ψ + ((Uf nU uC) ψ) ψ - ((Uf 3 sC) ψ) ψ + (Bx ψ) ψ
  simp only [PP, LinearMap.mk₂_apply, tf_eq]
  have u (n c f) : ip (Um n c f) (vl ψ) = Uf n c f ψ := (hi_ip ..).eq (hi_Uf ..) fun _ => mul_assoc ..
  have r : ip (Um nU uC v - Um 3 sC e) (vl ψ) = Uf nU uC v ψ - Uf 3 sC e ψ := by lsimp; /-> ⊢ (ip ((Um nU uC) v)) (vl ψ) - (ip ((Um 3 sC) e)) (vl ψ) = ((Uf nU uC) v) ψ - ((Uf 3 sC) e) ψ -/ rw [u, u]
  generalize Um nU uC v - Um 3 sC e = R at *
  --> R : ↥(Dec Space);  r : (ip R) (vl ψ) = ((Uf nU uC) v) ψ - ((Uf 3 sC) e) ψ
  --> ⊢ 2 * (gm * (Sf v) (v + ψ) - tp * (Sf e) (v + ψ) + (ip l) (vl (v + ψ)) + (Bx v) (v + ψ)) - (gm * (Sf v) v - 2 * tp * (Sf e) v + tp * (Sf e) e - ((Uf nU uC) v) v + ((Uf 3 sC) e) e + 2 * (ip l) (vl v) + (Bx v) v + ((ip R) R + (ip l) l - 2 * (ip l) R) / beta) + (tp * (Sf (v + ψ - (v - e))) (v + ψ - (v - e)) + ((Uf 3 sC) (v + ψ - (v - e))) (v + ψ - (v - e))) ≤ …
  have b : 0 < beta := exp_pos _
  have p : -2 * (ip R (vl ψ) - ip l (vl ψ)) - beta * ip (vl ψ) (vl ψ) ≤ (ip R R + ip l l - 2 * ip l R) / beta := by
    have := ip_pos (R - l + beta • vl ψ); lsimp at this; rw [ip_comm R l, ip_comm (vl ψ) R, ip_comm (vl ψ) l] at this; rw [le_div_iff₀ b]; /-> this : 0 ≤ (ip R) R - (ip l) R + beta * (ip R) (vl ψ) - ((ip l) R - (ip l) l + beta * (ip l) (vl ψ)) + beta * ((ip R) (vl ψ) - (ip l) (vl ψ) + beta * (ip (vl ψ)) (vl ψ))  ⊢ (-2 * ((ip R) (vl ψ) - (ip l) (vl ψ)) - beta * (ip (vl ψ)) (vl ψ)) * beta ≤ (ip R) R + (ip l) l - 2 * (ip l) R -/ linarith only [this]
  rw [show v + ψ - (v - e) = e + ψ by abel]; lsimp; rw [Sf_comm ψ v, Sf_comm ψ e, Uf_comm _ _ ψ v, Uf_comm _ _ ψ e, Bx_comm ψ v]; linarith only [p, r, c]
lemma GH_e (x y) : GH x y = Gh (xD x) (xD y) := by
  rw [GH_eq]; refine sy_of (fun x y => Gh (xD x) (xD y)) (fun x y k => ?_) (fun _ _ => Gh_comm ..) x y
  --> k : y ≤ x  ⊢ GH_1 x y = (Gh (xD x)) (xD y)
  simp only [GH_1, Gh_eq, xD]; by_cases a : x < nB
  --> a : x < nB  ⊢ (long)
  · have b := k.trans_lt a; simp only [a, b, if_true, bxD]
    --> b : y < nB  ⊢ (long)
    rw [ip_prod _ _ (boxD_ap _ _) (boxD_ap _ _) fun k => hi_bb ..]; refine congrArg _ (sc fun t _ => ?_)
    --> t : ℕ;  x✝ : t < nH  ⊢ (long)
    rw [J2_prod (hT_pos t).le _ _ (fun k => h2_bb (hT_pos t) (b_le a k) (b_le b k)) (boxD_ap _ _) (boxD_ap _ _)]
    simp only [hbb, iA, iB, blo, bhi, tlo, thi, Fin.val_zero, Fin.val_one, Fin.val_two]
  --> a : ¬x < nB  ⊢ (long)
  by_cases b : y < nB <;> simp only [a, b, if_true, if_false]
  --> b : y < nB
  --> ⊢ h0 * bO 0 (x - nB) y + ∑ t ∈ range nH, hN t * ((hgb 0 (ix 0 0 (x - nB)) (iB y 0) t - hgb 0 (ix 0 0 (x - nB)) (iA y 0) t) * (hgb 1 (ix 0 1 (x - nB)) (iB y 1) t - hgb 1 (ix 0 1 (x - nB)) (iA y 1) t) * (hgb 2 (ix 0 2 (x - nB)) (iB y 2) t - hgb 2 (ix 0 2 (x - nB)) (iA y 2) t)) = h0 * (ip (GD 0 (x - nB))) (bxD 0 y) + ∑ x_1 ∈ range nH, hN x_1 * ((J2 ⋯) (GD 0 (x - nB))) (bxD 0 y)
  · rw [bO_eq _ _ b]; refine congrArg _ (sc fun t _ => ?_)
    --> t : ℕ;  x✝ : t < nH  ⊢ … = hN t * ((J2 ⋯) (GD 0 (x - nB))) (bxD 0 y)
    rw [bxD, J2_prod (hT_pos t).le _ _ (fun k => h2_gb (hT_pos t) (b_le b k) 0 k (ix 0 k (x - nB))) (GD_ap _ _) (boxD_ap _ _)]
    simp only [hgb, iA, iB, blo, bhi, tlo, thi, Fin.val_zero, Fin.val_one, Fin.val_two]
  --> b : ¬y < nB
  --> ⊢ h0 * ovl 0 (x - nB) (y - nB) + ∑ t ∈ range nH, hN t * (hgg 0 (ix 0 0 (x - nB)) (ix 0 0 (y - nB)) t * hgg 1 (ix 0 1 (x - nB)) (ix 0 1 (y - nB)) t * hgg 2 (ix 0 2 (x - nB)) (ix 0 2 (y - nB)) t) = h0 * (ip (GD 0 (x - nB))) (GD 0 (y - nB)) + ∑ x_1 ∈ range nH, hN x_1 * ((J2 ⋯) (GD 0 (x - nB))) (GD 0 (y - nB))
  · rw [ovl_eq]; refine congrArg _ (sc fun t _ => ?_)
    --> t : ℕ;  x✝ : t < nH
    --> ⊢ hN t * (hgg 0 (ix 0 0 (x - nB)) (ix 0 0 (y - nB)) t * hgg 1 (ix 0 1 (x - nB)) (ix 0 1 (y - nB)) t * hgg 2 (ix 0 2 (x - nB)) (ix 0 2 (y - nB)) t) = hN t * ((J2 ⋯) (GD 0 (x - nB))) (GD 0 (y - nB))
    have this (k i j) : H2 (hT t) (f1 0 0 k i) (f1 0 0 k j) (hgg k i j t) := (HI.cmul (h2_gg (fA_pos 0 k i) (fA_pos 0 k j) (hT_pos t).le (fN 0 k i) (fN 0 k j) (fC 0 k i) (fC 0 k j)) (fS 0 k i * fS 0 k j)).congr
      (fun _ => by simp only [f1, add_zero]; ring) (by rw [hgg])
    rw [J2_prod (hT_pos t).le _ _ (fun k => this k (ix 0 k (x - nB)) (ix 0 k (y - nB))) (GD_ap _ _) (GD_ap _ _)]
    --> ⊢ … = hN t * (hgg (↑0) (ix 0 (↑0) (x - nB)) (ix 0 (↑0) (y - nB)) t * hgg (↑1) (ix 0 (↑1) (x - nB)) (ix 0 (↑1) (y - nB)) t * hgg (↑2) (ix 0 (↑2) (x - nB)) (ix 0 (↑2) (y - nB)) t)
    simp only [Fin.val_zero, Fin.val_one, Fin.val_two]
omit [FF] in lemma pl2 {N M o p n m} {z w x y : ℕ → ℝ} (h : Blk N z o n x) (k : Blk M w p m y) (B : ℕ → ℕ → ℝ) :
    bq N M (fun i j => if (o ≤ i ∧ i < o + n) ∧ (p ≤ j ∧ j < p + m) then B (i - o) (j - p) else 0) z w = bq n m B x y := by
  rw [bq, bq, sc (n := n) (g := fun i => ∑ j ∈ range m, z (o + i) * B (o + i - o) (p + j - p) * w (p + j)) fun i a => sc fun j b => by simp only [h.2 i a, k.2 j b, Nat.add_sub_cancel_left],
    ← sum_blk h.1 fun i => ∑ j ∈ range m, z i * B (i - o) (p + j - p) * w (p + j)]; refine sc fun i _ => ?_
  --> i : ℕ;  x✝ : i < N
  --> ⊢ ∑ j ∈ range M, (z i * …) * w j = if o ≤ i ∧ i < o + n then ∑ j ∈ range m, z i * B (i - o) (p + j - p) * w (p + j) else 0
  by_cases a : o ≤ i ∧ i < o + n <;> simp only [a, true_and, false_and, if_true, if_false, mul_ite, ite_mul, mul_zero, zero_mul, sum_blk k.1, sum_const_zero]
def GY : (Dec Space × H1) →ₗ[ℝ] (Dec Space × H1) →ₗ[ℝ] ℝ := by
  refine LinearMap.mk₂ ℝ (fun a b => Gh a.1 b.1 + ip a.1 (vl b.2) + ip b.1 (vl a.2) + Sf a.2 b.2) ?_ ?_ ?_ ?_ <;> (intros; lsimp; ring)
lemma ip_cm (a b : Dec Space) : ip a b = ip b a := ip_comm a b
lemma GY_eq (a b c d) : GY (a, b) (c, d) = Gh a c + ip a (vl d) + ip c (vl b) + Sf b d := rfl
lemma GY_comm : ∀ a b, GY a b = GY b a | (a, b), (c, d) => by rw [GY_eq, GY_eq, Gh_comm, Sf_comm]; /-> ⊢ (Gh c) a + (ip a) (vl d) + (ip c) (vl b) + (Sf d) b = (Gh c) a + (ip c) (vl b) + (ip a) (vl d) + (Sf d) b -/ ring
lemma GY_pos : ∀ a, 0 ≤ GY a a := fun (l, f) => by
  --> ⊢ 0 ≤ (GY (l, f)) (l, f)
  have := fourier_le (a := a0) (k := k0) (h := h0) (c := hC) (abs_nonneg _) (abs_nonneg _) (abs_nonneg _) (fun _ => abs_nonneg _) hT_pos rad_h ((-1:ℝ) • f) l
  --> this : 2 * (ip (vl (-1 • f))) l ≤ a0 * (Kn (-1 • f)) (-1 • f) + k0 * (ip (vl (-1 • f))) (vl (-1 • f)) + h0 * (ip l) l + ∑ i ∈ range nH, hC i * (√(hT i / π) ^ 3 * ((J2 ⋯) l) l)
  lsimp at this; simp only [GY_eq, Sf_eq, Gh_eq, hN, mul_assoc]; /-> this : 2 * (-1 * (ip (vl f)) l) ≤ a0 * (-1 * (-1 * (Kn f) f)) + k0 * (-1 * (-1 * (ip (vl f)) (vl f))) + h0 * (ip l) l + …  ⊢ 0 ≤ h0 * (ip l) l + ∑ t ∈ range nH, hC t * (√(hT t / π) ^ 3 * ((J2 ⋯) l) l) + (ip l) (vl f) + (ip l) (vl f) + (a0 * (Kn f) f + k0 * (ip (vl f)) (vl f)) -/ linarith [ip_cm (vl f) l]
def tY (i : ℕ) : Dec Space × H1 := if i < nM then (oD i, 0) else (lD (i - nM), gj (i - nM) • vB (i - nM))
lemma tY_eq (L : (Dec Space × H1) →ₗ[ℝ] ℝ) (i) : L (tY i) = if i < nM then ∑ j ∈ range (oN i), oC i j * L (GD 0 (oJ i j), 0) else ∑ a ∈ range nA, Lm (i - nM) a * L (GD 0 a, 0) + gj (i - nM) * L (0, vB (i - nM)) := by
  have h (n c v) : ∑ j ∈ range n, c j * L (v j, 0) = L (lc n c v, 0) := (lc_r (L.comp (LinearMap.inl ..))).symm
  unfold tY; split_ifs; rw [h, oD_eq]; rw [h, ← smul_eq_mul, ← map_smul, ← map_add, lD]; /-> h✝ : ¬i < nM  ⊢ L (lc nA (Lm (i - nM)) (GD 0), gj (i - nM) • vB (i - nM)) = L ((lc nA (Lm (i - nM)) (GD 0), 0) + gj (i - nM) • (0, vB (i - nM))) -/ simp
lemma GF_eq (x i) : GF x i = GY (xD x, 0) (tY i) := by rw [tY_eq]; /-> ⊢ GF x i = if i < nM then ∑ j ∈ range (oN i), oC i j * (GY (xD x, 0)) (GD 0 (oJ i j), 0) else ∑ a ∈ range nA, Lm (i - nM) a * (GY (xD x, 0)) (GD 0 a, 0) + gj (i - nM) * (GY (xD x, 0)) (0, vB (i - nM)) -/ simp only [GF, GHf, GH_e, xV_eq, xD_r, GY_eq, map_zero, LinearMap.zero_apply, add_zero, zero_add]
lemma GG_e : GG = fun i l => GY (tY i) (tY l) := by
  have h (i l) : GV i l = GY (0, vB l) (tY i) := by
    rw [tY_eq]; simp only [GV, vS1, vS_eq, vB_r, vB_l, vL, xV_eq, xD_r, GY_eq, map_zero, LinearMap.zero_apply, add_zero, zero_add]; /-> ⊢ (if i < nM then ∑ x ∈ range (oN i), oC i x * (ip (GD 0 (oJ i x))) (vl (vB l)) else ∑ x ∈ range nA, Lm (i - nM) x * (ip (GD 0 x)) (vl (vB l)) + gj (i - nM) * (Sf (vB (i - nM))) (vB l)) = if i < nM then ∑ x ∈ range (oN i), oC i x * (ip (GD 0 (oJ i x))) (vl (vB l)) else ∑ x ∈ range nA, Lm (i - nM) x * (ip (GD 0 x)) (vl (vB l)) + gj (i - nM) * (Sf (vB l)) (vB (i - nM)) -/ rw [Sf_comm]
  funext i l; rw [GG_eq]; refine sy_of (fun i l => GY (tY i) (tY l)) (fun i l _ => ?_) (fun _ _ => GY_comm ..) i l
  --> i✝ l✝ i l : ℕ;  x✝ : l ≤ i  ⊢ GG_1 i l = (GY (tY i)) (tY l)
  beta_reduce; rw [GY_comm, tY_eq]; /-> ⊢ GG_1 i l = if i < nM then ∑ j ∈ range (oN i), oC i j * (GY (tY l)) (GD 0 (oJ i j), 0) else ∑ a ∈ range nA, Lm (i - nM) a * (GY (tY l)) (GD 0 a, 0) + gj (i - nM) * (GY (tY l)) (0, vB (i - nM)) -/ simp only [GG_1, GFt, GF_eq, h, xD_r, GY_comm (_, _) (tY l)]
def MM (c d f : ℕ → ℝ) : ℝ := bq nM nM Mcc c c + bq n3 nM Muc d c + bq n3 n3 Muu d d + bq nM nF Mcf c f + bq n3 nF Muf d f + bq nF nF Mff f f
lemma rform (V) : ∃ w a, QF (nZ + nY) V (fun i j => if j < i then 2 * HH i j else if j = i then HH i j else 0) a ∧ a ≤ 2 * bq (nZ + nY) nY Wm V w - bq nY nY GG w w := by
  obtain ⟨R, hR⟩ : ∃ R : ℕ → ℕ → ℝ, ∀ k < nY, ∀ f : ℕ → ℝ, ∑ j ∈ range (k + 1), Rm k j * f j = ∑ j ∈ range nY, R k j * f j :=
    ⟨fun k j => if j ∈ range (k + 1) then Rm k j else 0, fun k h f => by simp only [ite_mul, zero_mul]; /-> k : ℕ;  h : k < nY;  f : ℕ → ℝ  ⊢ ∑ j ∈ range (k + 1), Rm k j * f j = ∑ x ∈ range nY, if x ∈ range (k + 1) then Rm k x * f x else 0 -/ rw [sum_ite_mem, inter_eq_right.2 (range_subset_range.2 h)]⟩
  obtain ⟨h, hh⟩ : ∃ h, vm (nZ + nY) Hm V = h := ⟨_, rfl⟩
  refine ⟨vm nY R h, _, bq_half fun i j => sc fun _ _ => mul_comm .., ?_⟩
  --> ⊢ bq (nZ + nY) (nZ + nY) HH V V ≤ 2 * bq (nZ + nY) nY Wm V (vm nY R h) - bq nY nY GG (vm nY R h) (vm nY R h)
  have a : bq (nZ + nY) (nZ + nY) HH V V = bq (nZ + nY) nY Hm V h := by rw [← hh, ← bq_r]; /-> ⊢ bq (nZ + nY) (nZ + nY) HH V V = bq (nZ + nY) (nZ + nY) (fun i j => ∑ k ∈ range nY, Hm j k * Hm i k) V V -/ exact bq_congr fun _ _ _ _ => sc fun _ _ => mul_comm ..
  have b : bq (nZ + nY) nY Hm V h = bq (nZ + nY) nY Wm V (vm nY R h) := by rw [← bq_r]; /-> ⊢ bq (nZ + nY) nY Hm V h = bq (nZ + nY) nY (fun i j => ∑ k ∈ range nY, R j k * Wm i k) V h -/ exact bq_congr fun _ _ k q => hR k q _
  have c : bq nY nY (fun i j => ∑ k ∈ range (j + 1), Rm j k * RG i k) h h = bq nY nY GG (vm nY R h) (vm nY R h) := by
    rw [← bq_l, ← bq_r]; /-> ⊢ … = bq nY nY (fun i j => ∑ k ∈ range nY, R j k * ∑ k_1 ∈ range nY, R i k_1 * GG k_1 k) h h -/ exact bq_congr fun i p j q => by simp only [RG, hR i p, hR j q]
  have d := psd_bq f_pR h; rw [bq_sub, c, bq_diag] at d
  --> d : 0 ≤ ∑ i ∈ range nY, h i * 1 * h i - bq nY nY GG (vm nY R h) (vm nY R h)
  have e : bq (nZ + nY) nY Hm V h = _ := bq_col
  --> e : bq (nZ + nY) nY Hm V h = ∑ j ∈ range nY, vm (nZ + nY) Hm V j * h j
  simp only [hh, mul_one] at d e; /-> d : 0 ≤ ∑ x ∈ range nY, h x * h x - bq nY nY GG (vm nY R h) (vm nY R h);  e : bq (nZ + nY) nY Hm V h = ∑ x ∈ range nY, h x * h x -/ linarith
set_option maxHeartbeats 1000000 in
lemma one (φ : H1) : ∃ d r, φ = lc n3 d (GB 1) + r ∧ ∀ f, ∑ z ∈ range nG, gW z * ip (gqD z) (vl φ) ^ 2 + (tp * Sf r r + Uf 3 sC r r) + 2 * ip (lc nF f (GD 0)) (vl r) + MM (fun p => ip (oD p) (vl φ)) d f ≤ (1 + gm) * Sf φ φ + Uf nU uC φ φ := by
  obtain ⟨e0, ps, h3⟩ := f_surj
  --> e0 : 0 < par 12;  ps : psd nY fun i j => Pf i j - if i = j then par 12 else 0;  h3 : n3 ≤ n2
  generalize hc : (fun p => ip (oD p) (vl φ)) = c; have hc := congrFun hc
  --> c : ℕ → ℝ;  hc✝ : (fun p => (ip (oD p)) (vl φ)) = c;  hc : ∀ (a : ℕ), (ip (oD a)) (vl φ) = c a
  --> ⊢ ∃ d r, φ = lc n3 d (GB 1) + r ∧ ∀ (f : ℕ → ℝ), … + MM c d f ≤ …
  obtain ⟨y, hy⟩ := psd_surj e0 ps (cat nM c fun j => tf φ (tr3 j))
  --> y : ℕ → ℝ;  hy : ∀ i < nY, ∑ j ∈ range nY, y j * Pf i j = cat nM c (fun j => (tf φ) (tr3 j)) i
  obtain ⟨d, hd⟩ : ∃ d : ℕ → ℝ, ∀ j, y (nM + j) = d j := ⟨_, fun _ => rfl⟩
  refine ⟨d, φ - lc n3 d (GB 1), by abel, fun f => ?_⟩
  --> f : ℕ → ℝ
  --> ⊢ … + (tp * (Sf (φ - lc n3 d (GB 1))) (φ - lc n3 d (GB 1)) + ((Uf 3 sC) (φ - lc n3 d (GB 1))) (φ - lc n3 d (GB 1))) + 2 * (ip (lc nF f (GD 0))) (vl (φ - lc n3 d (GB 1))) + MM c d f ≤ …
  obtain ⟨W, hW⟩ : ∃ W, lc n2 (vm (nF + nY) Ec (cat nF f y)) vB = W := ⟨_, rfl⟩
  obtain ⟨b, hb⟩ : ∃ z : ℕ → ℝ, ∀ b, z b = bW b * ip (bxD 0 b) (vl (φ + W)) := ⟨_, fun _ => rfl⟩
  obtain ⟨g, hg⟩ : ∃ g : ℕ → ℝ, ∀ z, g z = gW z * ip (gqD z) (vl φ) := ⟨_, fun _ => rfl⟩
  obtain ⟨Z, hZ⟩ : ∃ Z, cat (nB + nG) (cat nB b g) f = Z := ⟨_, rfl⟩
  have kZ := Blk.lft nZ nY Z y; have ky := Blk.rgt nZ nY Z y
  --> kZ : Blk (nZ + nY) (cat nZ Z y) 0 nZ Z;  ky : Blk (nZ + nY) (cat nZ Z y) nZ nY y
  have k1 : Blk (nZ + nY) (cat nZ Z y) 0 (nB + nG + nF) (cat (nB + nG) (cat nB b g) f) := by rw [hZ]; /-> ⊢ Blk (nZ + nY) (cat nZ Z y) 0 (nB + nG + nF) Z -/ exact kZ
  have kb := k1.fst.fst; have kg := k1.fst.snd; have kf := k1.snd; rw [zero_add] at kg kf
  --> kb : Blk (nZ + nY) (cat nZ Z y) 0 nB b;  kg : Blk (nZ + nY) (cat nZ Z y) nB nG g
  --> kf : Blk (nZ + nY) (cat nZ Z y) (nB + nG) nF f
  have nYe : nY = nM + n2 := rfl
  have kc : Blk (nZ + nY) (cat nZ Z y) nZ nM c := ⟨by omega, fun i h => by have k : i < nY := (by omega); /-> i : ℕ;  h : i < nM  ⊢ cat nZ Z y (nZ + i) = c i -/ simpa [cat_r, cat_l h, Pf, h, k] using hy i k⟩
  have kd (n) (h : n ≤ n2) : Blk (nZ + nY) (cat nZ Z y) (nZ + nM) n d := ⟨by omega, fun i _ => by rw [add_assoc, cat_r, hd]⟩
  have ku := kd _ h3; have kd := kd _ le_rfl
  --> ku : Blk (nZ + nY) (cat nZ Z y) (nZ + nM) n3 d;  kd : Blk (nZ + nY) (cat nZ Z y) (nZ + nM) n2 d
  have nZe : nZ = nB + nG + nF := rfl
  have k2 : Blk (nZ + nY) (cat nZ Z y) (nB + nG) (nF + nY) (cat nF f y) := ⟨by omega, fun i _ => by
    --> i : ℕ;  x✝ : i < nF + nY  ⊢ cat nZ Z y (nB + nG + i) = cat nF f y i
    by_cases h : i < nF; /-> h : i < nF -/ rw [kf.2 i h, cat_l h]
    --> h : ¬i < nF
    obtain ⟨j, rfl⟩ := Nat.exists_eq_add_of_le (not_lt.1 h); /-> j : ℕ;  x✝ : nF + j < nF + nY;  h : ¬nF + j < nF  ⊢ cat nZ Z y (nB + nG + (nF + j)) = cat nF f y (nF + j) -/ rw [← add_assoc, ← nZe, cat_r, cat_r]⟩
  obtain ⟨w, a, qa, ha⟩ := rform (cat nZ Z y)
  --> w : ℕ → ℝ;  a : ℝ
  --> qa : QF (nZ + nY) (cat nZ Z y) (fun i j => if j < i then 2 * HH i j else if j = i then HH i j else 0) a
  --> ha : a ≤ 2 * bq (nZ + nY) nY Wm (cat nZ Z y) w - bq nY nY GG w w
  obtain ⟨W', hW'⟩ : ∃ W, lc n2 (fun j => w (nM + j)) vB = W := ⟨_, rfl⟩
  have B := (kb.pl kb fun i j => if i = j then 1 / bW i else 0).add (kg.pl kg fun i j => if i = j then 1 / gW i else 0) |>.add (kg.pl kc fun i j => 2 * gP i j)
    |>.sub (kZ.pl kZ fun i j => GH (if i < nB then i else if i < nB + nG then i + nA else i - nG) (if j < nB then j else if j < nB + nG then j + nA else j - nG))
    |>.sub (k2.pl k2 fun i j => ∑ k ∈ range n2, Ec j k * EG i k) |>.add qa
    |>.add (kd.pl ky fun i j => 2 * Pf (nM + i) j) |>.sub (kd.pl kd Pp) |>.add (kf.pl ku fun i j => 2 * a3 i j 0) |>.sub (kc.pl kc Mcc) |>.sub (ku.pl kc Muc) |>.sub (ku.pl ku Muu)
    |>.sub (kc.pl kf Mcf) |>.sub (ku.pl kf Muf) |>.sub (kf.pl kf Mff) |>.pos f_big
  have lw : Blk nY w nM n2 fun j => w (nM + j) := ⟨le_rfl, fun _ _ => rfl⟩
  have l0 : Blk nY w 0 nY w := ⟨by omega, by simp⟩
  have bx (u) : ∑ i ∈ range nB, b i * ip (bxD 0 i) (vl u) = Bx (φ + W) u := by simp only [hb, Bx_eq, mul_assoc]
  have e1 : bq nB n2 (fun i j => xV j i) b (fun j => w (nM + j)) = _ := bq_row.trans (Eq.trans (sc fun i h => by simp only [← hW', lc_map vl, lc_r, xV_eq, xD_l h]) (bx W'))
  --> e1 : (bq nB n2 (fun i j => xV j i) b fun j => w (nM + j)) = (Bx (φ + W)) W'
  have e2 (u) : bq (nF + nY) n2 EG (cat nF f y) u = Bx W (lc n2 u vB) := by rw [← hW, bq_lin]; simp only [← vBx_e]; /-> ⊢ bq (nF + nY) n2 EG (cat nF f y) u = bq n2 n2 (fun i j => vBx i j) (vm (nF + nY) Ec (cat nF f y)) u -/ exact bq_l (A := Ec) (B := vBx)
  have e3 : bq (nZ + nY) nY Wm (cat nZ Z y) w = bq nY nY Pf w y + Bx W W' - bq nZ nY (fun i j => GF (if i < nB then i else if i < nB + nG then i + nA else i - nG) j) Z w - Bx (φ + W) W' := by
    rw [← e1, ← hW', ← e2, bq_T (B := Pf), ← pl2 ky l0, ← pl2 k2 lw, ← pl2 kZ l0, ← pl2 kb lw, ← bq_add, ← bq_sub, ← bq_sub]; rfl
  simp only [bq_diag, bq_cmul, bq_r (A := Ec), e2, hW] at B
  generalize hX : (fun i => if i < nB then i else if i < nB + nG then i + nA else i - nG) = X at *
  --> X : ℕ → ℕ;  hX : (fun i => if i < nB then i else if i < nB + nG then i + nA else i - nG) = X
  have hX := congrFun hX; simp only [hX] at B e3
  --> hX : ∀ (a : ℕ), (if a < nB then a else if a < nB + nG then a + nA else a - nG) = X a
  --> B : 0 ≤ ∑ i ∈ range nB, b i * (1 / bW i) * b i + ∑ i ∈ range nG, g i * (1 / gW i) * g i + 2 * bq nG nM gP g c - bq nZ nZ (fun i j => GH (X i) (X j)) Z Z - (Bx W) W + a + 2 * bq n2 nY (fun i => Pf (nM + i)) d y - bq n2 n2 Pp d d + 2 * bq nF n3 (fun i j => a3 i j 0) f d - bq nM nM Mcc c c - bq n3 nM Muc d c - bq n3 n3 Muu d d - bq nM nF Mcf c f - bq n3 nF Muf d f - bq nF nF Mff f f
  --> e3 : bq (nZ + nY) nY Wm (cat nZ Z y) w = bq nY nY Pf w y + (Bx W) W' - bq nZ nY (fun i j => GF (X i) j) Z w - (Bx (φ + W)) W'
  obtain ⟨L, hL⟩ : ∃ L, lc nZ Z (fun i => ((xD (X i), 0) : Dec Space × H1)) = L := ⟨_, rfl⟩
  obtain ⟨T, hT⟩ : ∃ T, lc nY w tY = T := ⟨_, rfl⟩
  have G := GY_pos (L + T - (0, φ)); lsimp at G; rw [GY_comm T L, GY_comm (0, φ) L, GY_comm (0, φ) T] at G
  --> G : 0 ≤ (GY L) L + (GY L) T - (GY L) (0, φ) + ((GY L) T + (GY T) T - (GY T) (0, φ)) - ((GY L) (0, φ) + (GY T) (0, φ) - (GY (0, φ)) (0, φ))
  have g1 : GY L L = bq nZ nZ (fun i j => GH (X i) (X j)) Z Z := by rw [← hL, bq_lin]; /-> ⊢ bq nZ nZ (fun i j => (GY (xD (X i), 0)) (xD (X j), 0)) Z Z = bq nZ nZ (fun i j => GH (X i) (X j)) Z Z -/ simp only [GH_e, GY_eq, map_zero, add_zero]
  have g2 : GY L T = bq nZ nY (fun i j => GF (X i) j) Z w := by rw [← hL, ← hT, bq_lin]; /-> ⊢ bq nZ nY (fun i j => (GY (xD (X i), 0)) (tY j)) Z w = bq nZ nY (fun i j => GF (X i) j) Z w -/ simp only [GF_eq]
  have g3 : GY T T = bq nY nY GG w w := by rw [← hT, bq_lin, GG_e]
  have g4 : GY L (0, φ) = Bx (φ + W) φ + ∑ z ∈ range nG, g z * ip (gmD z) (vl φ) + ip (lc nF f (GD 0)) (vl φ) := by
    rw [← hL, lc_l, lc_l, ← bx, nZ, sum_range_add, sum_range_add, ← hZ]; simp only [GY_eq, map_zero, LinearMap.zero_apply, add_zero, zero_add, ← hX]
    refine congrArg₂ _ (congrArg₂ _ (sc fun i h => ?_) (sc fun i h => ?_)) (sc fun i h => ?_)
    --> i : ℕ;  h : i < nB
    --> ⊢ cat (nB + nG) (cat nB b g) f i * (ip (xD (if i < nB then i else if i < nB + nG then i + nA else i - nG))) (vl φ) = b i * (ip (bxD 0 i)) (vl φ)
    · rw [cat_l (by omega), cat_l h, if_pos h, xD_l h]
    --> i : ℕ;  h : i < nG
    --> ⊢ cat (nB + nG) (cat nB b g) f (nB + i) * (ip (xD (if nB + i < nB then nB + i else if nB + i < nB + nG then nB + i + nA else nB + i - nG))) (vl φ) = g i * (ip (gmD i)) (vl φ)
    · rw [cat_l (by omega), cat_r, if_neg (by omega), if_pos (by omega), add_assoc, xD_r, add_comm, gmD]
    --> i : ℕ;  h : i < nF
    --> ⊢ cat (nB + nG) (cat nB b g) f (nB + nG + i) * (ip (xD (if nB + nG + i < nB then nB + nG + i else if nB + nG + i < nB + nG then nB + nG + i + nA else nB + nG + i - nG))) (vl φ) = f i * (ip (GD 0 i)) (vl φ)
    · rw [cat_r, if_neg (by omega), if_neg (by omega), show nB + nG + i - nG = nB + i by omega, xD_r]
  have g5 : bq nY nY Pf w y = GY T (0, φ) + Bx W' φ := by
    rw [bq_row, sc fun i h => congrArg (w i * ·) (hy i h), ← hT, ← hW', lc_l, lc_l, nY, sum_range_add, sum_range_add, add_assoc, ← sum_add_distrib]
    --> ⊢ ∑ x ∈ range nM, w x * cat nM c (fun j => (tf φ) (tr3 j)) x + ∑ x ∈ range n2, w (nM + x) * cat nM c (fun j => (tf φ) (tr3 j)) (nM + x) = ∑ x ∈ range nM, w x * (GY (tY x)) (0, φ) + ∑ x ∈ range n2, (w (nM + x) * (GY (tY (nM + x))) (0, φ) + w (nM + x) * (Bx (vB x)) φ)
    refine congrArg₂ _ (sc fun i h => ?_) (sc fun i h => ?_)
    --> i : ℕ;  h : i < nM  ⊢ w i * cat nM c (fun j => (tf φ) (tr3 j)) i = w i * (GY (tY i)) (0, φ)
    · simp [cat_l h, tY, h, GY_eq, hc]
    --> i : ℕ;  h : i < n2
    --> ⊢ w (nM + i) * cat nM c (fun j => (tf φ) (tr3 j)) (nM + i) = w (nM + i) * (GY (tY (nM + i))) (0, φ) + w (nM + i) * (Bx (vB i)) φ
    · rw [cat_r, tY, if_neg (by omega), Nat.add_sub_cancel_left, tr3, tf_eq, GY_eq, gj]; lsimp; /-> ⊢ w (nM + i) * (gm * (Sf (vB i)) φ - tp * (↑(Numerics.em i) * (Sf (vB i)) φ) + (ip (lD i)) (vl φ) + (Bx (vB i)) φ) = w (nM + i) * (0 + (ip (lD i)) (vl φ) + (gm - tp * ↑(Numerics.em i)) * 0 + (gm - tp * ↑(Numerics.em i)) * (Sf (vB i)) φ) + w (nM + i) * (Bx (vB i)) φ -/ ring
  have g6 : bq n2 nY (fun i j => Pf (nM + i) j) d y = tf φ (lc n2 d tr3) := by rw [bq_row, lc_r]; /-> ⊢ ∑ i ∈ range n2, d i * ∑ j ∈ range nY, y j * Pf (nM + i) j = ∑ i ∈ range n2, d i * (tf φ) (tr3 i) -/ exact sc fun i h => by rw [hy _ (by omega), cat_r]
  have g7 : bq n2 n2 Pp d d = PP (lc n2 d tr3) (lc n2 d tr3) := by rw [bq_lin, Pp_eq]
  have g8 : bq nF n3 (fun i j => a3 i j 0) f d = ip (lc nF f (GD 0)) (vl (lc n3 d (GB 1))) := by rw [lc_map vl, bq_lin]; /-> ⊢ bq nF n3 (fun i j => a3 i j 0) f d = bq nF n3 (fun i j => (ip (GD 0 i)) (vl (GB 1 j))) f d -/ simp only [a30]
  have g9 : ∑ i ∈ range nB, b i * (1 / bW i) * b i = Bx (φ + W) (φ + W) := Eq.trans (sc fun i _ => by have : 0 < bW i := exp_pos _; rw [hb]; field_simp) (bx _)
  have ga : ∑ z ∈ range nG, g z * (1 / gW z) * g z = ∑ z ∈ range nG, gW z * ip (gqD z) (vl φ) ^ 2 := sc fun z _ => by have := gW_pos z; rw [hg]; /-> z : ℕ;  x✝ : z < nG;  this : 0 < gW z  ⊢ gW z * (ip (gqD z)) (vl φ) * (1 / gW z) * (gW z * (ip (gqD z)) (vl φ)) = gW z * (ip (gqD z)) (vl φ) ^ 2 -/ field_simp
  have gb : ∑ z ∈ range nG, g z * ip (gmD z) (vl φ) = ∑ z ∈ range nG, gW z * ip (gqD z) (vl φ) ^ 2 + bq nG nM gP g c := by
    rw [bq_row, ← sum_add_distrib]; refine sc fun z _ => ?_; simp only [hg, gqD, gpD, map_sub, LinearMap.sub_apply, lc_l, hc, mul_comm (c _)]; /-> z : ℕ;  x✝ : z < nG  ⊢ gW z * ((ip (gmD z)) (vl φ) - ∑ x ∈ range nM, gP z x * c x) * (ip (gmD z)) (vl φ) = gW z * ((ip (gmD z)) (vl φ) - ∑ x ∈ range nM, gP z x * c x) ^ 2 + gW z * ((ip (gmD z)) (vl φ) - ∑ x ∈ range nM, gP z x * c x) * ∑ x ∈ range nM, gP z x * c x -/ ring
  have I := inter φ (lc n2 d tr3)
  --> I : 2 * (tf φ) (lc n2 d tr3) - (PP (lc n2 d tr3)) (lc n2 d tr3) + (tp * (Sf (φ - ((lc n2 d tr3).1 - (lc n2 d tr3).2.1))) (φ - ((lc n2 d tr3).1 - (lc n2 d tr3).2.1)) + ((Uf 3 sC) (φ - ((lc n2 d tr3).1 - (lc n2 d tr3).2.1))) (φ - ((lc n2 d tr3).1 - (lc n2 d tr3).2.1))) ≤ gm * (Sf φ) φ + ((Uf nU uC) φ) φ + (Bx φ) φ
  rw [show (lc n2 d tr3).1 - (lc n2 d tr3).2.1 = lc n3 d (GB 1) by
    simp only [lc, Prod.fst_sum, Prod.snd_sum, ← sum_sub_distrib]; symm
    --> ⊢ ∑ i ∈ range n3, d i • GB 1 i = ∑ x ∈ range n2, ((d x • tr3 x).1 - (d x • tr3 x).2.1)
    refine sum_subset_zero_on_sdiff (range_subset_range.2 h3) (fun j h => ?_) fun j h => ?_
    --> j : ℕ;  h : j ∈ range n2 \ range n3  ⊢ (d j • tr3 j).1 - (d j • tr3 j).2.1 = 0
    · simp [tr3, Numerics.em, mem_range.not.1 (mem_sdiff.1 h).2]
    --> j : ℕ;  h : j ∈ range n3  ⊢ d j • GB 1 j = (d j • tr3 j).1 - (d j • tr3 j).2.1
    · simp [tr3, Numerics.em, mem_range.1 h, vB, lc]] at I
  --> I : … + (tp * (Sf (φ - lc n3 d (GB 1))) (φ - lc n3 d (GB 1)) + ((Uf 3 sC) (φ - lc n3 d (GB 1))) (φ - lc n3 d (GB 1))) ≤ …
  rw [map_sub vl, map_sub (ip _)]; lsimp at g4 g9 e3
  --> g4 : (GY L) (0, φ) = (Bx φ) φ + (Bx W) φ + ∑ z ∈ range nG, g z * (ip (gmD z)) (vl φ) + (ip (lc nF f (GD 0))) (vl φ)
  --> g9 : ∑ i ∈ range nB, b i * (1 / bW i) * b i = (Bx φ) φ + (Bx W) φ + ((Bx φ) W + (Bx W) W)
  --> e3 : bq (nZ + nY) nY Wm (cat nZ Z y) w = … - ((Bx φ) W' + (Bx W) W')
  --> ⊢ … + 2 * ((ip (lc nF f (GD 0))) (vl φ) - (ip (lc nF f (GD 0))) (vl (lc n3 d (GB 1)))) + MM c d f ≤ …
  have g0 : GY (0, φ) (0, φ) = Sf φ φ := by simp only [GY_eq, map_zero, LinearMap.zero_apply, zero_add]
  unfold MM; /-> ⊢ … + (bq nM nM Mcc c c + bq n3 nM Muc d c + bq n3 n3 Muu d d + bq nM nF Mcf c f + bq n3 nF Muf d f + bq nF nF Mff f f) ≤ … -/ linarith only [g0, B, G, I, g1, g2, g3, g4, g5, g6, g7, g8, g9, ga, gb, Bx_comm φ W, Bx_comm φ W', e3, ha]
end P
end

end

-- Part Jen
section
noncomputable section
open MeasureTheory Finset Real Numerics
namespace P
lemma hoef {t : ℝ} (a : 0 ≤ t) (b : t ≤ 1) (s : ℝ) : (1 - t) * exp (s * -t) + t * exp (s * (1 - t)) ≤ exp (s ^ 2 / 8) := …  -- left out, as it's proved elsewhere
lemma jen1 {t : ℝ} (a : 0 ≤ t) (b : t ≤ 1) {c : ℝ} (p : 0 ≤ c) (l h x : ℝ) :
    exp (-(c * (x - (l + t * h)) ^ 2) - c * h ^ 2 / 4) ≤ (1 - t) * exp (-(c * (x - (l + 0 * h)) ^ 2)) + t * exp (-(c * (x - (l + 1 * h)) ^ 2)) :=
  le_trans (exp_le_exp.2 (by simp only [smul_eq_mul]; linarith [mul_nonneg p (sq_nonneg (h * (t - 1 / 2)))])) (convexOn_exp.2 trivial trivial (sub_nonneg.2 b) a (by ring))
lemma jen2 {t : ℝ} (a : 0 ≤ t) (b : t ≤ 1) {c h H : ℝ} (p : 0 ≤ c) (q : h ^ 2 ≤ H) (l x : ℝ) :
    (1 - t) * exp (-(c * (x - (l + 0 * h)) ^ 2)) + t * exp (-(c * (x - (l + 1 * h)) ^ 2)) ≤ exp (-(c * (1 - c * H / 2) * (x - (l + t * h)) ^ 2)) := by
  refine le_trans ?_ ((mul_le_mul_of_nonneg_right (hoef a b (2 * c * h * (x - (l + t * h)))) (exp_pos (-(c * (x - (l + t * h)) ^ 2))).le).trans ?_)
  --> ⊢ … ≤ ((1 - t) * rexp (2 * c * h * (x - (l + t * h)) * -t) + t * rexp (2 * c * h * (x - (l + t * h)) * (1 - t))) * rexp (-(c * (x - (l + t * h)) ^ 2))
  · rw [add_mul ((1 - t) * _), mul_assoc (1 - t), mul_assoc t, ← exp_add, ← exp_add]
    --> ⊢ … ≤ (1 - t) * rexp (2 * c * h * (x - (l + t * h)) * -t + -(c * (x - (l + t * h)) ^ 2)) + t * rexp (2 * c * h * (x - (l + t * h)) * (1 - t) + -(c * (x - (l + t * h)) ^ 2))
    exact add_le_add (mul_le_mul_of_nonneg_left (exp_le_exp.2 (by linarith [mul_nonneg p (sq_nonneg (h * t))])) (sub_nonneg.2 b)) (mul_le_mul_of_nonneg_left (exp_le_exp.2 (by linarith [mul_nonneg p (sq_nonneg (h * (1 - t)))])) a)
  --> ⊢ rexp ((2 * c * h * (x - (l + t * h))) ^ 2 / 8) * rexp (-(c * (x - (l + t * h)) ^ 2)) ≤ …
  · rw [← exp_add, exp_le_exp]; /-> ⊢ (2 * c * h * (x - (l + t * h))) ^ 2 / 8 + -(c * (x - (l + t * h)) ^ 2) ≤ -… -/ linarith [mul_le_mul_of_nonneg_right q (sq_nonneg (c * (x - (l + t * h))))]
def W8 (t : ℕ → ℝ) (e : ℕ) : ℝ := lw (t 0) (bt e 0) * lw (t 1) (bt e 1) * lw (t 2) (bt e 2)
def Un (t : ℕ → ℝ) : Prop := ∀ k < 3, 0 ≤ t k ∧ t k ≤ 1
def cpt (l h t : ℕ → ℝ) : Space := pt fun k => l k + t k * h k
lemma W8_prod (t : ℕ → ℝ) (f : Fin 3 → ℝ → ℝ) : ∑ e ∈ range 8, W8 t e * ∏ k : Fin 3, f k (bt e k) = ∏ k : Fin 3, ((1 - t k) * f k 0 + t k * f k 1) := by
  simp [sum_range_succ, W8, bt, lw, Fin.prod_univ_three]; ring
lemma W8_one (t) : ∑ e ∈ range 8, W8 t e = 1 := by simpa using W8_prod t fun _ _ => 1
section
variable {t : ℕ → ℝ}
lemma Un.pos (u : Un t) (e) : 0 ≤ W8 t e := by
  have (k) (h : k < 3) : 0 ≤ lw (t k) (bt e k) := by have := u k h; unfold lw; /-> this : 0 ≤ t k ∧ t k ≤ 1  ⊢ 0 ≤ if bt e k = 0 then 1 - t k else t k -/ split_ifs <;> linarith
  exact mul_nonneg (mul_nonneg (this 0 (by omega)) (this 1 (by omega))) (this 2 (by omega))
lemma Un.lo (u : Un t) {c d : ℝ} (p : 0 ≤ c) {h : ℕ → ℝ} (q : (∑ k ∈ range 3, h k ^ 2) / 4 ≤ d) (l x) : gau c (cpt l h t) x ≤ exp (c * d) * ∑ e ∈ range 8, W8 t e * gau c (cpt l h fun k => bt e k) x := by
  simp only [gau_prod, cpt, pt_ap]; rw [W8_prod t fun k b => exp (-(c * (x k - (l k + b * h k)) ^ 2))]
  --> ⊢ ∏ k, rexp (-(c * (x.ofLp k - (l ↑k + t ↑k * h ↑k)) ^ 2)) ≤ rexp (c * d) * ∏ k, ((1 - t ↑k) * rexp (-(c * (x.ofLp k - (l ↑k + 0 * h ↑k)) ^ 2)) + t ↑k * rexp (-(c * (x.ofLp k - (l ↑k + 1 * h ↑k)) ^ 2)))
  refine le_trans ?_ (mul_le_mul_of_nonneg_left (prod_le_prod (fun _ _ => (exp_pos _).le) fun k _ => jen1 (u k k.2).1 (u k k.2).2 p ..) (exp_pos _).le)
  --> ⊢ … ≤ rexp (c * d) * ∏ i, rexp (-(c * (x.ofLp i - (l ↑i + t ↑i * h ↑i)) ^ 2) - c * h ↑i ^ 2 / 4)
  simp only [Fin.prod_univ_three, ← exp_add, exp_le_exp, Fin.val_zero, Fin.val_one, Fin.val_two]; rw [sum3] at q; /-> q : (h 0 ^ 2 + h 1 ^ 2 + h 2 ^ 2) / 4 ≤ d  ⊢ -(c * (x.ofLp 0 - (l 0 + t 0 * h 0)) ^ 2) + -(c * (x.ofLp 1 - (l 1 + t 1 * h 1)) ^ 2) + -(c * (x.ofLp 2 - (l 2 + t 2 * h 2)) ^ 2) ≤ c * d + (-(c * (x.ofLp 0 - (l 0 + t 0 * h 0)) ^ 2) - c * h 0 ^ 2 / 4 + (-(c * (x.ofLp 1 - (l 1 + t 1 * h 1)) ^ 2) - c * h 1 ^ 2 / 4) + (-(c * (x.ofLp 2 - (l 2 + t 2 * h 2)) ^ 2) - c * h 2 ^ 2 / 4)) -/ linarith [mul_le_mul_of_nonneg_left q p]
lemma Un.hi (u : Un t) {c H : ℝ} (p : 0 ≤ c) {h : ℕ → ℝ} (q : ∀ k < 3, h k ^ 2 ≤ H) (l x) : ∑ e ∈ range 8, W8 t e * gau c (cpt l h fun k => bt e k) x ≤ gau (c * (1 - c * H / 2)) (cpt l h t) x := by
  simp only [gau_prod, cpt, pt_ap]; rw [W8_prod t fun k b => exp (-(c * (x k - (l k + b * h k)) ^ 2))]
  --> ⊢ ∏ k, ((1 - t ↑k) * rexp (-(c * (x.ofLp k - (l ↑k + 0 * h ↑k)) ^ 2)) + t ↑k * rexp (-(c * (x.ofLp k - (l ↑k + 1 * h ↑k)) ^ 2))) ≤ ∏ k, rexp (-(c * (1 - c * H / 2) * (x.ofLp k - (l ↑k + t ↑k * h ↑k)) ^ 2))
  exact prod_le_prod (fun k _ => (exp_pos _).le.trans (jen1 (u k k.2).1 (u k k.2).2 p ..)) fun k _ => jen2 (u k k.2).1 (u k k.2).2 p (q k k.2) ..
end
def sca (c : ℕ) (p : Space) : ℝ := ∑ a ∈ range 3, (ZN a / ‖p - Rn a‖ - gsum nW (fun t => cQ c t * vC a t) (vT a) ‖p - Rn a‖)
lemma scal [FF] {i t} (hi : i < tK 1 + 1) (u : Un t) (r : ∀ a < 3, 0 < ‖cpt (blo 1 i) (bh i) t - Rn a‖) : ∑ e ∈ range 8, W8 t e * vE (lv i e) ≤ cE (lc_ i) + sca (lc_ i) (cpt (blo 1 i) (bh i) t) := by
  have (k) (h : k < 3) : ∃ n : ℕ, ∃ s : ℝ, n < 3 ∧ (0 ≤ s ∧ s ≤ 1) ∧ t k = (n + s) / 3 := by
    obtain ⟨a, b⟩ := u k h
    --> a : 0 ≤ t k;  b : t k ≤ 1
    rcases le_total (t k) (1 / 3) with c | c; /-> c : t k ≤ 1 / 3 -/ exact ⟨0, 3 * t k, by omega, ⟨by linarith, by linarith⟩, by simp⟩
    --> c : 1 / 3 ≤ t k
    rcases le_total (t k) (2 / 3) with d | d; /-> d : t k ≤ 2 / 3 -/ exact ⟨1, 3 * t k - 1, by omega, ⟨by linarith, by linarith⟩, by simp⟩
    --> d : 2 / 3 ≤ t k
    exact ⟨2, 3 * t k - 2, by omega, ⟨by linarith, by linarith⟩, by simp⟩
  choose! n s hn (v : Un s) e using this
  --> n : ℕ → ℕ;  s : ℕ → ℝ;  hn : ∀ k < 3, n k < 3;  v : Un s;  e : ∀ k < 3, t k = (↑(n k) + s k) / 3
  obtain ⟨hc, d2, -⟩ := f_cell i hi
  --> hc : lc_ i < nC;  d2 : (∑ k ∈ range 3, bh i k ^ 2) / 4 ≤ cP (lc_ i) 4
  refine le_of_eq_of_le ?_ ((sum_le_sum fun j hj => mul_le_mul_of_nonneg_left (f_scal i hi _ (hn 0 (by omega)) _ (hn 1 (by omega)) _ (hn 2 (by omega)) j (mem_range.1 hj)) (Un.pos v j)).trans ?_)
  --> ⊢ ∑ e ∈ range 8, W8 t e * vE (lv i e) = ∑ i_1 ∈ range 8, W8 s i_1 * cI i ((↑(n 0) + ↑(bt i_1 0)) / 3) ((↑(n 1) + ↑(bt i_1 1)) / 3) ((↑(n 2) + ↑(bt i_1 2)) / 3)
  · simp only [cI, mul_sum]; rw [sum_comm]; refine sc fun j _ => ?_
    --> j : ℕ;  x✝ : j < 8
    --> ⊢ W8 t j * vE (lv i j) = ∑ x ∈ range 8, W8 s x * (lw ((↑(n 0) + ↑(bt x 0)) / 3) (bt j 0) * lw ((↑(n 1) + ↑(bt x 1)) / 3) (bt j 1) * lw ((↑(n 2) + ↑(bt x 2)) / 3) (bt j 2) * vE (lv i j))
    have h := W8_prod s fun k b => lw ((n k + b) / 3) (bt j k)
    --> h : ∑ e ∈ range 8, W8 s e * ∏ k, lw ((↑(n ↑k) + ↑(bt e ↑k)) / 3) (bt j ↑k) = ∏ k, ((1 - s ↑k) * lw ((↑(n ↑k) + 0) / 3) (bt j ↑k) + s ↑k * lw ((↑(n ↑k) + 1) / 3) (bt j ↑k))
    have g (k) (h : k < 3) : (1 - s k) * lw ((n k + 0) / 3) (bt j k) + s k * lw ((n k + 1) / 3) (bt j k) = lw (t k) (bt j k) := by rw [e k h]; unfold lw; /-> ⊢ (((1 - s k) * if bt j k = 0 then 1 - (↑(n k) + 0) / 3 else (↑(n k) + 0) / 3) + s k * if bt j k = 0 then 1 - (↑(n k) + 1) / 3 else (↑(n k) + 1) / 3) = if bt j k = 0 then 1 - (↑(n k) + s k) / 3 else (↑(n k) + s k) / 3 -/ split_ifs <;> ring
    simp (disch := omega) only [Fin.prod_univ_three, Fin.val_zero, Fin.val_one, Fin.val_two, g] at h
    --> h : ∑ x ∈ range 8, W8 s x * (lw ((↑(n 0) + ↑(bt x 0)) / 3) (bt j 0) * lw ((↑(n 1) + ↑(bt x 1)) / 3) (bt j 1) * lw ((↑(n 2) + ↑(bt x 2)) / 3) (bt j 2)) = lw (t 0) (bt j 0) * lw (t 1) (bt j 1) * lw (t 2) (bt j 2)
    simp only [← mul_assoc (W8 s _) _ (vE _), ← sum_mul, h]; /-> ⊢ W8 t j * vE (lv i j) = lw (t 0) (bt j 0) * lw (t 1) (bt j 1) * lw (t 2) (bt j 2) * vE (lv i j) -/ rfl
  --> ⊢ ∑ i_1 ∈ range 8, W8 s i_1 * (cE (lc_ i) + ∑ a ∈ range 3, cF (lc_ i) a (cR i a (n 0) (n 1) (n 2)) (cD i a ((↑(n 0) + ↑(bt i_1 0)) / 3) ((↑(n 1) + ↑(bt i_1 1)) / 3) ((↑(n 2) + ↑(bt i_1 2)) / 3))) ≤ …
  simp only [mul_add, sum_add_distrib, ← sum_mul, W8_one, one_mul, mul_sum]; rw [sum_comm]; refine add_le_add le_rfl (sum_le_sum fun a ha => ?_)
  --> a : ℕ;  ha : a ∈ range 3
  --> ⊢ ∑ x ∈ range 8, W8 s x * cF (lc_ i) a (cR i a (n 0) (n 1) (n 2)) (cD i a ((↑(n 0) + ↑(bt x 0)) / 3) ((↑(n 1) + ↑(bt x 1)) / 3) ((↑(n 2) + ↑(bt x 2)) / 3)) ≤ ZN a / ‖cpt (blo 1 i) (bh i) t - Rn a‖ - gsum nW (fun t => cQ (lc_ i) t * vC a t) (vT a) ‖cpt (blo 1 i) (bh i) t - Rn a‖
  have r := r a (mem_range.1 ha)
  --> r : 0 < ‖cpt (blo 1 i) (bh i) t - Rn a‖
  let l (k) := blo 1 i k + n k / 3 * bh i k; let h (k) := bh i k / 3
  rw [show cpt (blo 1 i) (bh i) t = cpt l h s by ext k; simp only [cpt, pt_ap, e k k.2, l, h]; ring] at r ⊢
  --> r : 0 < ‖cpt l h s - Rn a‖
  --> ⊢ … ≤ ZN a / ‖cpt l h s - Rn a‖ - gsum nW (fun t => cQ (lc_ i) t * vC a t) (vT a) ‖cpt l h s - Rn a‖
  have D (j) : cD i a ((n 0 + bt j 0) / 3) ((n 1 + bt j 1) / 3) ((n 2 + bt j 2) / 3) = ‖Rn a - cpt l h fun k => bt j k‖ ^ 2 := by rw [Rn, cpt, pt_dist, sum3, cD]; simp only [l, h]; ring
  have d3 : (∑ k ∈ range 3, h k ^ 2) / 4 ≤ cP (lc_ i) 4 / 9 := by simp only [sum3, h] at d2 ⊢; /-> d2 : (bh i 0 ^ 2 + bh i 1 ^ 2 + bh i 2 ^ 2) / 4 ≤ cP (lc_ i) 4  ⊢ ((bh i 0 / 3) ^ 2 + (bh i 1 / 3) ^ 2 + (bh i 2 / 3) ^ 2) / 4 ≤ cP (lc_ i) 4 / 9 -/ linarith
  clear_value l h; generalize cR i a _ _ _ = S
  --> S : ℝ  ⊢ ∑ x ∈ range 8, W8 s x * cF (lc_ i) a S … ≤ …
  simp only [D, cF, mul_sub (W8 s _), sum_sub_distrib, sqrt_sq (norm_nonneg _)]; refine sub_le_sub ?_ ?_
  --> ⊢ ∑ x ∈ range 8, W8 s x * (ZN a * (2 / S - ‖Rn a - cpt l h fun k => ↑(bt x k)‖ / S ^ 2)) ≤ ZN a / ‖cpt l h s - Rn a‖
  · have c : ‖cpt l h s - Rn a‖ ≤ ∑ j ∈ range 8, W8 s j * ‖Rn a - cpt l h fun k => bt j k‖ := by
      refine le_of_eq_of_le ?_ (norm_sum_le_of_le _ fun j _ => (norm_smul_of_nonneg (Un.pos v j) _).le); rw [norm_sub_rev]; congr 1
      --> ⊢ Rn a - cpt l h s = ∑ b ∈ range 8, W8 s b • (Rn a - cpt l h fun k => ↑(bt b k))
      ext k; /-> k : Fin 3  ⊢ (Rn a - cpt l h s).ofLp k = (∑ b ∈ range 8, W8 s b • (Rn a - cpt l h fun k => ↑(bt b k))).ofLp k -/ fin_cases k <;> simp [sum_range_succ, W8, bt, lw, cpt] <;> ring
    simp only [mul_left_comm (W8 s _), ← mul_sum]; simp only [mul_sub (W8 s _), sum_sub_distrib, ← sum_mul, W8_one]; simp only [← mul_div_assoc (W8 s _), ← sum_div]
    --> ⊢ ZN a * (1 * (2 / S) - (∑ i ∈ range 8, W8 s i * ‖Rn a - cpt l h fun k => ↑(bt i k)‖) / S ^ 2) ≤ ZN a / ‖cpt l h s - Rn a‖
    rw [div_eq_mul_one_div (ZN a)]; refine mul_le_mul_of_nonneg_left ?_ (by unfold ZN; /-> ⊢ 0 ≤ if a < 2 then 8 else if a = 2 then 3 else 1 -/ positivity)
    --> ⊢ 1 * (2 / S) - (∑ i ∈ range 8, W8 s i * ‖Rn a - cpt l h fun k => ↑(bt i k)‖) / S ^ 2 ≤ 1 / ‖cpt l h s - Rn a‖
    grw [← c]; rw [le_div_iff₀ r]; /-> ⊢ (1 * (2 / S) - ‖cpt l h s - Rn a‖ / S ^ 2) * ‖cpt l h s - Rn a‖ ≤ 1 -/ linear_combination sq_nonneg (‖cpt l h s - Rn a‖ / S - 1)
  --> ⊢ … ≤ ∑ x ∈ range 8, W8 s x * ∑ x_1 ∈ range nW, cQ (lc_ i) x_1 * vC a x_1 * (rexp (vT a x_1 * (cP (lc_ i) 4 / 9)) * rexp (-(vT a x_1 * ‖Rn a - cpt l h fun k => ↑(bt x k)‖ ^ 2)))
  · simp only [mul_sum]; rw [sum_comm]; refine sum_le_sum fun k hk => ?_
    --> k : ℕ;  hk : k ∈ range nW
    --> ⊢ (fun t => cQ (lc_ i) t * vC a t) k * rexp (-(vT a k * ‖cpt l h s - Rn a‖ ^ 2)) ≤ ∑ x ∈ range 8, W8 s x * (cQ (lc_ i) k * vC a k * (rexp (vT a k * (cP (lc_ i) 4 / 9)) * rexp (-(vT a k * …))))
    have := mul_le_mul_of_nonneg_left (Un.lo v (c := vT a k) (by unfold vT wT bT; positivity) d3 l (Rn a)) ((f_cls.2.2.2.2.2 _ hc).2.2.2 k (mem_range.1 hk) a (mem_range.1 ha))
    --> this : cQ (lc_ i) k * vC a k * gau (vT a k) (cpt l h s) (Rn a) ≤ cQ (lc_ i) k * vC a k * (rexp (vT a k * (cP (lc_ i) 4 / 9)) * ∑ e ∈ range 8, W8 s e * gau (vT a k) (cpt l h fun k => ↑(bt e k)) (Rn a))
    rw [gau_comm, mul_sum, mul_sum] at this; /-> this : cQ (lc_ i) k * vC a k * gau (vT a k) (Rn a) (cpt l h s) ≤ ∑ i_1 ∈ range 8, cQ (lc_ i) k * vC a k * (rexp (vT a k * (cP (lc_ i) 4 / 9)) * (W8 s i_1 * gau (vT a k) (cpt l h fun k => ↑(bt i_1 k)) (Rn a))) -/ exact this.trans_eq (sc fun _ _ => by rw [gau]; /-> x✝ : x✝¹ < 8  ⊢ cQ (lc_ i) k * vC a k * (rexp (vT a k * (cP (lc_ i) 4 / 9)) * (W8 s x✝¹ * rexp (-(vT a k * ‖Rn a - cpt l h fun k => ↑(bt x✝¹ k)‖ ^ 2)))) = W8 s x✝¹ * (cQ (lc_ i) k * vC a k * (rexp (vT a k * (cP (lc_ i) 4 / 9)) * rexp (-(vT a k * ‖Rn a - cpt l h fun k => ↑(bt x✝¹ k)‖ ^ 2)))) -/ ring)
lemma hi_O {a b τ : ℝ} (p : 0 < a) (q : 0 < b) (r : 0 < τ) (x y : Space) : HI (fun z => √(4 * τ / π) ^ 3 * (gau a x z * gau b y z)) (√(4 * τ / (a + b)) ^ 3 * exp (-(a * b / (a + b) * ‖x - y‖ ^ 2))) := by
  refine (((hi_gau (add_pos p q) ((a + b)⁻¹ • (a • x + b • y))).cmul (exp (-(a * b / (a + b) * ‖x - y‖ ^ 2)))).cmul (√(4 * τ / π) ^ 3)).congr (fun z => congrArg _ ?_) ?_
  --> z : Space
  --> ⊢ rexp (-(a * b / (a + b) * ‖x - y‖ ^ 2)) * gau (a + b) ((a + b)⁻¹ • (a • x + b • y)) z = gau a x z * gau b y z
  · simp [gau, ← exp_add, nsq3]; field_simp; ring
  --> ⊢ √(4 * τ / π) ^ 3 * (… * √(π / (a + b)) ^ 3) = √(4 * τ / (a + b)) ^ 3 * rexp (-(a * b / (a + b) * ‖x - y‖ ^ 2))
  · rw [mul_comm (exp _), ← mul_assoc, ← mul_pow, ← sqrt_mul (by positivity), div_mul_div_cancel₀ pi_pos.ne']
lemma onsager (q : ℕ → ℝ) (p : Space) (x : Cf 19) : ∑ i, (∑ a ∈ range 3, gsum nW (vC a) (vT a) ‖x i - Rn a‖ + gsum nW (fun t => q t * wC t) wT ‖x i - p‖) ≤
    2⁻¹ * ∑ i, ∑ j, gsum nW wC wT ‖x i - x j‖ + D0 + (∑ t ∈ range nW, wC t * q t ^ 2) / 2 + ∑ a ∈ range 3, gsum nW (fun t => q t * vC a t) (vT a) ‖p - Rn a‖ := by
  simp only [gsum, D0, div_eq_inv_mul _ (2:ℝ), sum_comm (s := range 3) (t := range nW), ← sum_add_distrib, sum_comm (s := univ) (t := range nW), mul_sum (range nW), mul_assoc (q _), ← mul_sum (range 3) _ (q _)]
  refine sum_le_sum fun t _ => ?_
  --> t : ℕ;  x✝ : t ∈ range nW  ⊢ (long)
  have w : 0 < wT t := exp_pos _; have w2 : 0 < 2 * wT t := by positivity
  have b (a) : 0 < bT a t := exp_pos _
  obtain ⟨N, n, hN⟩ : ∃ N, 0 ≤ N ∧ N = wC t * √(4 * wT t / π) ^ 3 := ⟨_, by unfold wC; positivity, rfl⟩
  let B (z) := ∑ a ∈ range 3, bC a t * gau (bT a t) (Rn a) z
  have h1 (x y) : HI (fun z => N * (gau (2 * wT t) x z * gau (2 * wT t) y z)) (wC t * exp (-(wT t * ‖x - y‖ ^ 2))) := ((hi_O w2 w2 w x y).cmul (wC t)).congr (fun _ => by rw [hN]; ring) (by
    --> x y : Space
    --> ⊢ wC t * (√(4 * wT t / (2 * wT t + 2 * wT t)) ^ 3 * rexp (-(2 * wT t * (2 * wT t) / (2 * wT t + 2 * wT t) * ‖x - y‖ ^ 2))) = wC t * rexp (-(wT t * ‖x - y‖ ^ 2))
    rw [show 4 * wT t / (2 * wT t + 2 * wT t) = 1 by field_simp; ring, show 2 * wT t * (2 * wT t) / (2 * wT t + 2 * wT t) = wT t by field_simp; ring]; /-> ⊢ wC t * (√1 ^ 3 * rexp (-(wT t * ‖x - y‖ ^ 2))) = wC t * rexp (-(wT t * ‖x - y‖ ^ 2)) -/ simp)
  have h2 (x) : HI (fun z => N * B z * gau (2 * wT t) x z) (∑ a ∈ range 3, vC a t * exp (-(vT a t * ‖x - Rn a‖ ^ 2))) :=
    (HI.sum (range 3) fun a _ => (hi_O w2 (b a) w x (Rn a)).cmul (wC t * bC a t)).congr (fun _ => by simp only [hN, B, sum3]; ring) (sc fun _ _ => (mul_assoc ..).symm)
  have h3 := ((HI.sum (range 3) fun a _ => HI.sum (range 3) fun c _ => (hi_O (b a) (b c) w (Rn a) (Rn c)).cmul (bC a t * bC c t)).cmul (wC t)).congr (g := fun z => N * B z ^ 2) (fun _ => by simp only [hN, B, sum3]; ring) rfl
  --> h3 : HI (fun z => N * B z ^ 2) (wC t * ∑ i ∈ range 3, ∑ i_1 ∈ range 3, bC i t * bC i_1 t * (√(4 * wT t / (bT i t + bT i_1 t)) ^ 3 * rexp (-(bT i t * bT i_1 t / (bT i t + bT i_1 t) * ‖Rn i - Rn i_1‖ ^ 2))))
  --> ⊢ (long)
  simp only [Rn, pt_dist] at h3; clear_value B
  --> h3 : HI (fun z => N * B z ^ 2) (wC t * ∑ x ∈ range 3, ∑ x_1 ∈ range 3, bC x t * bC x_1 t * (√(4 * wT t / (bT x t + bT x_1 t)) ^ 3 * rexp (-(bT x t * bT x_1 t / (bT x t + bT x_1 t) * ∑ k ∈ range 3, (RN x k - RN x_1 k) ^ 2))))
  --> ⊢ (long)
  refine (HI.sum _ fun i _ => (h2 (x i)).add ((h1 (x i) p).cmul _)).le (((((HI.sum _ fun i _ => HI.sum _ fun j _ => h1 (x i) (x j)).cmul _).add (h3.cmul _)).add
    ((((h1 p p).cmul (q t ^ 2)).congr (fun _ => rfl) (by simp [mul_comm])).cmul _)).add ((h2 p).cmul _)) fun z => ?_
  --> z : Space
  --> ⊢ ∑ i, (N * B z * gau (2 * wT t) (x i) z + q t * (N * (gau (2 * wT t) (x i) z * gau (2 * wT t) p z))) ≤ 2⁻¹ * ∑ i, ∑ i_1, N * (gau (2 * wT t) (x i) z * gau (2 * wT t) (x i_1) z) + 2⁻¹ * (N * B z ^ 2) + 2⁻¹ * (q t ^ 2 * (N * (gau (2 * wT t) p z * gau (2 * wT t) p z))) + q t * (N * B z * gau (2 * wT t) p z)
  simp only [sum_add_distrib, ← mul_sum, ← sum_mul]; /-> ⊢ N * B z * ∑ i, gau (2 * wT t) (x i) z + q t * (N * ((∑ i, gau (2 * wT t) (x i) z) * gau (2 * wT t) p z)) ≤ 2⁻¹ * (N * ((∑ i, gau (2 * wT t) (x i) z) * ∑ i, gau (2 * wT t) (x i) z)) + 2⁻¹ * (N * B z ^ 2) + … + … -/ linarith [mul_nonneg n (sq_nonneg (∑ i, gau (2 * wT t) (x i) z - B z - q t * gau (2 * wT t) p z))]
lemma dist3 {a b : ℝ} (p : 0 < a + b) (x y z : Space) : a * b / (a + b) * ‖y - z‖ ^ 2 ≤ a * ‖x - y‖ ^ 2 + b * ‖x - z‖ ^ 2 := by
  rw [div_mul_eq_mul_div, div_le_iff₀ p]; simp only [nsq3]; have this (k) := sq_nonneg (a * (x k - y k) + b * (x k - z k)); /-> this : ∀ (k : Fin 3), 0 ≤ (a * (x.ofLp k - y.ofLp k) + b * (x.ofLp k - z.ofLp k)) ^ 2  ⊢ a * b * ((y.ofLp 0 - z.ofLp 0) ^ 2 + (y.ofLp 1 - z.ofLp 1) ^ 2 + (y.ofLp 2 - z.ofLp 2) ^ 2) ≤ (a * ((x.ofLp 0 - y.ofLp 0) ^ 2 + (x.ofLp 1 - y.ofLp 1) ^ 2 + (x.ofLp 2 - y.ofLp 2) ^ 2) + b * ((x.ofLp 0 - z.ofLp 0) ^ 2 + (x.ofLp 1 - z.ofLp 1) ^ 2 + (x.ofLp 2 - z.ofLp 2) ^ 2)) * (a + b) -/ linarith [this 0, this 1, this 2]
end P
end

end

-- Part Nuc
section
noncomputable section
open MeasureTheory Finset Real Numerics
namespace P
lemma nuc_eq : nuclei = [(8, Rn 0), (8, Rn 1), (3, Rn 2)] := by
  have a : Rn 0 = !₂[-1.279, 0, -0.491] := by ext k; /-> k : Fin 3  ⊢ (Rn 0).ofLp k = !₂[-1.279, 0, -0.491].ofLp k -/ fin_cases k <;> simp [Rn, RN]
  have b : Rn 1 = !₂[1.279, 0, -0.491] := by ext k; /-> k : Fin 3  ⊢ (Rn 1).ofLp k = !₂[1.279, 0, -0.491].ofLp k -/ fin_cases k <;> simp [Rn, RN]
  have c : Rn 2 = !₂[0, 0, 2.616] := by ext k; /-> k : Fin 3  ⊢ (Rn 2).ofLp k = !₂[0, 0, 2.616].ofLp k -/ fin_cases k <;> simp [Rn, RN]
  rw [a, b, c, nuclei]
def Vp (p : Space) := vnuc ((1, p) :: nuclei)
def Np (p : Space) := nuclearRepulsion ((1, p) :: nuclei)
lemma Vp_eq (p y) : Vp p y = -(1 / ‖y - p‖) - ∑ a ∈ range 3, ZN a * (1 / ‖y - Rn a‖) := by simp [Vp, vnuc, nuc_eq, sum3, ZN]; /-> ⊢ -(3 / ‖y - Rn 2‖) + -(8 / ‖y - Rn 1‖) + -(8 / ‖y - Rn 0‖) + -‖y - p‖⁻¹ = -‖y - p‖⁻¹ - (8 * ‖y - Rn 0‖⁻¹ + 8 * ‖y - Rn 1‖⁻¹ + 3 * ‖y - Rn 2‖⁻¹) -/ ring
lemma Np_eq (p) : Np p = ∑ a ∈ range 3, ZN a / ‖p - Rn a‖ + (64 / ‖Rn 0 - Rn 1‖ + 24 / ‖Rn 0 - Rn 2‖ + 24 / ‖Rn 1 - Rn 2‖) := by simp [Np, nuclearRepulsion, nuc_eq, sum3, ZN]; /-> ⊢ 8 / ‖p - Rn 0‖ + (8 / ‖p - Rn 1‖ + 3 / ‖p - Rn 2‖) + (8 * 8 / ‖Rn 0 - Rn 1‖ + 8 * 3 / ‖Rn 0 - Rn 2‖ + 8 * 3 / ‖Rn 1 - Rn 2‖) = 8 / ‖p - Rn 0‖ + 8 / ‖p - Rn 1‖ + 3 / ‖p - Rn 2‖ + … -/ ring
lemma pt_sqrt (a b) : √(∑ k ∈ range 3, (a k - b k) ^ 2) = ‖pt a - pt b‖ := by rw [← pt_dist, sqrt_sq (norm_nonneg _)]
def Off (p : Space) : Prop := ∀ a < 3, 0 < ‖p - Rn a‖
lemma all3 (p : ℕ → Prop) : (∀ a < 3, p a) ↔ p 0 ∧ p 1 ∧ p 2 := ⟨fun h => ⟨h 0 (by omega), h 1 (by omega), h 2 (by omega)⟩, fun h a k => by interval_cases a <;> tauto⟩
def LowP (b : ℝ) (p : Space) : Prop := Off p → Low 19 10 (Vp p) (Np p - b)
lemma LowP.refl {b p} (k : Fin 3) (hk : k = 0 ∨ k = 1) (h : LowP b (rfx k p)) : LowP b p := by
  have e (y : Space) : ‖rfx k y - Rn 2‖ = ‖y - Rn 2‖ ∧ ((‖rfx k y - Rn 0‖ = ‖y - Rn 1‖ ∧ ‖rfx k y - Rn 1‖ = ‖y - Rn 0‖) ∨ (‖rfx k y - Rn 0‖ = ‖y - Rn 0‖ ∧ ‖rfx k y - Rn 1‖ = ‖y - Rn 1‖)) := by
    simp only [← sq_eq_sq₀ (norm_nonneg (_ : Space)) (norm_nonneg (_ : Space)), nsq3, rfx_ap]
    rcases hk with rfl | rfl
    --> h : LowP b ((rfx 0) p)  ⊢ (long)
    · refine ⟨?_, .inl ⟨?_, ?_⟩⟩ <;> simp [Rn, RN] <;> ring
    --> h : LowP b ((rfx 1) p)  ⊢ (long)
    · refine ⟨?_, .inr ⟨?_, ?_⟩⟩ <;> simp [Rn, RN]
  have a : (fun y => Vp p (rfx k y)) = Vp (rfx k p) := funext fun y => by
    --> y : Space  ⊢ Vp p ((rfx k) y) = Vp ((rfx k) p) y
    have : ‖rfx k y - p‖ = ‖y - rfx k p‖ := by rw [← (rfx k).norm_map, map_sub]; congr 2; ext j; simp only [rfx_ap]; /-> j : Fin 3  ⊢ (if j = k then -if j = k then -y.ofLp j else y.ofLp j else if j = k then -y.ofLp j else y.ofLp j) = y.ofLp j -/ split_ifs <;> simp
    simp only [Vp_eq, sum3, this]; obtain ⟨a, ⟨b, c⟩ | ⟨b, c⟩⟩ := e y <;> rw [a, b, c]; simp [ZN]; /-> h : LowP b✝ ((rfx k) p);  a : ‖(rfx k) y - Rn 2‖ = ‖y - Rn 2‖;  b : ‖(rfx k) y - Rn 0‖ = ‖y - Rn 1‖;  c : ‖(rfx k) y - Rn 1‖ = ‖y - Rn 0‖  ⊢ 8 * ‖y - Rn 1‖⁻¹ + 8 * ‖y - Rn 0‖⁻¹ = 8 * ‖y - Rn 0‖⁻¹ + 8 * ‖y - Rn 1‖⁻¹ -/ ring
  have n : Np p = Np (rfx k p) := by simp only [Np_eq, sum3]; obtain ⟨a, ⟨b, c⟩ | ⟨b, c⟩⟩ := e p <;> rw [a, b, c]; simp [ZN]; /-> h : LowP b✝ ((rfx k) p);  a : ‖(rfx k) p - Rn 2‖ = ‖p - Rn 2‖;  b : ‖(rfx k) p - Rn 0‖ = ‖p - Rn 1‖;  c : ‖(rfx k) p - Rn 1‖ = ‖p - Rn 0‖  ⊢ 8 / ‖p - Rn 0‖ + 8 / ‖p - Rn 1‖ = 8 / ‖p - Rn 1‖ + 8 / ‖p - Rn 0‖ -/ ring
  refine fun o => Low.rfx k ?_; rw [a, n]; apply h
  --> o : Off p  ⊢ Off ((rfx k) p)
  rw [Off, all3] at *; obtain ⟨a, ⟨b, c⟩ | ⟨b, c⟩⟩ := e p <;> rw [a, b, c]; /-> h : LowP b✝ ((rfx k) p);  o : 0 < ‖p - Rn 0‖ ∧ 0 < ‖p - Rn 1‖ ∧ 0 < ‖p - Rn 2‖;  a : ‖(rfx k) p - Rn 2‖ = ‖p - Rn 2‖;  b : ‖(rfx k) p - Rn 0‖ = ‖p - Rn 1‖;  c : ‖(rfx k) p - Rn 1‖ = ‖p - Rn 0‖  ⊢ 0 < ‖p - Rn 1‖ ∧ 0 < ‖p - Rn 0‖ ∧ 0 < ‖p - Rn 2‖ -/ exacts [⟨o.2.1, o.1, o.2.2⟩, o]
lemma final {b c : ℝ} (h : ∀ p : Space, 0 ≤ p 0 → 0 ≤ p 1 → LowP b p) (k : ∃ p, ∃ f : Cf 19 → ℝ, Off p ∧ Good f ∧ Pauli 10 f ∧ en (pot (Vp p) vee (Np p - c)) f < 0) : b ≤ quantity ∧ quantity < c := by
  have h1 (p : Space) (a : 0 ≤ p 0) : LowP b p := (le_total 0 (p 1)).elim (h p a) fun b => .refl 1 (.inr rfl) (h _ (by simpa [rfx_ap]) (by simpa [rfx_ap]))
  have h2 (p : Space) : LowP b p := (le_total 0 (p 0)).elim (h1 p) fun b => .refl 0 (.inl rfl) (h1 _ (by simpa [rfx_ap]))
  have O (p) : (∀ n ∈ nuclei, p ≠ n.2) ↔ Off p := by rw [Off, all3]; /-> ⊢ (∀ n ∈ nuclei, p ≠ n.2) ↔ 0 < ‖p - Rn 0‖ ∧ 0 < ‖p - Rn 1‖ ∧ 0 < ‖p - Rn 2‖ -/ simp [nuc_eq, sub_eq_zero]
  have L (p) (o : Off p) : b ∈ lowerBounds ((molecule 19 10 ((1, p) :: nuclei)).energy '' {ψ | (molecule 19 10 ((1, p) :: nuclei)).IsState ψ}) := by
    rintro _ ⟨f, s, rfl⟩; rw [energy_eq (n := 17) s b]; /-> f : (Fin 19 → Space) → ℝ;  s : f ∈ {ψ | (molecule 19 10 ((1, p) :: nuclei)).IsState ψ}  ⊢ b ≤ en (pot (vnuc ((1, p) :: nuclei)) vee (nuclearRepulsion ((1, p) :: nuclei) - b)) f + b -/ exact le_add_of_nonneg_left (h2 p o f s.1 s.2.1 s.2.2.1)
  obtain ⟨p, f, o, g, pa, e⟩ := k
  --> p : Space;  f : Cf 19 → ℝ;  o : Off p;  g : Good f;  pa : Pauli 10 f
  --> e : en (pot (Vp p) vee (Np p - c)) f < 0
  obtain ⟨g, s, e⟩ := cutoff (kato_pot (n := 17) (kato_nuc _) kato2 _) g pa e
  --> g : (Fin (17 + 2) → Space) → ℝ
  --> s : Smo g ∧ HasCompactSupport g ∧ Pauli 10 g ∧ ∫ (x : Fin (17 + 2) → Space), g x ^ 2 = 1
  --> e : en (pot (vnuc ((1, p) :: nuclei)) (fun x => 1 / ‖x.1 - x.2‖) (Np p - c)) g < 0
  have M : b ∈ lowerBounds ((fun p => (molecule 19 10 ((1, p) :: nuclei)).groundEnergy) '' {p | ∀ n ∈ nuclei, p ≠ n.2}) := by
    rintro _ ⟨q, o, rfl⟩; /-> q : Space;  o : q ∈ {p | ∀ n ∈ nuclei, p ≠ n.2}  ⊢ b ≤ (fun p => (molecule 19 10 ((1, p) :: nuclei)).groundEnergy) q -/ exact le_csInf ⟨_, g, s, rfl⟩ (L q ((O q).1 o))
  refine ⟨le_csInf ⟨_, p, (O p).2 o, rfl⟩ M, ((csInf_le ⟨b, M⟩ ⟨p, (O p).2 o, rfl⟩).trans (csInf_le ⟨b, L p o⟩ ⟨g, s, rfl⟩)).trans_lt ?_⟩
  --> ⊢ (molecule 19 10 ((1, p) :: nuclei)).energy g < c
  rw [energy_eq (n := 17) (l := (1, p) :: nuclei) s c]; /-> ⊢ en (pot (vnuc ((1, p) :: nuclei)) vee (nuclearRepulsion ((1, p) :: nuclei) - c)) g + c < c -/ exact add_lt_of_neg_left c e
end P
end

end

-- Part Upper
section
noncomputable section
open MeasureTheory Finset Real Numerics
namespace P
def uo (j : ℕ) : H1 := lc nUp (uO j) (GB 2)
def ur (i : ℕ) : Dec Space := lc 19 (uR i) fun j => vl (uo j)
def uf (i : ℕ) : H1 := lc nUp (uF i) (GB 2)
lemma uS_eq (i j) : uS i j = ip (vl (uo i)) (vl (uo j)) := by rw [uo, uo, lc_map vl, lc_map vl, bq_lin, bq_row]; /-> ⊢ uS i j = ∑ i_1 ∈ range nUp, uO i i_1 * ∑ j_1 ∈ range nUp, uO j j_1 * (ip (vl (GB 2 i_1))) (vl (GB 2 j_1)) -/ simp only [uS, uS1, ovl_eq, GD]
lemma uN_eq (i) : uN i = ip (ur i) (ur i) := by rw [ur, bq_lin]; /-> ⊢ uN i = bq 19 19 (fun i j => (ip (vl (uo i))) (vl (uo j))) (uR i) (uR i) -/ simp only [uN, bq, uS_eq]
lemma ur_eq {i} (h : i < 19) : ur i = vl (uo i) - lc i (fun j => if i / 10 = j / 10 then ip (vl (uo i)) (ur j) / uN j else 0) ur := by
  unfold ur; rw [lc_lc]; simp only [lc_r, ← uS_eq]; simp only [lc, uR.eq_1 i, sub_smul, sum_sub_distrib, vm, uN]
  congr 1; /-> ⊢ ∑ x ∈ range 19, (if i = x then 1 else 0) • vl (uo x) = vl (uo i) -/ simp only [ite_smul, zero_smul, one_smul, sum_ite_eq, mem_range, if_pos h]
lemma uf_eq (i) : vl (uf i) = (1 / √(uN i)) • ur i := by
  rw [ur, ← lc_map, ← map_smul]; unfold uo; rw [lc_lc]; /-> ⊢ vl (uf i) = vl ((1 / √(uN i)) • lc nUp (vm 19 uO (uR i)) (GB 2)) -/ simp only [uf, lc, uF, vm, smul_sum, smul_smul]
def sp (i : ℕ) : Bool := i < 10
def aa (i : ℕ) := an (sp i) (vl (uf i))
def cc (i : ℕ) := cr (sp i) (vl (uf i))
def det : ℕ → Fk
  | 0 => ⟨fun n _ _ => if n = 0 then 1 else 0, fun n => by
    --> ⊢ Anti ((fun n x x_1 => if n = 0 then 1 else 0) n) ∧ ∀ (σ : Fin n → Bool), Dc ((fun n x x_1 => if n = 0 then 1 else 0) n σ)
    cases n with
    --> ⊢ Anti (… 0) ∧ ∀ (σ : Fin 0 → Bool), Dc (… 0 σ)
    | zero => exact ⟨fun e _ _ => by simp [sg, Subsingleton.elim e 1], fun _ => (Bd.const 1).congr fun x => by simp [wt_pi]⟩
    --> ⊢ Anti (… (n + 1)) ∧ ∀ (σ : Fin (n + 1) → Bool), Dc (… (n + 1) σ)
    | succ n => exact ⟨fun e _ _ => by simp, fun _ => Dc.zero.congr (by simp)⟩⟩
  | n + 1 => cc n (det n)
lemma cs_self {α : Type} {n} (x : Fin (n + 1) → α) : cs (x 0) (Fin.tail x) = x := Fin.cons_self_tail x
lemma cc_cc (i j F) : cc i (cc j F) + cc j (cc i F) = 0 := fext fun n => by
  --> ⊢ ∀ (σ : Fin n → Bool) (x : Cf n), ↑((cc i) ((cc j) F) + (cc j) ((cc i) F)) n σ x = ↑0 n σ x
  induction n generalizing F with
  --> ⊢ ∀ (σ : Fin 0 → Bool) (x : Cf 0), ↑((cc i) ((cc j) F) + (cc j) ((cc i) F)) 0 σ x = ↑0 0 σ x
  | zero => simp [cc, cr_zero]
  | succ n ih =>
    --> ih : ∀ (F : ↥Fk) (σ : Fin n → Bool) (x : Cf n), ↑((cc i) ((cc j) F) + (cc j) ((cc i) F)) n σ x = ↑0 n σ x
    --> ⊢ ∀ (σ : Fin (n + 1) → Bool) (x : Cf (n + 1)), … (n + 1) σ x = ↑0 (n + 1) σ x
    intro σ x; rw [← cs_self σ, ← cs_self x, ← ev_ap]; refine Eq.trans ?_ (ih (ev (σ 0) (x 0) F) (Fin.tail σ) (Fin.tail x))
    --> σ : Fin (n + 1) → Bool;  x : Cf (n + 1)
    --> ⊢ ↑((ev (σ 0) (x 0)) …) n (Fin.tail σ) (Fin.tail x) = ↑((cc i) ((cc j) ((ev (σ 0) (x 0)) F)) + (cc j) ((cc i) ((ev (σ 0) (x 0)) F))) n (Fin.tail σ) (Fin.tail x)
    refine congrArg (fun G : Fk => G.1 n _ _) ?_; simp only [cc, map_add, ev_cr, map_sub, map_smul]; abel
lemma cc_det {i n} (h : i < n) : cc i (det n) = 0 := by
  induction n, h using Nat.le_induction with
  --> ⊢ (cc i) (det i.succ) = 0
  | base => have := cc_cc i i (det i); rw [← two_smul ℝ] at this; /-> this : 2 • (cc i) ((cc i) (det i)) = 0 -/ exact (smul_eq_zero_iff_right two_ne_zero).1 this
  --> hmn✝ : i.succ ≤ n;  ih : (cc i) (det n) = 0  ⊢ (cc i) (det (n + 1)) = 0
  | succ n _ ih => have := cc_cc i n (det n); /-> this : (cc i) ((cc n) (det n)) + (cc n) ((cc i) (det n)) = 0 -/ rwa [ih, map_zero, add_zero] at this
lemma ev_vac (s y) : ev s y (det 0) = 0 := fext fun n σ x => by simp [ev_ap, det]
lemma aa_vac (i) : aa i (det 0) = 0 := fext fun n σ x => by simp [aa, an_ap, ev_vac]
lemma Good.tens {n} {g : Cf n → ℝ} (h : Good g) (f : H1) : Good fun x : Cf (n + 1) => f.1 (x 0) * g (Fin.tail x) := by
  refine ⟨((smo f).comp (contDiff_apply ℝ _ 0)).mul (h.1.comp (contDiff_pi.2 fun i => contDiff_apply ℝ _ i.succ)), (mp_un.dc ((dcv f).tens h.2.1) :), fun i k => ?_⟩
  --> i : Fin (n + 1);  k : Fin 3  ⊢ Dc (pD i k fun x => ↑f (x 0) * g (Fin.tail x))
  induction i using Fin.cases with
  --> ⊢ Dc (pD 0 k fun x => ↑f (x 0) * g (Fin.tail x))
  | zero => refine (mp_un.dc ((dcd f k).tens h.2.1)).congr fun x => ?_; simp only [pD, pd, ← deriv_mul_const_field]; /-> x : Cf (n + 1)  ⊢ deriv (fun y => ↑f (x 0 + y • ek k) * g (Fin.tail x)) 0 = deriv (fun t => ↑f ((x + t • Pi.single 0 (ek k)) 0) * g (Fin.tail (x + t • Pi.single 0 (ek k)))) 0 -/ simp [Fin.tail_def, -deriv_mul_const_field']
  | succ i =>
    --> i : Fin n  ⊢ Dc (pD i.succ k fun x => ↑f (x 0) * g (Fin.tail x))
    refine (mp_un.dc ((dcv f).tens (h.2.2 i k))).congr fun x => ?_; simp only [pD, ← deriv_const_mul_field]; congr 1; funext t
    --> x : Cf (n + 1);  t : ℝ
    --> ⊢ ↑f (x 0) * g (Fin.tail x + t • Pi.single i (ek k)) = ↑f ((x + t • Pi.single i.succ (ek k)) 0) * g (Fin.tail (x + t • Pi.single i.succ (ek k)))
    refine congrArg₂ (fun a b => f.1 a * g b) (by simp [(Fin.succ_ne_zero i).symm]) (funext fun j => by simp [Fin.tail, Pi.single_apply])
lemma det_good (n σ) : Good ((det n).1 n σ) := by
  induction n with
  --> σ : Fin 0 → Bool  ⊢ Good (↑(det 0) 0 σ)
  | zero => exact ⟨contDiff_const (c := if 0 = 0 then (1:ℝ) else 0), fd .., fun i => i.elim0⟩
  | succ n ih =>
    --> ih : ∀ (σ : Fin n → Bool), Good (↑(det n) n σ);  σ : Fin (n + 1) → Bool
    --> ⊢ Good (↑(det (n + 1)) (n + 1) σ)
    refine (Good.sum univ fun p => (((ih (Fin.tail (σ ∘ Equiv.swap 0 p))).tens (uf n)).perm (Equiv.swap 0 p)).cmul (sg (Equiv.swap 0 p) * dl ((σ ∘ Equiv.swap 0 p) 0) (sp n))).congr fun x => ?_
    --> x : Cf (n + 1)
    --> ⊢ ∑ i, sg (Equiv.swap 0 i) * dl ((σ ∘ ⇑(Equiv.swap 0 i)) 0) (sp n) * (↑(uf n) ((x ∘ ⇑(Equiv.swap 0 i)) 0) * ↑(det n) n (Fin.tail (σ ∘ ⇑(Equiv.swap 0 i))) (Fin.tail (x ∘ ⇑(Equiv.swap 0 i)))) = ↑(det (n + 1)) (n + 1) σ x
    simp only [det, cc, cr_ap, cr1, pre, vl_ap, mul_assoc]
lemma det_spin (n σ x) (h : (det n).1 n σ x ≠ 0) : ∃ e : Equiv.Perm (Fin n), ∀ i, σ (e i) = sp (n - (i + 1)) := by
  induction n with
  --> σ : Fin 0 → Bool;  x : Cf 0;  h : ↑(det 0) 0 σ x ≠ 0
  --> ⊢ ∃ e, ∀ (i : Fin 0), σ (e i) = sp (0 - (↑i + 1))
  | zero => exact ⟨1, fun i => i.elim0⟩
  | succ n ih =>
    --> ih : ∀ (σ : Fin n → Bool) (x : Cf n), ↑(det n) n σ x ≠ 0 → ∃ e, ∀ (i : Fin n), σ (e i) = sp (n - (↑i + 1))
    --> σ : Fin (n + 1) → Bool;  x : Cf (n + 1);  h : ↑(det (n + 1)) (n + 1) σ x ≠ 0
    --> ⊢ ∃ e, ∀ (i : Fin (n + 1)), σ (e i) = sp (n + 1 - (↑i + 1))
    simp only [det, cc, cr_ap, cr1, pre] at h; obtain ⟨p, -, h⟩ := exists_ne_zero_of_sum_ne_zero h; simp only [mul_ne_zero_iff] at h
    --> h✝ : ∑ p, sg (Equiv.swap 0 p) * (dl ((σ ∘ ⇑(Equiv.swap 0 p)) 0) (sp n) * ↑(vl (uf n)) ((x ∘ ⇑(Equiv.swap 0 p)) 0) * ↑(det n) n (Fin.tail (σ ∘ ⇑(Equiv.swap 0 p))) (Fin.tail (x ∘ ⇑(Equiv.swap 0 p)))) ≠ 0
    --> p : Fin (n + 1)
    --> h : sg (Equiv.swap 0 p) ≠ 0 ∧ (dl ((σ ∘ ⇑(Equiv.swap 0 p)) 0) (sp n) ≠ 0 ∧ ↑(vl (uf n)) ((x ∘ ⇑(Equiv.swap 0 p)) 0) ≠ 0) ∧ ↑(det n) n (Fin.tail (σ ∘ ⇑(Equiv.swap 0 p))) (Fin.tail (x ∘ ⇑(Equiv.swap 0 p))) ≠ 0
    obtain ⟨e, k⟩ := ih _ _ h.2.2
    --> e : Equiv.Perm (Fin n);  k : ∀ (i : Fin n), Fin.tail (σ ∘ ⇑(Equiv.swap 0 p)) (e i) = sp (n - (↑i + 1))
    refine ⟨Equiv.Perm.decomposeFin.symm (p, e), fun i => ?_⟩
    --> i : Fin (n + 1)  ⊢ σ ((Equiv.Perm.decomposeFin.symm (p, e)) i) = sp (n + 1 - (↑i + 1))
    induction i using Fin.cases with
    --> ⊢ σ ((Equiv.Perm.decomposeFin.symm (p, e)) 0) = sp (n + 1 - (↑0 + 1))
    | zero => simpa [dl] using h.2.1.1
    --> i : Fin n  ⊢ σ ((Equiv.Perm.decomposeFin.symm (p, e)) i.succ) = sp (n + 1 - (↑i.succ + 1))
    | succ i => simpa [Fin.tail] using k i
def Sp (F : Fk) : Prop := ∀ s y, ev s y F = ∑ i ∈ range 19, (dl s (sp i) * (uf i).1 y) • aa i F
lemma Sp.ap {F} (h : Sp F) (n s σ y x) : F.1 (n + 1) (cs s σ) (cs y x) = ∑ i ∈ range 19, dl s (sp i) * (aa i F).1 n σ x * (uf i).1 y := by
  rw [← ev_ap, h]; simp only [Submodule.coe_sum, Finset.sum_apply, Submodule.coe_smul, Pi.smul_apply, smul_eq_mul]; /-> ⊢ ∑ x_1 ∈ range 19, dl s (sp x_1) * ↑(uf x_1) y * ↑((aa x_1) F) n σ x = … -/ exact sc fun _ _ => by ring
lemma av_fp (n) (c : ℝ) (F G : Fk) : AV (fun σ x => c * (F.1 n σ x * G.1 n σ x)) (n.factorial * (c * fp n F G)) := av_lin (Lin.ev c F G) n id
lemma hiT_nn (t) : 0 ≤ hiT t := abs_nonneg _
lemma UP_e : UP = ePr 2 nHi hiC hiT := by funext m n; /-> m n : ℕ  ⊢ UP m n = ePr 2 nHi hiC hiT m n -/ simp only [UP_eq, UP_1, ePr, UI0_, UI1_, UI2_, UI0_1, UI1_1, UI2_1, UeI_eq, sy]
lemma UH4_eq (p q r s) : UH4 p r (tri q s) = ipw (kgs nHi hiC hiT_nn) (tens (vl (uf p)) (vl (uf q))) (tens (vl (uf r)) (vl (uf s))) := by
  rw [ipw_tens]; refine Eq.trans ?_ (eri_eq 2 (fun _ => nUp) (fun _ j => j) uF nHi hiC hiT_nn p r q s); /-> ⊢ UH4 p r (tri q s) = half (fun x => nUp) (fun x j => j) uF (fun m => half (fun x => nUp) (fun x j => j) uF (ePr 2 nHi hiC hiT m) (ti (tri q s)) (tj (tri q s))) p r -/ simp only [UH4, UH3, UH2, UH1, half, UP_e]
def pU : Space := pt fun k => par (14 + k)
lemma dl_sum (a b : Bool) (x y z : ℝ) : ∑ s, dl s a * x * z * (dl s b * y) = dl a b * z * (x * y) := by cases a <;> cases b <;> simp [dl] <;> ring
lemma dl_sp {i j} (a : i < 19) (b : j < 19) : dl (sp i) (sp j) = if i / 10 = j / 10 then 1 else 0 := if_congr (by simp only [sp, decide_eq_decide]; omega) rfl rfl
variable [FF]
lemma ur_orth (n) (hn : n ≤ 19) : ∀ i < n, ∀ j < n, i ≠ j → i / 10 = j / 10 → ip (ur i) (ur j) = 0 := by
  induction n with
  --> hn : 0 ≤ 19  ⊢ ∀ i < 0, ∀ j < 0, i ≠ j → i / 10 = j / 10 → (ip (ur i)) (ur j) = 0
  | zero => simp
  | succ n ih =>
    --> ih : n ≤ 19 → ∀ i < n, ∀ j < n, i ≠ j → i / 10 = j / 10 → (ip (ur i)) (ur j) = 0;  hn : n + 1 ≤ 19
    --> ⊢ ∀ i < n + 1, ∀ j < n + 1, i ≠ j → i / 10 = j / 10 → (ip (ur i)) (ur j) = 0
    have ih := ih (by omega)
    --> ih : ∀ i < n, ∀ j < n, i ≠ j → i / 10 = j / 10 → (ip (ur i)) (ur j) = 0
    have k (j) (h : j < n) (e : n / 10 = j / 10) : ip (ur n) (ur j) = 0 := by
      rw [ur_eq hn, map_sub, LinearMap.sub_apply, lc_l, sum_eq_single_of_mem j (mem_range.2 h), if_pos e, ← uN_eq, div_mul_cancel₀ _ (f_uN j (by omega)).ne', sub_self]
      --> ⊢ ∀ b ∈ range n, b ≠ j → (if n / 10 = b / 10 then (ip (vl (uo n))) (ur b) / uN b else 0) * (ip (ur b)) (ur j) = 0
      intro l a b; split_ifs; rw [ih l (mem_range.1 a) j h b (by omega), mul_zero]; /-> l : ℕ;  a : l ∈ range n;  b : l ≠ j;  h✝ : ¬n / 10 = l / 10  ⊢ 0 * (ip (ur l)) (ur j) = 0 -/ exact zero_mul _
    intro i a j b c d
    --> i : ℕ;  a : i < n + 1;  j : ℕ;  b : j < n + 1;  c : i ≠ j;  d : i / 10 = j / 10
    by_cases p : i = n; subst p; /-> ih✝ : i ≤ 19 → ∀ i_1 < i, ∀ j < i, i_1 ≠ j → i_1 / 10 = j / 10 → (ip (ur i_1)) (ur j) = 0;  hn : i + 1 ≤ 19;  ih : ∀ i_1 < i, ∀ j < i, i_1 ≠ j → i_1 / 10 = j / 10 → (ip (ur i_1)) (ur j) = 0;  k : ∀ j < i, i / 10 = j / 10 → (ip (ur i)) (ur j) = 0;  a : i < i + 1;  b : j < i + 1 -/ exact k j (by omega) d
    --> p : ¬i = n
    by_cases q : j = n; subst q; rw [ip_comm]; /-> ih✝ : j ≤ 19 → ∀ i < j, ∀ j_1 < j, i ≠ j_1 → i / 10 = j_1 / 10 → (ip (ur i)) (ur j_1) = 0;  hn : j + 1 ≤ 19;  ih : ∀ i < j, ∀ j_1 < j, i ≠ j_1 → i / 10 = j_1 / 10 → (ip (ur i)) (ur j_1) = 0;  k : ∀ j_1 < j, j / 10 = j_1 / 10 → (ip (ur j)) (ur j_1) = 0;  a : i < j + 1;  b : j < j + 1;  p : ¬i = j  ⊢ (ip (ur j)) (ur i) = 0 -/ exact k i (by omega) d.symm
    --> q : ¬j = n
    exact ih i (by omega) j (by omega) c d
lemma aa_cc {i j} (a : i < 19) (b : j < 19) (F) : aa i (cc j F) = (if i = j then 1 else 0 : ℝ) • F - cc j (aa i F) := by
  refine (an_cr ..).trans (congrArg (fun c : ℝ => c • F - cc j (aa i F)) ?_)
  --> ⊢ dl (sp i) (sp j) * (ip (vl (uf i))) (vl (uf j)) = if i = j then 1 else 0
  simp only [uf_eq, map_smul, LinearMap.smul_apply, smul_eq_mul, dl_sp a b]
  --> ⊢ (if i / 10 = j / 10 then 1 else 0) * (1 / √(uN j) * (1 / √(uN i) * (ip (ur i)) (ur j))) = if i = j then 1 else 0
  by_cases e : i = j
  --> e : i = j
  · subst e; have p := f_uN i a; have := sqrt_pos.2 p; simp only [if_true, ← uN_eq]; field_simp; /-> b : i < 19;  p : 0 < uN i;  this : 0 < √(uN i)  ⊢ uN i = √(uN i) ^ 2 -/ rw [sq_sqrt p.le]
  --> e : ¬i = j
  · rw [if_neg e]; split_ifs with d; simp [ur_orth 19 le_rfl i a j b e d]; /-> d : ¬i / 10 = j / 10  ⊢ 0 * (1 / √(uN j) * (1 / √(uN i) * (ip (ur i)) (ur j))) = 0 -/ exact zero_mul _
lemma Sp.cc {F j} (h : Sp F) (b : j < 19) : Sp (cc j F) := fun s y => by
  --> ⊢ (ev s y) ((P.cc j) F) = ∑ i ∈ range 19, (dl s (sp i) * ↑(uf i) y) • (aa i) ((P.cc j) F)
  rw [sum_congr rfl fun i a => by rw [aa_cc (mem_range.1 a) b]]
  --> ⊢ (ev s y) ((P.cc j) F) = ∑ i ∈ range 19, (dl s (sp i) * ↑(uf i) y) • ((if i = j then 1 else 0) • F - (P.cc j) ((aa i) F))
  simp only [smul_sub, sum_sub_distrib, ite_smul, one_smul, zero_smul, smul_ite, smul_zero, sum_ite_eq', mem_range, if_pos b, P.cc, ev_cr, h s y, map_sum, map_smul, vl_ap]
lemma det_all (n) (h : n ≤ 19) : fp n (det n) (det n) = 1 ∧ Sp (det n) ∧ ∀ i < 19, Sp (aa i (det n)) ∧ (n ≤ i → aa i (det n) = 0) := by
  induction n with
  --> h : 0 ≤ 19
  --> ⊢ ((fp 0) (det 0)) (det 0) = 1 ∧ Sp (det 0) ∧ ∀ i < 19, Sp ((aa i) (det 0)) ∧ (0 ≤ i → (aa i) (det 0) = 0)
  | zero => exact ⟨by simp [fp_eq, tot, det, Measure.real, volume_pi], by simp [Sp, ev_vac, aa_vac]⟩
  | succ n ih =>
    --> ih : n ≤ 19 → ((fp n) (det n)) (det n) = 1 ∧ Sp (det n) ∧ ∀ i < 19, Sp ((aa i) (det n)) ∧ (n ≤ i → (aa i) (det n) = 0)
    --> h : n + 1 ≤ 19
    --> ⊢ ((fp (n + 1)) (det (n + 1))) (det (n + 1)) = 1 ∧ Sp (det (n + 1)) ∧ ∀ i < 19, Sp ((aa i) (det (n + 1))) ∧ (n + 1 ≤ i → (aa i) (det (n + 1)) = 0)
    obtain ⟨a, b, c⟩ := ih (by omega); rw [det]
    --> a : ((fp n) (det n)) (det n) = 1;  b : Sp (det n)
    --> c : ∀ i < 19, Sp ((aa i) (det n)) ∧ (n ≤ i → (aa i) (det n) = 0)
    --> ⊢ ((fp (n + 1)) ((cc n) (det n))) ((cc n) (det n)) = 1 ∧ Sp ((cc n) (det n)) ∧ ∀ i < 19, Sp ((aa i) ((cc n) (det n))) ∧ (n + 1 ≤ i → (aa i) ((cc n) (det n)) = 0)
    refine ⟨(fp_cr ..).trans ?_, b.cc h, fun i k => ⟨fun s y => ?_, fun l => ?_⟩⟩
    --> ⊢ ((fp n) (det n)) (((an (sp n)) (vl (uf n))) ((cc n) (det n))) = 1
    · rw [← aa, aa_cc h h, (c n h).2 le_rfl]; /-> ⊢ ((fp n) (det n)) ((if n = n then 1 else 0) • det n - (cc n) 0) = 1 -/ simpa using a
    --> i : ℕ;  k : i < 19;  s : Bool;  y : Space
    --> ⊢ (ev s y) ((aa i) ((cc n) (det n))) = ∑ i_1 ∈ range 19, (dl s (sp i_1) * ↑(uf i_1) y) • (aa i_1) ((aa i) ((cc n) (det n)))
    · rw [aa_cc k h]; generalize (if i = n then 1 else 0 : ℝ) = r
      --> r : ℝ
      --> ⊢ (ev s y) (r • det n - (cc n) ((aa i) (det n))) = ∑ i_1 ∈ range 19, (dl s (sp i_1) * ↑(uf i_1) y) • (aa i_1) (r • det n - (cc n) ((aa i) (det n)))
      simp only [map_sub, map_smul, b s y, (c i k).1.cc h s y, smul_sub, sum_sub_distrib, smul_sum, smul_comm r]
    --> i : ℕ;  k : i < 19;  l : n + 1 ≤ i  ⊢ (aa i) ((cc n) (det n)) = 0
    · rw [aa_cc k h, (c i k).2 (by omega), if_neg (by omega)]; /-> ⊢ 0 • det n - (cc n) 0 = 0 -/ simp
lemma cc_aa {i j} (a : i < 19) (b : j < 19) (F) : cc j (aa i F) = (if i = j then 1 else 0 : ℝ) • F - aa i (cc j F) := by rw [aa_cc a b]; /-> ⊢ (cc j) ((aa i) F) = (if i = j then 1 else 0) • F - ((if i = j then 1 else 0) • F - (cc j) ((aa i) F)) -/ abel
lemma det1 {i j} (a : i < 19) (b : j < 19) : fp 18 (aa i (det 19)) (aa j (det 19)) = if i = j then 1 else 0 := by
  refine (fp_cr ..).symm.trans ?_; rw [← cc, cc_aa a b, cc_det b]; /-> ⊢ ((fp (18 + 1)) ((if i = j then 1 else 0) • det 19 - (aa i) 0)) (det 19) = if i = j then 1 else 0 -/ simp only [map_zero, sub_zero, map_smul, LinearMap.smul_apply, Nat.reduceAdd, (det_all 19 le_rfl).1, smul_eq_mul, mul_one]
lemma det2 {i j k l} (a : i < 19) (b : j < 19) (c : k < 19) (d : l < 19) : fp 17 (aa j (aa i (det 19))) (aa l (aa k (det 19))) = (if j = l then if i = k then 1 else 0 else 0) - if i = l then if j = k then 1 else 0 else 0 := by
  refine (fp_cr ..).symm.trans ?_; rw [← cc, cc_aa b d, cc_aa a d, cc_det d]
  --> ⊢ ((fp (17 + 1)) ((if j = l then 1 else 0) • (aa i) (det 19) - (aa j) ((if i = l then 1 else 0) • det 19 - (aa i) 0))) ((aa k) (det 19)) = …
  simp only [map_zero, sub_zero, map_smul, map_sub, LinearMap.sub_apply, LinearMap.smul_apply, Nat.reduceAdd, det1 a c, det1 b c, smul_eq_mul, ite_mul, one_mul, zero_mul]
lemma uH_le (c) : hq1 (1 / 2 + 9 * thA 3) (Vp pU) (lc nUp c (GB 2)).1 ≤ bq nUp nUp uH c c := by
  have H (x) := hi_bq (n := nUp) (m := nUp) (fun i _ j _ => HI.sum (range nLo) fun t _ => (hi_W1 (a := loT t) (abs_nonneg _) 2 2 i j x).cmul (loC t)) c c
  --> H : ∀ (x : ℕ → ℝ), HI (fun z => bq nUp nUp (fun i j => ∑ i_1 ∈ range nLo, loC i_1 * (gau (loT i_1) (pt x) z * (↑(GB 2 i) z * ↑(GB 2 j) z))) c c) (bq nUp nUp (fun i j => ∑ i_1 ∈ range nLo, loC i_1 * W3 (fun x => 0) 2 2 i j (loT i_1) x 0 fun x => 0) c c)
  replace H (x) := (H x).congr (g := fun y => gsum nLo loC loT ‖y - pt x‖ * (lc nUp c (GB 2)).1 y ^ 2) fun y => by
    --> x : ℕ → ℝ;  y : Space
    --> ⊢ bq nUp nUp (fun i j => ∑ i_1 ∈ range nLo, loC i_1 * (gau (loT i_1) (pt x) y * (↑(GB 2 i) y * ↑(GB 2 j) y))) c c = gsum nLo loC loT ‖y - pt x‖ * ↑(lc nUp c (GB 2)) y ^ 2
    rw [bq_sum, gsum, sum_mul]; /-> ⊢ ∑ k ∈ range nLo, bq nUp nUp (fun i j => loC k * (gau (loT k) (pt x) y * (↑(GB 2 i) y * ↑(GB 2 j) y))) c c = ∑ i ∈ range nLo, loC i * rexp (-(loT i * ‖y - pt x‖ ^ 2)) * ↑(lc nUp c (GB 2)) y ^ 2 -/ simp only [bq_cmul, bq_one, lc_ap, gau, pow_two (Finset.sum ..), mul_assoc]
  --> H : ∀ (x : ℕ → ℝ), HI (fun y => gsum nLo loC loT ‖y - pt x‖ * ↑(lc nUp c (GB 2)) y ^ 2) …
  have L := (HI.of ((kato_nuc ((1, pU) :: nuclei)).int (dcv (lc nUp c (GB 2))).sq)).lb.le (((H fun k => par (14 + k)).cmul (-1)).sub (HI.sum (range 3) fun a _ => (H (RN a)).cmul (ZN a)))
    (((ae_r pU).and (ae_all_iff.2 fun c => ae_r (Rn c))).mono fun y r => by
      --> y : Space;  r : 0 < ‖y - pU‖ ∧ ∀ (i : ℕ), 0 < ‖y - Rn i‖
      --> ⊢ vnuc ((1, pU) :: nuclei) y * ↑(lc nUp c (GB 2)) y ^ 2 ≤ -1 * (gsum nLo loC loT ‖y - pt fun k => par (14 + k)‖ * ↑(lc nUp c (GB 2)) y ^ 2) - ∑ i ∈ range 3, ZN i * (gsum nLo loC loT ‖y - pt (RN i)‖ * ↑(lc nUp c (GB 2)) y ^ 2)
      have k {r} (h) := mul_le_mul_of_nonneg_right (rad_lo (r := r) h) (sq_nonneg ((lc nUp c (GB 2)).1 y))
      --> k : ∀ {r : ℝ}, 0 < r → gsum nLo loC loT r * ↑(lc nUp c (GB 2)) y ^ 2 ≤ 1 / r * ↑(lc nUp c (GB 2)) y ^ 2
      rw [← Vp, Vp_eq, ← pU]; simp only [sum3, ← Rn.eq_1, ZN, Nat.reduceLT, ↓reduceIte]; /-> ⊢ (-(1 / ‖y - pU‖) - (8 * (1 / ‖y - Rn 0‖) + 8 * (1 / ‖y - Rn 1‖) + 3 * (1 / ‖y - Rn 2‖))) * ↑(lc nUp c (GB 2)) y ^ 2 ≤ -1 * (gsum nLo loC loT ‖y - pU‖ * ↑(lc nUp c (GB 2)) y ^ 2) - (8 * (gsum nLo loC loT ‖y - Rn 0‖ * ↑(lc nUp c (GB 2)) y ^ 2) + 8 * (gsum nLo loC loT ‖y - Rn 1‖ * ↑(lc nUp c (GB 2)) y ^ 2) + 3 * (gsum nLo loC loT ‖y - Rn 2‖ * ↑(lc nUp c (GB 2)) y ^ 2)) -/ linarith [k r.1, k (r.2 0), k (r.2 1), k (r.2 2)])
  --> L : ∫ (x : Space), vnuc ((1, pU) :: nuclei) x * ↑(lc nUp c (GB 2)) x ^ 2 ≤ -1 * bq nUp nUp (fun i j => ∑ i_1 ∈ range nLo, loC i_1 * W3 (fun x => 0) 2 2 i j (loT i_1) (fun k => par (14 + k)) 0 fun x => 0) c c - ∑ i ∈ range 3, ZN i * bq nUp nUp (fun i_1 j => ∑ i_2 ∈ range nLo, loC i_2 * W3 (fun x => 0) 2 2 i_1 j (loT i_2) (RN i) 0 fun x => 0) c c
  rw [hq1, (hi_Kn _).2, bq_lin]; refine (add_le_add le_rfl L).trans_eq ?_
  --> ⊢ (1 / 2 + 9 * thA 3) * bq nUp nUp (fun i j => (Kn (GB 2 i)) (GB 2 j)) c c + (-1 * bq nUp nUp (fun i j => ∑ i_1 ∈ range nLo, loC i_1 * W3 (fun x => 0) 2 2 i j (loT i_1) (fun k => par (14 + k)) 0 fun x => 0) c c - ∑ i ∈ range 3, ZN i * bq nUp nUp (fun i_1 j => ∑ i_2 ∈ range nLo, loC i_2 * W3 (fun x => 0) 2 2 i_1 j (loT i_2) (RN i) 0 fun x => 0) c c) = bq nUp nUp uH c c
  simp only [← bq_cmul, ← bq_sum, ← bq_sub, ← bq_add]; refine bq_congr fun i _ j _ => ?_; simp only [uH, uI, W3, kin_eq]; /-> i : ℕ;  x✝¹ : i < nUp;  j : ℕ;  x✝ : j < nUp  ⊢ (long) -/ ring
set_option maxHeartbeats 1000000 in
lemma upper : ∃ p, ∃ f : Cf 19 → ℝ, Off p ∧ Good f ∧ Pauli 10 f ∧ en (pot (Vp p) vee (Np p - par 17)) f < 0 := by
  obtain ⟨o, U⟩ := f_up; obtain ⟨N, S, S'⟩ := det_all 19 le_rfl
  --> o : ∀ a < 3, 0 < uD a
  --> U : ∑ i ∈ range 19, ∑ a ∈ range nUp, ∑ b ∈ range nUp, uF i a * uH a b * uF i b + (∑ i ∈ range 19, ∑ j ∈ range 19, (UH4 i i (tri j j) - if i / 10 = j / 10 then UH4 i j (tri j i) else 0)) / 2 + ∑ a ∈ range 3, ZN a / √(uD a) + (64 / uNN 0 1 + 24 / uNN 0 2 + 24 / uNN 1 2) < par 17
  --> N : ((fp 19) (det 19)) (det 19) = 1;  S : Sp (det 19)
  --> S' : ∀ i < 19, Sp ((aa i) (det 19)) ∧ (19 ≤ i → (aa i) (det 19) = 0)
  have G := det_good 19
  --> G : ∀ (σ : Fin 19 → Bool), Good (↑(det 19) 19 σ)
  refine ⟨pU, (det 19).1 19 (s0 19 10), fun a h => (sqrt_pos.2 (o a h)).trans_eq (pt_sqrt ..), G _, fun i j a b x => ?_, (en_neg (fa _ 19) _ (fun σ x h => ?_) _).1 ?_⟩
  --> i j : Fin 19;  a : i ≠ j;  b : ↑i < 10 ↔ ↑j < 10;  x : Fin 19 → Space
  --> ⊢ ↑(det 19) 19 (s0 19 10) (x ∘ ⇑(Equiv.swap i j)) = -↑(det 19) 19 (s0 19 10) x
  · have := fa (det 19) 19 (Equiv.swap i j) (s0 19 10) x
    --> this : ↑(det 19) 19 (s0 19 10 ∘ ⇑(Equiv.swap i j)) (x ∘ ⇑(Equiv.swap i j)) = sg (Equiv.swap i j) * ↑(det 19) 19 (s0 19 10) x
    rwa [sg_swap, if_neg a, neg_one_mul, show s0 19 10 ∘ Equiv.swap i j = s0 19 10 from funext (Equiv.apply_swap_eq_self (by simpa [s0] using b))] at this
  --> σ : Fin 19 → Bool;  x : Cf 19;  h : ↑(det 19) 19 σ x ≠ 0  ⊢ ∃ e, σ ∘ ⇑e = s0 19 10
  · obtain ⟨e, k⟩ := det_spin _ _ _ h; refine ⟨e * Fin.revPerm, funext fun i => ?_⟩
    --> e : Equiv.Perm (Fin 19);  k : ∀ (i : Fin 19), σ (e i) = sp (19 - (↑i + 1));  i : Fin 19
    --> ⊢ (σ ∘ ⇑(e * Fin.revPerm)) i = s0 19 10 i
    show σ (e i.rev) = sp i.1; rw [k]; congr 1; simp only [Fin.val_rev]; /-> ⊢ 19 - (19 - (↑i + 1) + 1) = ↑i -/ omega
  --> ⊢ ∑ σ, en (pot (Vp pU) vee (Np pU - par 17)) (↑(det 19) 19 σ) < 0
  have kh := kgs nHi hiC hiT_nn; have kv : Kato vee := kato2; have kn : Kato (Vp pU) := kato_nuc _
  --> kh : Kato fun z => gsum nHi hiC hiT ‖z.1 - z.2‖
  have k2 {w} (h : Kato w) := kato_ij (n := 17) h (i := 0) (j := 1) (by decide)
  --> k2 : ∀ {w : Space × Space → ℝ}, Kato w → Kato fun x => w (x 0, x 1)
  have A := (av_fp 18 0 0 0).le (av1 G (thA 3) ((k2 kh).add ((k2 kv).cmul (-1)))) fun σ x => by
    --> σ : Fin 18 → Bool;  x : Cf 18
    --> ⊢ 0 * (↑0 18 σ x * ↑0 18 σ x) ≤ ∑ s, hq1 (thA 3) (fun y => gsum nHi hiC hiT ‖(cs y x 0, cs y x 1).1 - (cs y x 0, cs y x 1).2‖ + -1 * vee (cs y x 0, cs y x 1)) ↑(⋯.sl x)
    rw [zero_mul]; refine sum_nonneg fun s _ => ?_; generalize Good.sl _ x = f
    --> s : Bool;  x✝ : s ∈ univ;  f : ↥H1  ⊢ 0 ≤ hq1 (thA 3) … ↑f
    have t : 0 ≤ thA 3 := by simpa using rad_hi one_pos 0 1
    have := ((hi_dv (a := txA 3) (abs_nonneg _) (x 0) f f).cmul (-0.5005)).lb.le (((HI.of (dcg f).int).cmul (thA 3)).add (HI.of (((kgs1 nHi hiC hiT_nn (x 0)).add ((kato1 (x 0)).cmul (-1))).int (dcv f).sq)))
      ((ae_r (x 0)).mono fun y r => by simp only [dv]; /-> y : Space;  r : 0 < ‖y - x 0‖  ⊢ -0.5005 * (rexp (-(txA 3 * ‖y - x 0‖ ^ 2)) * ((2 / ‖y - x 0‖ - 2 * txA 3 * ‖y - x 0‖) * (↑f y * ↑f y) + (rd (x 0) f y * ↑f y + ↑f y * rd (x 0) f y))) ≤ thA 3 * g2 (↑f) y + (gsum nHi hiC hiT ‖y - x 0‖ + -1 * (1 / ‖y - x 0‖)) * ↑f y ^ 2 -/ linarith [rad_hi r (f.1 y) (rd (x 0) f y), mul_le_mul_of_nonneg_left (rd_le (x 0) f y) t])
    --> this : -0.5005 * 0 ≤ (thA 3 * ∫ (x : Space), g2 (↑f) x) + ∫ (x_1 : Space), (gsum nHi hiC hiT ‖x_1 - x 0‖ + -1 * (1 / ‖x_1 - x 0‖)) * ↑f x_1 ^ 2
    rwa [mul_zero] at this
  --> A : ↑(Nat.factorial 18) * (0 * ((fp 18) 0) 0) ≤ thA 3 * T0 (↑(det 19) 19) + TV (fun x => gsum nHi hiC hiT ‖(x 0, x 1).1 - (x 0, x 1).2‖ + -1 * vee (x 0, x 1)) (↑(det 19) 19)
  have B := (av1 G (1 / 2 + 9 * thA 3) (kato_i kn 0)).le (AV.sum (range 19) fun i => AV.sum (range 19) fun j => av_fp 18 (dl (sp i) (sp j) * bq nUp nUp uH (uF i) (uF j)) (aa i (det 19)) (aa j (det 19))) fun σ x => by
    --> σ : Fin 18 → Bool;  x : Cf 18
    --> ⊢ ∑ s, hq1 (1 / 2 + 9 * thA 3) (fun y => Vp pU (cs y x 0)) ↑(⋯.sl x) ≤ ∑ i ∈ range 19, ∑ i_1 ∈ range 19, dl (sp i) (sp i_1) * bq nUp nUp uH (uF i) (uF i_1) * (↑((aa i) (det 19)) 18 σ x * ↑((aa i_1) (det 19)) 18 σ x)
    simp only [← dl_sum, sum_comm (t := (univ : Finset Bool))]; refine sum_le_sum fun s _ => ?_
    --> s : Bool;  x✝ : s ∈ univ
    --> ⊢ … ≤ ∑ x_1 ∈ range 19, ∑ x_2 ∈ range 19, dl s (sp x_1) * ↑((aa x_1) (det 19)) 18 σ x * bq nUp nUp uH (uF x_1) (uF x_2) * (dl s (sp x_2) * ↑((aa x_2) (det 19)) 18 σ x)
    rw [show ((G (cs s σ)).sl x).1 = (lc 19 (fun i => dl s (sp i) * (aa i (det 19)).1 18 σ x) uf).1 from funext fun y => (S.ap ..).trans (lc_ap ..).symm]
    --> ⊢ hq1 (1 / 2 + 9 * thA 3) (fun y => Vp pU (cs y x 0)) ↑(lc 19 (fun i => dl s (sp i) * ↑((aa i) (det 19)) 18 σ x) uf) ≤ …
    unfold uf; rw [lc_lc]; refine (uH_le _).trans_eq ?_; rw [← bq_r, ← bq_l]; /-> ⊢ (bq 19 19 (fun i j => ∑ k ∈ range nUp, uF i k * ∑ k_1 ∈ range nUp, uF j k_1 * uH k k_1) … fun i => dl s (sp i) * ↑((aa i) (det 19)) 18 σ x) = … -/ exact bq_congr fun i _ j _ => bq_row.symm
  --> B : (1 / 2 + 9 * thA 3) * T0 (↑(det 19) 19) + TV (fun x => Vp pU (x 0)) (↑(det 19) 19) ≤ ∑ i ∈ range 19, ∑ i_1 ∈ range 19, ↑(Nat.factorial 18) * (dl (sp i) (sp i_1) * bq nUp nUp uH (uF i) (uF i_1) * ((fp 18) ((aa i) (det 19))) ((aa i_1) (det 19)))
  have C := (av2 (det 19) 17 kh).eq (AV.sum (range 19) fun i => AV.sum (range 19) fun k => AV.sum (range 19) fun j => AV.sum (range 19) fun l =>
      av_fp 17 (dl (sp i) (sp k) * (dl (sp j) (sp l) * UH4 i k (tri j l))) (aa j (aa i (det 19))) (aa l (aa k (det 19)))) fun σ x => by
    --> σ : Fin 17 → Bool;  x : Cf 17
    --> ⊢ ∑ s, ∑ t, ((ipw kh) (sl2 (det 19) 17 s t σ x)) (sl2 (det 19) 17 s t σ x) = ∑ i ∈ range 19, ∑ i_1 ∈ range 19, ∑ i_2 ∈ range 19, ∑ i_3 ∈ range 19, dl (sp i) (sp i_1) * (dl (sp i_2) (sp i_3) * UH4 i i_1 (tri i_2 i_3)) * (↑((aa i_2) ((aa i) (det 19))) 17 σ x * ↑((aa i_3) ((aa i_1) (det 19))) 17 σ x)
    have e (s t) : sl2 (det 19) 17 s t σ x = lc 19 (fun i => dl s (sp i)) fun i => lc 19 (fun j => dl t (sp j) * (aa j (aa i (det 19))).1 17 σ x) fun j => tens (vl (uf i)) (vl (uf j)) := Subtype.ext (funext fun z => by
      --> s t : Bool;  z : Space × Space
      --> ⊢ ↑(sl2 (det 19) 17 s t σ x) z = ↑(lc 19 (fun i => dl s (sp i)) fun i => lc 19 (fun j => dl t (sp j) * ↑((aa j) ((aa i) (det 19))) 17 σ x) fun j => (tens (vl (uf i))) (vl (uf j))) z
      simp only [lc_apD, tens_ap, vl_ap]; refine (S.ap ..).trans (sc fun i h => ?_); rw [(S' i h).1.ap, mul_assoc, sum_mul]; /-> i : ℕ;  h : i < 19  ⊢ dl s (sp i) * ∑ i_1 ∈ range 19, dl t (sp i_1) * ↑((aa i_1) ((aa i) (det 19))) 17 σ x * ↑(uf i_1) z.2 * ↑(uf i) z.1 = dl s (sp i) * ∑ i_1 ∈ range 19, dl t (sp i_1) * ↑((aa i_1) ((aa i) (det 19))) 17 σ x * (↑(uf i) z.1 * ↑(uf i_1) z.2) -/ exact congrArg _ (sc fun _ _ => by ring))
    simp only [e, bq_lin, bq, mul_sum, sum_mul, sum_comm (s := (univ : Finset Bool)) (t := range 19)]
    --> ⊢ ∑ x_1 ∈ range 19, ∑ x_2 ∈ range 19, ∑ x_3 ∈ range 19, ∑ y ∈ range 19, ∑ x_4, ∑ x_5, dl x_4 (sp x_1) * (dl x_5 (sp x_3) * ↑((aa x_3) ((aa x_1) (det 19))) 17 σ x * ((ipw kh) ((tens (vl (uf x_1))) (vl (uf x_3)))) ((tens (vl (uf x_2))) (vl (uf y))) * (dl x_5 (sp y) * ↑((aa y) ((aa x_2) (det 19))) 17 σ x)) * dl x_4 (sp x_2) = …
    refine sc fun i _ => sc fun k _ => sc fun j _ => sc fun l _ => ?_
    --> i : ℕ;  x✝³ : i < 19;  k : ℕ;  x✝² : k < 19;  j : ℕ;  x✝¹ : j < 19;  l : ℕ;  x✝ : l < 19
    --> ⊢ ∑ x_1, ∑ x_2, dl x_1 (sp i) * (dl x_2 (sp j) * ↑((aa j) ((aa i) (det 19))) 17 σ x * ((ipw kh) ((tens (vl (uf i))) (vl (uf j)))) ((tens (vl (uf k))) (vl (uf l))) * (dl x_2 (sp l) * ↑((aa l) ((aa k) (det 19))) 17 σ x)) * dl x_1 (sp k) = dl (sp i) (sp k) * (dl (sp j) (sp l) * UH4 i k (tri j l)) * (↑((aa j) ((aa i) (det 19))) 17 σ x * ↑((aa l) ((aa k) (det 19))) 17 σ x)
    have d (a b) := dl_sum a b 1 1 1; simp only [mul_one] at d; rw [← d (sp i), ← d (sp j)]; simp only [Fintype.sum_bool, UH4_eq]; /-> d : ∀ (a b : Bool), ∑ x, dl x a * dl x b = dl a b  ⊢ (long) -/ ring
  --> C : TV (fun x => gsum nHi hiC hiT ‖(x 0, x 1).1 - (x 0, x 1).2‖) (↑(det 19) (17 + 2)) = ∑ i ∈ range 19, ∑ i_1 ∈ range 19, ∑ i_2 ∈ range 19, ∑ i_3 ∈ range 19, ↑(Nat.factorial 17) * (dl (sp i) (sp i_1) * (dl (sp i_2) (sp i_3) * UH4 i i_1 (tri i_2 i_3)) * ((fp 17) ((aa i_2) ((aa i) (det 19)))) ((aa i_3) ((aa i_1) (det 19))))
  rw [sc fun i a => sc fun j b => by rw [det1 a b]] at B
  --> B : … ≤ ∑ i ∈ range 19, ∑ i_1 ∈ range 19, ↑(Nat.factorial 18) * (… * if i = i_1 then 1 else 0)
  rw [sc fun i a => sum_comm.trans (sc fun j b => sc fun k c => sc fun l d => by rw [det2 a b c d])] at C
  --> C : … = ∑ i ∈ range 19, ∑ i_1 ∈ range 19, ∑ i_2 ∈ range 19, ∑ i_3 ∈ range 19, ↑(Nat.factorial 17) * (dl (sp i) (sp i_2) * (dl (sp i_1) (sp i_3) * UH4 i i_2 (tri i_1 i_3)) * ((if i_1 = i_3 then if i = i_2 then 1 else 0 else 0) - if i = i_3 then if i_1 = i_2 then 1 else 0 else 0))
  have d1 (a) : dl a a = 1 := if_pos rfl
  simp only [← mul_sum] at B C
  --> B : … ≤ ↑(Nat.factorial 18) * ∑ i ∈ range 19, ∑ i_1 ∈ range 19, … * if i = i_1 then 1 else 0
  --> C : TV (fun x => gsum nHi hiC hiT ‖x 0 - x 1‖) (↑(det 19) (17 + 2)) = ↑(Nat.factorial 17) * ∑ i ∈ range 19, ∑ i_1 ∈ range 19, ∑ i_2 ∈ range 19, ∑ i_3 ∈ range 19, … * …
  simp only [mul_sub, sum_sub_distrib, mul_ite, mul_one, mul_zero, sum_ite_eq] at B C
  --> B : … ≤ ↑(Nat.factorial 18) * ∑ x ∈ range 19, if x ∈ range 19 then dl (sp x) (sp x) * bq nUp nUp uH (uF x) (uF x) else 0
  --> C : … = (↑(Nat.factorial 17) * ∑ x ∈ range 19, ∑ x_1 ∈ range 19, ∑ x_2 ∈ range 19, if x_1 ∈ range 19 then if x = x_2 then dl (sp x) (sp x_2) * (dl (sp x_1) (sp x_1) * UH4 x x_2 (tri x_1 x_1)) else 0 else 0) - ↑(Nat.factorial 17) * ∑ x ∈ range 19, ∑ x_1 ∈ range 19, ∑ x_2 ∈ range 19, if x ∈ range 19 then if x_1 = x_2 then dl (sp x) (sp x_2) * (dl (sp x_1) (sp x) * UH4 x x_2 (tri x_1 x)) else 0 else 0
  simp +contextual only [if_true, sum_ite_eq, d1, one_mul] at B C
  --> B : … ≤ ↑(Nat.factorial 18) * ∑ x ∈ range 19, bq nUp nUp uH (uF x) (uF x)
  --> C : … = ↑(Nat.factorial 17) * ∑ x ∈ range 19, ∑ x_1 ∈ range 19, UH4 x x (tri x_1 x_1) - ↑(Nat.factorial 17) * ∑ x ∈ range 19, ∑ x_1 ∈ range 19, dl (sp x) (sp x_1) * (dl (sp x_1) (sp x) * UH4 x x_1 (tri x_1 x))
  have X : ∑ i ∈ range 19, ∑ j ∈ range 19, (if i / 10 = j / 10 then UH4 i j (tri j i) else 0) = ∑ i ∈ range 19, ∑ j ∈ range 19, dl (sp i) (sp j) * (dl (sp j) (sp i) * UH4 i j (tri j i)) :=
    sc fun i a => sc fun j b => by rw [dl_sp a b, dl_sp b a]; /-> i : ℕ;  a : i < 19;  j : ℕ;  b : j < 19  ⊢ (if i / 10 = j / 10 then UH4 i j (tri j i) else 0) = (if i / 10 = j / 10 then 1 else 0) * ((if j / 10 = i / 10 then 1 else 0) * UH4 i j (tri j i)) -/ split_ifs <;> first | omega | simp
  simp only [sum_sub_distrib, X, uD, uNN, pt_sqrt, ← Rn.eq_1, ← pU.eq_1] at U
  --> U : … + (∑ x ∈ range 19, ∑ x_1 ∈ range 19, UH4 x x (tri x_1 x_1) - ∑ i ∈ range 19, ∑ j ∈ range 19, dl (sp i) (sp j) * (dl (sp j) (sp i) * UH4 i j (tri j i))) / 2 + ∑ x ∈ range 3, ZN x / ‖pU - Rn x‖ + (64 / ‖Rn 0 - Rn 1‖ + 24 / ‖Rn 0 - Rn 2‖ + 24 / ‖Rn 1 - Rn 2‖) < par 17
  rw [TV_add G (k2 kh) ((k2 kv).cmul (-1)), TV_cmul] at A
  --> A : … ≤ thA 3 * T0 (↑(det 19) 19) + (TV (fun x => …) (↑(det 19) 19) + -1 * TV (fun x => vee (x 0, x 1)) (↑(det 19) 19))
  rw [en_split (n := 17) (fa _ 19) G kn kv, TV_one, N, Np_eq]
  --> ⊢ (↑17 + 2) * (T0 (↑(det 19) 19) / 2 + TV (fun x => Vp pU (x 0)) (↑(det 19) 19) + (↑17 + 1) / 2 * TV (fun x => vee (x 0, x 1)) (↑(det 19) 19)) + (∑ a ∈ range 3, ZN a / ‖pU - Rn a‖ + (64 / ‖Rn 0 - Rn 1‖ + 24 / ‖Rn 0 - Rn 2‖ + 24 / ‖Rn 1 - Rn 2‖) - par 17) * (↑(17 + 2).factorial * 1) < 0
  simp only [bq, Nat.reduceAdd, show Nat.factorial 17 = 355687428096000 by decide, show Nat.factorial 18 = 6402373705728000 by decide, show Nat.factorial 19 = 121645100408832000 by decide, Nat.cast_ofNat] at A B C ⊢
  --> A : 6402373705728000 * (0 * ((fp 18) 0) 0) ≤ thA 3 * T0 (↑(det 19) 19) + (TV (fun x => gsum nHi hiC hiT ‖x 0 - x 1‖) (↑(det 19) 19) + …)
  --> B : … ≤ 6402373705728000 * ∑ x ∈ range 19, ∑ i ∈ range nUp, ∑ j ∈ range nUp, uF x i * uH i j * uF x j
  --> C : TV … (↑(det 19) 19) = 355687428096000 * … - 355687428096000 * …
  --> ⊢ (17 + 2) * (… + (17 + 1) / 2 * …) + … * (121645100408832000 * 1) < 0
  linarith only [A, B, C, U]
end P
end

end

-- Part Pro
section
noncomputable section
open MeasureTheory Finset Real Numerics
namespace P
def Xf (c : ℕ) (p x : Space) : ℝ := cY c 0 * gau (cT c 0) p x + cY c 1 * gau (cT c 1) p x
def Iv (c : ℕ) (p : Space) (u f : H1) (x : Space) : ℝ := (qC c 0 * gau (cP c 1) p x + V00 + Xf c p x) * u.1 x ^ 2 + (qC c 6 * gau (cP c 3) p x + M00) * g2 u.1 x +
  gau (-uT (cA c)) (Rn (cA c)) x / cP c 6 * (Xf c p x * u.1 x - f.1 x) ^ 2
def Hv (v p q : ℕ) : ℝ := ∑ k ∈ range nSg, Xv v k * Sig k p q - yM p q + ∑ o ∈ range nO, Zv v p o * Zv v q o
lemma hi_lc {w : Space → ℝ} {g h : ℕ → Space → ℝ} {B : ℕ → ℕ → ℝ} (n m x y) (H : ∀ i < n, ∀ j < m, HI (fun z => w z * (g i z * h j z)) (B i j)) :
    HI (fun z => w z * ((∑ i ∈ range n, x i * g i z) * ∑ j ∈ range m, y j * h j z)) (bq n m B x y) := (hi_bq H x y).congr fun z => by rw [bq_cmul, bq_one]
lemma cA_cases (c) : cA c = 1 ∨ cA c = 2 := by unfold cA; /-> ⊢ (if cA_ c = 1 then 1 else 2) = 1 ∨ (if cA_ c = 1 then 1 else 2) = 2 -/ split_ifs <;> simp
def Yp (c : ℕ) (p x : Space) : ℝ := 1 / ‖x - p‖ - gsum nW (fun t => cQ c t * wC t) wT ‖x - p‖
lemma kYp (c p) : Kato (Yp c p) := (kato1 p).sub (kgs1 _ _ (fun t => (wT_pos t).le) p)
lemma pot_le (c p) (x : Cf 19) : pot (fun y => Vn y - Yp c p y - mu) wsr (yC + (cE c + sca c p)) x ≤ pot (Vp p) vee (Np p - par 13) x := by
  have := onsager (cQ c) p x
  --> this : ∑ i, (∑ a ∈ range 3, gsum nW (vC a) (vT a) ‖x i - Rn a‖ + gsum nW (fun t => cQ c t * wC t) wT ‖x i - p‖) ≤ 2⁻¹ * ∑ i, ∑ j, gsum nW wC wT ‖x i - x j‖ + D0 + (∑ t ∈ range nW, wC t * cQ c t ^ 2) / 2 + ∑ a ∈ range 3, gsum nW (fun t => cQ c t * vC a t) (vT a) ‖p - Rn a‖
  have z : gsum nW wC wT 0 = ∑ t ∈ range nW, wC t := by simp [gsum]
  simp only [pot, sum_erase_eq_sub (mem_univ _), wsr, vee, Vn, Yp, Vp_eq, Np_eq, cE, sca, Enn, dNN, pt_sqrt, ← Rn.eq_1, sub_self, norm_zero, z, mul_add (wC _), sum_add_distrib, sum_sub_distrib,
    sum_neg_distrib, sum_const, card_univ, Fintype.card_fin, nsmul_eq_mul, ← sum_mul _ _ (19:ℝ), Nat.cast_ofNat] at this ⊢
  --> this : ∑ x_1, ∑ a ∈ range 3, gsum nW (vC a) (vT a) ‖x x_1 - Rn a‖ + ∑ x_1, gsum nW (fun t => cQ c t * wC t) wT ‖x x_1 - p‖ ≤ …
  --> ⊢ (long)
  linarith
variable [FF]
lemma val_v (v) : Val (Hv v) (vE v) := fun F => by
  --> ⊢ (S2 fun p q => Hv v p q * ((gam F) (oD p)) (oD q)) ≤ (LL2 fun f g => Dm F f.1 f.2 g.1 g.2) / 2 + ∑ z ∈ range nG, gW z * ((gam F) (gqD z)) (gqD z) + yC * nrm F + vE v * nrm F
  have a := dqg (Xv v) F
  --> a : (S2 fun p q => (fun p q => ∑ k ∈ range nSg, Xv v k * Sig k p q - yM p q) p q * ((gam F) (oD p)) (oD q)) ≤ (LL2 fun f g => Dm F f.1 f.2 g.1 g.2) / 2 + ∑ z ∈ range nG, gW z * ((gam F) (gqD z)) (gqD z) + yC * nrm F + (∑ k ∈ range nSg, Xv v k ^ 2) / 4 * nrm F
  have b := sle (n := nO) fun o _ => pauli F (lc nM (Zv v · o) oD)
  --> b : ∑ i ∈ range nO, ((gam F) (lc nM (fun x => Zv v x i) oD)) (lc nM (fun x => Zv v x i) oD) ≤ ∑ i ∈ range nO, 2 * (ip (lc nM (fun x => Zv v x i) oD)) (lc nM (fun x => Zv v x i) oD) * nrm F
  simp only [bq_lin, ← oS_eq, ← sum_mul, ← mul_sum] at b; simp only [bq_row (B := fun i j => oS i j)] at b
  --> b : (∑ x ∈ range nO, bq nM nM (fun i j => ((gam F) (oD i)) (oD j)) (fun x_1 => Zv v x_1 x) fun x_1 => Zv v x_1 x) ≤ (2 * ∑ x ∈ range nO, ∑ i ∈ range nM, Zv v i x * ∑ j ∈ range nM, Zv v j x * oS i j) * nrm F
  have c : (S2 fun p q => Hv v p q * gam F (oD p) (oD q)) = (S2 fun p q => (∑ k ∈ range nSg, Xv v k * Sig k p q - yM p q) * gam F (oD p) (oD q)) + ∑ o ∈ range nO, bq nM nM (fun p q => gam F (oD p) (oD q)) (Zv v · o) (Zv v · o) := by
    simp only [S2, bq, Hv, add_mul, sum_add_distrib, sum_comm (s := range nO), sum_mul (range nO), add_right_inj]
    --> ⊢ ∑ x ∈ range nM, ∑ x_1 ∈ range nM, ∑ i ∈ range nO, Zv v x i * Zv v x_1 i * ((gam F) (oD x)) (oD x_1) = ∑ x ∈ range nM, ∑ y ∈ range nM, ∑ x_1 ∈ range nO, Zv v x x_1 * ((gam F) (oD x)) (oD y) * Zv v y x_1
    exact sc fun _ _ => sc fun _ _ => sc fun _ _ => by ring
  rw [c, vE]; /-> ⊢ ((S2 fun p q => (∑ k ∈ range nSg, Xv v k * Sig k p q - yM p q) * ((gam F) (oD p)) (oD q)) + ∑ o ∈ range nO, bq nM nM (fun p q => ((gam F) (oD p)) (oD q)) (fun x => Zv v x o) fun x => Zv v x o) ≤ … + ((∑ k ∈ range nSg, Xv v k ^ 2) / 4 + 2 * ∑ o ∈ range nO, ∑ p ∈ range nM, Zv v p o * ∑ q ∈ range nM, Zv v q o * oS p q) * nrm F -/ linarith
lemma q_ok {c} (h : c < nC + 1) (t) : Ok (qA c t) (qB c t) := by
  obtain ⟨-, a, b, d, e⟩ := f_cls.1 c h; have := uT_nn (cA c)
  --> a : -0.16 < cP c 1;  b : -0.16 < cP c 3;  d : uT (cA c) < cT c 0;  e : uT (cA c) < cT c 1
  --> this : 0 ≤ uT (cA c)
  unfold qA qB; /-> ⊢ Ok (if t = 0 then cP c 1 else if t = 1 then cT c 0 else if t = 2 then cT c 1 else if t = 3 then cT c 0 + cT c 0 else if t = 4 then cT c 0 + cT c 1 else if t = 5 then cT c 1 + cT c 1 else cP c 3) (if 2 < t ∧ t < 6 then -uT (cA c) else 0) -/ split_ifs <;> first | omega | exact ⟨by linarith, fun _ => rfl⟩ | exact Ok.pos (by linarith)
set_option maxHeartbeats 1000000 in
lemma hi_Iv {v} (h : vc v < nC + 1) (d f) : HI (Iv (vc v) (pt (vx v)) (lc n3 d (GB 1)) (lc nF f (GB 0)))
    (bq n3 n3 (fun i j => Muu i j - Mu0 i j + qV v i j) d d + bq n3 nF (fun i a => Muf i a - q1 v i a) d f + bq nF nF (fun a b => Mff a b - qO (vc v) a b) f f) := by
  obtain ⟨-, -, -, t0, t1⟩ := f_cls.1 _ h
  --> t0 : uT (cA (vc v)) < cT (vc v) 0;  t1 : uT (cA (vc v)) < cT (vc v) 1
  have A (t) := (hi_lc n3 n3 d d fun i _ j _ => hi_W (q_ok h t) 1 1 i j (vx v) (RN (cA (vc v)))).cmul (qC (vc v) t)
  --> A : ∀ (t : ℕ), HI (fun x => qC (vc v) t * (gau (qA (vc v) t) (pt (vx v)) x * gau (qB (vc v) t) (pt (RN (cA (vc v)))) x * ((∑ i ∈ range n3, d i * ↑(GB 1 i) x) * ∑ j ∈ range n3, d j * ↑(GB 1 j) x))) (qC (vc v) t * bq n3 n3 (fun i j => W3 (fun x => 0) 1 1 i j (qA (vc v) t) (vx v) (qB (vc v) t) (RN (cA (vc v)))) d d)
  have B (l) := (hi_lc n3 n3 d d fun i _ j _ => hi_D (q_ok h 6) 1 i j (vx v) (RN (cA (vc v))) l).cmul (qC (vc v) 6)
  --> B : ∀ (l : Fin 3), HI (fun x => qC (vc v) 6 * (gau (qA (vc v) 6) (pt (vx v)) x * gau (qB (vc v) 6) (pt (RN (cA (vc v)))) x * ((∑ i ∈ range n3, d i * pd l (↑(GB 1 i)) x) * ∑ j ∈ range n3, d j * pd l (↑(GB 1 j)) x))) (qC (vc v) 6 * bq n3 n3 (fun i j => W3 (fun k => if l = k then 1 else 0) 1 1 i j (qA (vc v) 6) (vx v) (qB (vc v) 6) (RN (cA (vc v)))) d d)
  have C (t) (p : uT (cA (vc v)) < cT (vc v) t) := (hi_lc n3 nF d f fun i _ j _ => hi_W (a := cT (vc v) t) (b := -uT (cA (vc v))) (Ok.pos (by linarith)) 1 0 i j (vx v) (RN (cA (vc v)))).cmul (-2 / cP (vc v) 6 * cY (vc v) t)
  --> C : ∀ (t : ℕ), uT (cA (vc v)) < cT (vc v) t → HI (fun x => -2 / cP (vc v) 6 * cY (vc v) t * (gau (cT (vc v) t) (pt (vx v)) x * gau (-uT (cA (vc v))) (pt (RN (cA (vc v)))) x * ((∑ i ∈ range n3, d i * ↑(GB 1 i) x) * ∑ j ∈ range nF, f j * ↑(GB 0 j) x))) (-2 / cP (vc v) 6 * cY (vc v) t * bq n3 nF (fun i j => W3 (fun x => 0) 1 0 i j (cT (vc v) t) (vx v) (-uT (cA (vc v))) (RN (cA (vc v)))) d f)
  have D := (hi_lc (g := fun i => (GB 0 i).1) (h := fun i => (GB 0 i).1) nF nF f f fun i a j b => hi_Gd (fun _ => 0) 0 0 i j (a := -uT (cA (vc v))) (b := 0) (RN (cA (vc v))) (fun _ => 0) (fun k p => by
    --> i : ℕ;  a : i < nF;  j : ℕ;  b : j < nF;  k : ℕ;  p : k < 3
    --> ⊢ 0 < pA 0 0 k (ix 0 k i) (ix 0 k j) + (-uT (cA (vc v)) + 0)
    obtain ⟨_, _⟩ := f_om i a k p; obtain ⟨_, _⟩ := f_om j b k p; rw [pA]; rcases cA_cases (vc v) with e | e <;> rw [e] <;> linarith) fun _ => rfl).cmul (1 / cP (vc v) 6)
  --> D : HI (fun x => 1 / cP (vc v) 6 * (gau (-uT (cA (vc v))) (pt (RN (cA (vc v)))) x * gau 0 (pt fun x => 0) x * ((∑ i ∈ range nF, f i * ↑(GB 0 i) x) * ∑ j ∈ range nF, f j * ↑(GB 0 j) x))) (1 / cP (vc v) 6 * bq nF nF (fun i j => W3 (fun x => 0) 0 0 i j (-uT (cA (vc v))) (RN (cA (vc v))) 0 fun x => 0) f f)
  have U := (((HI.sum (range 6) fun t _ => A t).add (((B 0).add (B 1)).add (B 2))).add ((hi_v (lc n3 d (GB 1)) (lc n3 d (GB 1))).cmul V00)).add ((hi_Kn (lc n3 d (GB 1))).cmul M00)
  refine ((U.add ((C 0 t0).add (C 1 t1))).add D).congr (fun x => ?_) (congrArg₂ _ (congrArg₂ _ ?_ ?_) ?_) <;> clear A B C D U
  --> x : Space  ⊢ (long)
  · simp only [← lc_ap, ← lc_pd]
    simp only [Iv, Xf, g2, Fin.sum_univ_three, Rn, sum_range_succ, sum_range_zero, qA, qB, qC, Nat.reduceEqDiff, Nat.reduceLT, one_ne_zero, and_true, and_false, ↓reduceIte, gau_zero, gau_add]; ring
  · simp only [lc_map vl, bq_lin, ← bq_cmul, ← bq_sum, ← bq_add]; refine bq_congr fun i _ j _ => ?_
    --> i : ℕ;  x✝¹ : i < n3;  j : ℕ;  x✝ : j < n3  ⊢ (long)
    have s (t d k x y i j) := wI_sy (q_ok h t) d 1 k x y i j; simp only [sy] at s
    --> s : ∀ (t d k : ℕ) (x y : ℝ) (i j : ℕ), wI d 1 1 k (ti (tri i j)) (tj (tri i j)) (qA (vc v) t) x (qB (vc v) t) y = wI d 1 1 k i j (qA (vc v) t) x (qB (vc v) t) y
    --> ⊢ (long)
    simp only [Mu0, qV, ovl_eq, kin_eq, GD, qI0_, qI1_, qI2_, qG0_, qG1_, qG2_, qI0_1, qI1_1, qI2_1, qG0_1, qG1_1, qG2_1, puW_eq, pgW_eq, s, W3, vx, Fin.reduceEq, ↓reduceIte]; ring
  --> ⊢ -2 / cP (vc v) 6 * cY (vc v) 0 * bq n3 nF (fun i j => W3 (fun x => 0) 1 0 i j (cT (vc v) 0) (vx v) (-uT (cA (vc v))) (RN (cA (vc v)))) d f + -2 / cP (vc v) 6 * cY (vc v) 1 * bq n3 nF (fun i j => W3 (fun x => 0) 1 0 i j (cT (vc v) 1) (vx v) (-uT (cA (vc v))) (RN (cA (vc v)))) d f = …
  · simp only [← bq_cmul, ← bq_add]; refine bq_congr fun i _ j _ => ?_; simp only [q1, sum2, qF0, qF1, qF2, pfW_eq, W3, vx]; /-> i : ℕ;  x✝¹ : i < n3;  j : ℕ;  x✝ : j < nF  ⊢ (long) -/ ring
  --> ⊢ 1 / cP (vc v) 6 * bq nF nF (fun i j => W3 (fun x => 0) 0 0 i j (-uT (cA (vc v))) (RN (cA (vc v))) 0 fun x => 0) f f = …
  · rw [← bq_cmul]; refine bq_congr fun i _ j _ => ?_; simp only [qO, W3]; /-> i : ℕ;  x✝¹ : i < nF;  j : ℕ;  x✝ : j < nF  ⊢ (long) -/ ring
lemma vertex {v} (hv : v < nV) (h : vc v < nC + 1) (c d) : ∃ f a, HI (Iv (vc v) (pt (vx v)) (lc n3 d (GB 1)) (lc nF f (GB 0))) a ∧ a ≤ MM c d f + bq nM nM (Hv v) c c := by
  obtain ⟨z, hz⟩ : ∃ z, vm nM (Zv v) c = z := ⟨_, rfl⟩
  obtain ⟨f, hf⟩ : ∃ f, vm nO (Fv v) z = f := ⟨_, rfl⟩
  refine ⟨f, _, hi_Iv h d f, ?_⟩
  --> ⊢ bq n3 n3 (fun i j => Muu i j - Mu0 i j + qV v i j) d d + bq n3 nF (fun i a => Muf i a - q1 v i a) d f + bq nF nF (fun a b => Mff a b - qO (vc v) a b) f f ≤ MM c d f + bq nM nM (Hv v) c c
  have kc := Blk.lft nM n3 c d; have kd := Blk.rgt nM n3 c d
  --> kc : Blk (nM + n3) (cat nM c d) 0 nM c;  kd : Blk (nM + n3) (cat nM c d) nM n3 d
  have B := ((kc.pl kc fun i j => Mcc i j - yM i j + ∑ o ∈ range nO, Zv v j o * q5 v i o + if j < i then 2 * qS v i j else if j = i then qS v i j else 0).add
    (kd.pl kc fun i j => Muc i j + ∑ o ∈ range nO, Zv v j o * q2 v i o)).add (kd.pl kd fun i j => Mu0 i j - if j < i then 2 * qV v i j else if j = i then qV v i j else 0) |>.pos (f_vert v hv)
  --> B : 0 ≤ bq nM nM (fun i j => Mcc i j - yM i j + ∑ o ∈ range nO, Zv v j o * q5 v i o + if j < i then 2 * qS v i j else if j = i then qS v i j else 0) c c + bq n3 nM (fun i j => Muc i j + ∑ o ∈ range nO, Zv v j o * q2 v i o) d c + bq n3 n3 (fun i j => Mu0 i j - if j < i then 2 * qV v i j else if j = i then qV v i j else 0) d d
  have t (i j) : tri i j = tri j i := by rw [tri, tri, max_comm, min_comm]
  simp only [bq_add, bq_sub, bq_r (A := Zv v), hz] at B
  --> B : 0 ≤ bq nM nM Mcc c c - bq nM nM yM c c + bq nM nO (q5 v) c z + bq nM nM (fun i j => …) c c + (bq n3 nM Muc d c + bq n3 nO (q2 v) d z) + (bq n3 n3 Mu0 d d - bq n3 n3 (fun i j => …) d d)
  rw [bq_half (B := qS v) fun i j => by simp only [qS, SgS, add_comm], bq_half (B := qV v) fun i j => by simp only [qV, t (ix 1 _ i)]] at B
  --> B : 0 ≤ … + bq nM nM (qS v) c c + … + (bq n3 n3 Mu0 d d - bq n3 n3 (qV v) d d)
  have e2 : bq n3 nO (fun i o => q2 v i o) d z = bq n3 nF (fun i a => q1 v i a) d f := hf ▸ bq_r (A := Fv v)
  have e3 : bq nF nO (q3 v) f z = bq nF nF (fun a b => qO (vc v) a b) f f := hf ▸ bq_r (A := Fv v)
  have e5 : bq nM nO (fun i o => q5 v i o) c z = ∑ o ∈ range nO, z o * z o + bq nF nO (q3 v) f z + bq nM nF Mcf c f := by
    simp only [q5, bq_add, bq_l (A := Zv v), bq_r (A := Fv v), hz, hf, q4, bq_l (A := Fv v), bq_diag, mul_one]
  have e6 : bq nM nM (Hv v) c c = bq nM nM (qS v) c c - bq nM nM yM c c + ∑ o ∈ range nO, z o * z o := by
    unfold Hv qS SgS; simp only [bq_add, bq_sub, bq_sum, div_eq_inv_mul, bq_cmul, bq_one, ← hz, vm, add_left_inj, sub_left_inj]
    --> ⊢ ∑ x ∈ range nSg, Xv v x * bq nM nM (Sig x) c c = ∑ x ∈ range nSg, Xv v x * (2⁻¹ * (bq nM nM (Sig x) c c + bq nM nM (fun i j => Sig x j i) c c))
    refine sc fun k _ => ?_; rw [← bq_T (B := Sig k)]; /-> k : ℕ;  x✝ : k < nSg  ⊢ Xv v k * bq nM nM (Sig k) c c = Xv v k * (2⁻¹ * (bq nM nM (Sig k) c c + bq nM nM (Sig k) c c)) -/ ring
  simp only [bq_add, bq_sub, MM]; /-> ⊢ bq n3 n3 Muu d d - bq n3 n3 Mu0 d d + bq n3 n3 (qV v) d d + (bq n3 nF Muf d f - bq n3 nF (q1 v) d f) + (bq nF nF Mff f f - bq nF nF (qO (vc v)) f f) ≤ bq nM nM Mcc c c + bq n3 nM Muc d c + bq n3 n3 Muu d d + bq nM nF Mcf c f + bq n3 nF Muf d f + bq nF nF Mff f f + bq nM nM (Hv v) c c -/ linarith only [B, e2, e3, e5, e6]
set_option maxHeartbeats 1000000 in
lemma mixl {c k n p} {w : ℕ → ℝ} {v : ℕ → ℕ} {P : ℕ → Space} (hc : c < nC) (hk : k < nC + 1) (w0 : ∀ e, 0 ≤ w e) (w1 : ∑ e ∈ range n, w e = 1) (hv : ∀ e < n, v e < nV ∧ vc (v e) = k ∧ pt (vx (v e)) = P e)
    (hV : ∀ x, cP c 0 * gau (cP c 1) p x ≤ qC k 0 * ∑ e ∈ range n, w e * gau (cP k 1) (P e) x) (hM : ∀ x, cP c 2 * gau (cP c 3) p x ≤ qC k 6 * ∑ e ∈ range n, w e * gau (cP k 3) (P e) x)
    (hX : ∀ x, ∀ t < 2, cY c t * exp (-(cT c t * cP c 4)) * gau (cT c t) p x ≤ cY k t * ∑ e ∈ range n, w e * gau (cT k t) (P e) x ∧ cY k t * ∑ e ∈ range n, w e * gau (cT k t) (P e) x ≤ cY c t * gau (cT c t * (1 - cT c t * cP c 5 / 2)) p x)
    (hK : ∀ x, cP c 7 * gau (cP c 8) p x ≤ (sC (cA k) - cP k 6) * gau (uT (cA k)) (Rn (cA k)) x) (hE : ∑ e ∈ range n, w e * vE (v e) ≤ cE c + sca c p) : Low 19 10 (Vp p) (Np p - par 13) := by
  obtain ⟨cl, s1, s2, -, h49, -⟩ := f_cls; have b0 := (cl k hk).1; clear cl
  --> s1 : 0 ≤ sC 1;  s2 : 0 ≤ sC 2;  h49 : nC ≤ 49;  b0 : 0 < cP k 6
  have kv := (kVn.sub (kYp c p)).sub (Kato.const mu)
  --> kv : Kato fun x => Vn x - Yp c p x - mu
  intro ψ a b pa; have g := good_cpt a b
  --> ψ : Cf 19 → ℝ;  a : Smo ψ;  b : HasCompactSupport ψ;  pa : Pauli 10 ψ;  g : Good ψ
  --> ⊢ 0 ≤ en (pot (Vp p) vee (Np p - par 13)) ψ
  refine ((Val.mix (fun e => val_v (v e)) w0 w1).low kv (add_le_add le_rfl hE) (fun φ => ?_) g pa).trans (add_le_add le_rfl (integral_mono ((kato_pot (n := 17) kv ksr _).int g.2.1.sq)
    ((kato_pot (n := 17) (kato_nuc _) kato2 _).int g.2.1.sq) fun x => mul_le_mul_of_nonneg_right (pot_le c p x) (sq_nonneg _)))
  --> φ : ↥H1
  --> ⊢ (∑ z ∈ range nG, gW z * (ip (gqD z)) (vl φ) ^ 2 - bq nM nM (fun p q => ∑ e ∈ range n, w e * Hv (v e) p q) (fun p => (ip (oD p)) (vl φ)) fun p => (ip (oD p)) (vl φ)) ≤ hq1 (1 / 2) (fun x => Vn x - Yp c p x - mu) ↑φ
  obtain ⟨d, r, hφ, O⟩ := one φ
  --> d : ℕ → ℝ;  r : ↥H1;  hφ : φ = lc n3 d (GB 1) + r
  --> O : ∀ (f : ℕ → ℝ), ∑ z ∈ range nG, gW z * (ip (gqD z)) (vl φ) ^ 2 + (tp * (Sf r) r + ((Uf 3 sC) r) r) + 2 * (ip (lc nF f (GD 0))) (vl r) + MM (fun p => (ip (oD p)) (vl φ)) d f ≤ (1 + gm) * (Sf φ) φ + ((Uf nU uC) φ) φ
  generalize (fun p => ip (oD p) (vl φ)) = z at O ⊢
  --> z : ℕ → ℝ;  O : ∀ (f : ℕ → ℝ), … + MM z d f ≤ …  ⊢ … - bq nM nM … z z ≤ …
  have := fun e h => vertex (hv e h).1 ((hv e h).2.1 ▸ hk) z d
  --> this : ∀ e < n, ∃ f a, HI (Iv (vc (v e)) (pt (vx (v e))) (lc n3 d (GB 1)) (lc nF f (GB 0))) a ∧ a ≤ MM z d f + bq nM nM (Hv (v e)) z z
  choose! f a ha la using this
  --> f : ℕ → ℕ → ℝ;  a : ℕ → ℝ
  --> ha : ∀ e < n, HI (Iv (vc (v e)) (pt (vx (v e))) (lc n3 d (GB 1)) (lc nF (f e) (GB 0))) (a e)
  --> la : ∀ e < n, a e ≤ MM z d (f e) + bq nM nM (Hv (v e)) z z
  replace ha := fun e h => (ha e h).congr (g := Iv k (P e) (lc n3 d (GB 1)) (lc nF (f e) (GB 0))) fun x => by rw [(hv e h).2.1, (hv e h).2.2]
  --> ha : ∀ e < n, HI (Iv k (P e) (lc n3 d (GB 1)) (lc nF (f e) (GB 0))) (a e)
  generalize lc n3 d (GB 1) = u at ha hφ
  --> u : ↥H1;  ha : ∀ e < n, HI (Iv k (P e) u (lc nF (f e) (GB 0))) (a e);  hφ : φ = u + r
  have D (i f g) := HI.sum (range nXp) fun t _ => (hi_dv (a := xT t) (abs_nonneg _) p f g).cmul (cX c i t)
  --> D : ∀ (i : ℕ) (f g : ↥H1), HI (fun x => ∑ i_1 ∈ range nXp, cX c i i_1 * dv (xT i_1) ‖x - p‖ (↑f x) (rd p f x) (↑g x) (rd p g x)) (∑ i_1 ∈ range nXp, cX c i i_1 * 0)
  have L := (hi_Vf (kYp c p) φ φ).lb.le ((((HI.sum (range n) fun e h => ((ha e (mem_range.1 h)).add ((hi_v (lc nF (f e) (GB 0)) r).cmul 2)).cmul (w e)).add
      ((((hi_Kn r).cmul a0).add ((hi_v r r).cmul k0)).cmul tp)).add (hi_Uf 3 sC r r)).add (((D 1 u u).add (D 0 r r)).add ((D 2 u r).cmul 2))) ((ae_r p).mono fun x r0 => by
    --> x : Space;  r0 : 0 < ‖x - p‖  ⊢ (long)
    have R := rad_p hc (by omega) r0 (sle fun t h => (hX x t h).1) (sle fun t h => (hX x t h).2)
    have m0 : 0 ≤ cP c 2 * gau (cP c 3) p x + M00 := by simpa [gau] using R 0 0 1 0
    have t0 : 0 ≤ tp * a0 := by simpa using R 0 0 0 1
    replace R := R (u.1 x) (r.1 x) (rd p u x) (rd p r x)
    have S : ∑ e ∈ range n, (w e * gau (cP k 1) (P e) x * (qC k 0 * u.1 x ^ 2) + w e * gau (cP k 3) (P e) x * (qC k 6 * g2 u.1 x) + w e * gau (cT k 0) (P e) x * (cY k 0 * (u.1 x ^ 2 + 2 * u.1 x * r.1 x)) +
        w e * gau (cT k 1) (P e) x * (cY k 1 * (u.1 x ^ 2 + 2 * u.1 x * r.1 x)) + w e * (V00 * u.1 x ^ 2 + M00 * g2 u.1 x - cP k 6 * gau (uT (cA k)) (Rn (cA k)) x * r.1 x ^ 2)) ≤
        ∑ e ∈ range n, w e * (Iv k (P e) u (lc nF (f e) (GB 0)) x + 2 * ((lc nF (f e) (GB 0)).1 x * r.1 x)) := sle fun e _ => by
      --> e : ℕ;  x✝ : e < n  ⊢ (long)
      have q := mul_pos b0 (gau_pos (uT (cA k)) (Rn (cA k)) x)
      --> q : 0 < cP k 6 * gau (uT (cA k)) (Rn (cA k)) x  ⊢ (long)
      have i : gau (-uT (cA k)) (Rn (cA k)) x / cP k 6 = (cP k 6 * gau (uT (cA k)) (Rn (cA k)) x)⁻¹ := by simp [gau, exp_neg, div_eq_mul_inv]
      simp only [Iv, i]; generalize cP k 6 * gau _ _ x = b at q ⊢; generalize (lc nF (f e) (GB 0)).1 x = F
      --> b : ℝ;  q : 0 < b;  F : ℝ  ⊢ (long)
      have := mul_le_mul_of_nonneg_left (two_mul_le_add_mul_sq (a := r.1 x) (b := Xf k (P e) x * u.1 x - F) q) (w0 e); rw [Xf] at *; /-> this : w e * (2 * ↑r x * ((cY k 0 * gau (cT k 0) (P e) x + cY k 1 * gau (cT k 1) (P e) x) * ↑u x - F)) ≤ w e * (b * ↑r x ^ 2 + b⁻¹ * ((cY k 0 * gau (cT k 0) (P e) x + cY k 1 * gau (cT k 1) (P e) x) * ↑u x - F) ^ 2)  ⊢ (long) -/ linarith only [this]
    simp only [sum_add_distrib, ← sum_mul, w1] at S
    --> S : (∑ i ∈ range n, w i * gau (cP k 1) (P i) x) * (qC k 0 * ↑u x ^ 2) + (∑ i ∈ range n, w i * gau (cP k 3) (P i) x) * (qC k 6 * g2 (↑u) x) + (∑ i ∈ range n, w i * gau (cT k 0) (P i) x) * … + (∑ i ∈ range n, w i * gau (cT k 1) (P i) x) * … + 1 * … ≤ …
    --> ⊢ (long)
    have K : sC 0 + sC (cA k) * gau (uT (cA k)) (Rn (cA k)) x ≤ Us 3 sC x := by
      have a := mul_nonneg s1 (gau_pos (uT 1) (Rn 1) x).le; have b := mul_nonneg s2 (gau_pos (uT 2) (Rn 2) x).le
      --> la : ∀ e < n, a✝ e ≤ MM z d (f e) + bq nM nM (Hv (v e)) z z
      --> ha : ∀ e < n, HI (Iv k (P e) u (lc nF (f e) (GB 0))) (a✝ e);  a : 0 ≤ sC 1 * gau (uT 1) (Rn 1) x
      --> b : 0 ≤ sC 2 * gau (uT 2) (Rn 2) x
      rw [Us, sum3, gU0]; simp only [gU, uA, Nat.reduceLT, ↓reduceIte]; /-> ⊢ … ≤ sC 0 * 1 + sC 1 * gau (uT 1) (Rn 1) x + sC 2 * gau (uT 2) (Rn 2) x -/ rcases cA_cases k with e | e <;> rw [e] <;> linarith only [a, b]
    have a1 := mul_le_mul_of_nonneg_right (hV x) (sq_nonneg (u.1 x)); have a2 := mul_le_mul_of_nonneg_right (hM x) (g2_pos u.1 x); have a3 := mul_le_mul_of_nonneg_right (add_le_add K (hK x)) (sq_nonneg (r.1 x))
    --> a1 : cP c 0 * gau (cP c 1) p x * ↑u x ^ 2 ≤ (qC k 0 * ∑ e ∈ range n, w e * gau (cP k 1) (P e) x) * ↑u x ^ 2
    --> a2 : cP c 2 * gau (cP c 3) p x * g2 (↑u) x ≤ (qC k 6 * ∑ e ∈ range n, w e * gau (cP k 3) (P e) x) * g2 (↑u) x
    --> a3 : (sC 0 + sC (cA k) * gau (uT (cA k)) (Rn (cA k)) x + cP c 7 * gau (cP c 8) p x) * ↑r x ^ 2 ≤ (Us 3 sC x + (sC (cA k) - cP k 6) * gau (uT (cA k)) (Rn (cA k)) x) * ↑r x ^ 2
    --> ⊢ (long)
    have a4 := mul_le_mul_of_nonneg_left (rd_le p u x) m0; have a5 := mul_le_mul_of_nonneg_left (rd_le p r x) t0
    --> a4 : (cP c 2 * gau (cP c 3) p x + M00) * rd p u x ^ 2 ≤ (cP c 2 * gau (cP c 3) p x + M00) * g2 (↑u) x
    --> a5 : tp * a0 * rd p r x ^ 2 ≤ tp * a0 * g2 (↑r) x  ⊢ (long)
    rw [show φ.1 x = u.1 x + r.1 x by rw [hφ]; rfl]; simp only [dv, Yp, gau, sum2] at R S a1 a2 a3 a4 ⊢; linarith only [R, S, a1, a2, a3, a4, a5])
  --> L : ((Vf ⋯) φ) φ ≤ ∑ i ∈ range n, w i * (a i + 2 * (ip (vl (lc nF (f i) (GB 0)))) (vl r)) + tp * (a0 * (Kn r) r + k0 * (ip (vl r)) (vl r)) + ((Uf 3 sC) r) r + (∑ i ∈ range nXp, cX c 1 i * 0 + ∑ i ∈ range nXp, cX c 0 i * 0 + 2 * ∑ i ∈ range nXp, cX c 2 i * 0)
  have T := sle (n := n) fun e h => mul_le_mul_of_nonneg_left (show a e + 2 * ip (vl (lc nF (f e) (GB 0))) (vl r) ≤ bq nM nM (Hv (v e)) z z + ((1 + gm) * Sf φ φ + Uf nU uC φ φ - ∑ z ∈ range nG, gW z * ip (gqD z) (vl φ) ^ 2 - (tp * Sf r r + Uf 3 sC r r)) by
    have := O (f e); unfold GD at this; rw [lc_map vl]; linarith only [this, la e h]) (w0 e)
  --> T : ∑ i ∈ range n, w i * (a i + 2 * (ip (vl (lc nF (f i) (GB 0)))) (vl r)) ≤ ∑ i ∈ range n, w i * (bq nM nM (Hv (v i)) z z + ((1 + gm) * (Sf φ) φ + ((Uf nU uC) φ) φ - ∑ z ∈ range nG, gW z * (ip (gqD z)) (vl φ) ^ 2 - (tp * (Sf r) r + ((Uf 3 sC) r) r)))
  simp only [mul_add _ (bq ..), sum_add_distrib, ← sum_mul, w1] at T
  --> T : … ≤ ∑ x ∈ range n, w x * bq nM nM (Hv (v x)) z z + 1 * …
  have V := (((hi_Vf kVn φ φ).sub (hi_Vf (kYp c p) φ φ)).sub ((hi_v φ φ).cmul mu)).congr (g := fun y => (Vn y - Yp c p y - mu) * φ.1 y ^ 2) fun y => by ring
  --> V : HI (fun y => (Vn y - Yp c p y - mu) * ↑φ y ^ 2) (((Vf kVn) φ) φ - ((Vf ⋯) φ) φ - mu * (ip (vl φ)) (vl φ))
  simp only [mul_zero, sum_const_zero, ← Sf_eq] at L
  --> L : ((Vf ⋯) φ) φ ≤ … + tp * (Sf r) r + ((Uf 3 sC) r) r + (0 + 0 + 0)
  rw [hq1, V.2, (hi_Kn φ).2, bq_sum]; simp only [bq_cmul]; /-> ⊢ … - ∑ x ∈ range n, w x * bq nM nM (Hv (v x)) z z ≤ 1 / 2 * (Kn φ) φ + (((Vf kVn) φ) φ - ((Vf ⋯) φ) φ - mu * (ip (vl φ)) (vl φ)) -/ linarith only [L, T, nuclear φ]
lemma low_far {p : Space} (h : rFar + 3 ≤ ‖p‖) : LowP (par 13) p := fun o => by
  --> ⊢ Low 19 10 (Vp p) (Np p - par 13)
  obtain ⟨v0, vc0, x0, -, -, -, -, k7, d4, eA, e6, T, E⟩ := f_far
  --> v0 : 0 < nV;  vc0 : vc 0 = nC;  x0 : ∀ k < 3, vx 0 k = 0;  k7 : cP 0 7 = 0;  d4 : cP nC 4 = 0
  --> eA : cA nC = cA 0;  e6 : cP nC 6 = cP 0 6
  --> T : ∀ t < 2, cY 0 t = 0 ∧ cY nC t = 0 ∧ cP nC (2 * t + 1) < 0 ∧ cP 0 (2 * t) * rexp (-(cP 0 (2 * t + 1) * -cP nC (2 * t + 1) / (cP 0 (2 * t + 1) + -cP nC (2 * t + 1)) * (rFar + 3) ^ 2)) ≤ cP nC (2 * t)
  --> E : vE 0 + ∑ a ∈ range 3, (ffC a 0 + |ffC a 1| * rexp (-(|ffC a 2| * rFar ^ 2))) ≤ cE 0
  obtain ⟨-, -, -, c0, -, cl⟩ := f_cls; obtain ⟨nn, b, -⟩ := cl 0 c0; clear cl
  --> c0 : 0 < nC;  nn : ∀ i < 9, 0 ≤ cP 0 i;  b : cP 0 6 ≤ sC (cA 0)
  have r0 : 0 ≤ rFar := abs_nonneg _
  have G (t) (ht : t < 2) (x) : cP 0 (2 * t) * gau (cP 0 (2 * t + 1)) p x ≤ cP nC (2 * t) * gau (cP nC (2 * t + 1)) 0 x := by
    obtain ⟨-, -, n, l⟩ := T t ht; have a := nn (2 * t + 1) (by omega); have n := neg_pos.2 n
    --> n✝ : cP nC (2 * t + 1) < 0
    --> l : cP 0 (2 * t) * rexp (-(cP 0 (2 * t + 1) * -cP nC (2 * t + 1) / (cP 0 (2 * t + 1) + -cP nC (2 * t + 1)) * (rFar + 3) ^ 2)) ≤ cP nC (2 * t)
    --> a : 0 ≤ cP 0 (2 * t + 1);  n : 0 < -cP nC (2 * t + 1)
    refine le_trans ?_ (mul_le_mul_of_nonneg_right l (gau_pos ..).le); rw [mul_assoc]; refine mul_le_mul_of_nonneg_left ?_ (nn _ (by omega))
    --> ⊢ gau (cP 0 (2 * t + 1)) p x ≤ rexp (-(cP 0 (2 * t + 1) * -cP nC (2 * t + 1) / (cP 0 (2 * t + 1) + -cP nC (2 * t + 1)) * (rFar + 3) ^ 2)) * gau (cP nC (2 * t + 1)) 0 x
    rw [gau, gau, ← exp_add, exp_le_exp]; have d := dist3 (add_pos_of_nonneg_of_pos a n) x p 0; rw [sub_zero p] at d
    --> d : cP 0 (2 * t + 1) * -cP nC (2 * t + 1) / (cP 0 (2 * t + 1) + -cP nC (2 * t + 1)) * ‖p‖ ^ 2 ≤ cP 0 (2 * t + 1) * ‖x - p‖ ^ 2 + -cP nC (2 * t + 1) * ‖x - 0‖ ^ 2
    --> ⊢ -(cP 0 (2 * t + 1) * ‖x - p‖ ^ 2) ≤ -… + -(cP nC (2 * t + 1) * ‖x - 0‖ ^ 2)
    linarith only [(mul_le_mul_of_nonneg_left (pow_le_pow_left₀ (by linarith only [r0]) h 2) (by positivity)).trans d]
  refine mixl (n := 1) (w := fun _ => 1) (v := fun _ => 0) (P := fun _ => 0) c0 nC.lt_succ_self (fun _ => zero_le_one) (by simp) (fun _ _ => ⟨v0, vc0, by ext k; /-> x✝¹ : ℕ;  x✝ : x✝¹ < 1;  k : Fin 3  ⊢ (pt (vx 0)).ofLp k = WithLp.ofLp 0 k -/ exact x0 k k.2⟩)
    (fun x => by simpa [qC, d4] using G 0 two_pos x) (fun x => by simpa [qC, d4] using G 1 one_lt_two x) (fun x t h => by simp [(T t h).1, (T t h).2.1]) (fun x => ?_) ?_
  --> x : Space  ⊢ cP 0 7 * gau (cP 0 8) p x ≤ (sC (cA nC) - cP nC 6) * gau (uT (cA nC)) (Rn (cA nC)) x
  · rw [k7, zero_mul, eA, e6]; /-> ⊢ 0 ≤ (sC (cA 0) - cP 0 6) * gau (uT (cA 0)) (Rn (cA 0)) x -/ exact mul_nonneg (sub_nonneg.2 b) (gau_pos ..).le
  --> ⊢ ∑ e ∈ range 1, 1 * vE 0 ≤ cE 0 + sca 0 p
  · have : ∑ a ∈ range 3, -(ffC a 0 + |ffC a 1| * exp (-(|ffC a 2| * rFar ^ 2))) ≤ sca 0 p := sle fun a k => le_trans (by
      --> a : ℕ;  k : a < 3
      --> ⊢ -(ffC a 0 + |ffC a 1| * rexp (-(|ffC a 2| * rFar ^ 2))) ≤ -(ffC a 0 + |ffC a 1| * rexp (-(|ffC a 2| * ‖p - Rn a‖ ^ 2)))
      have n : ‖Rn a‖ ≤ 3 := le_of_sq_le_sq (by rw [nsq, Fin.sum_univ_three]; interval_cases a <;> simp [Rn, RN] <;> norm_num) (by norm_num)
      have : rFar ≤ ‖p - Rn a‖ := by linarith only [norm_sub_norm_le p (Rn a), n, h]
      gcongr) (rad_far k (o a k))
    rw [sum_neg_distrib] at this; rw [sum_range_one]; /-> this : -∑ x ∈ range 3, (ffC x 0 + |ffC x 1| * rexp (-(|ffC x 2| * rFar ^ 2))) ≤ sca 0 p  ⊢ 1 * vE 0 ≤ cE 0 + sca 0 p -/ linarith only [this, E]
lemma low_cell {i t} (hi : i < tK 1 + 1) (u : Un t) : LowP (par 13) (cpt (blo 1 i) (bh i) t) := fun o => by
  --> ⊢ Low 19 10 (Vp (cpt (blo 1 i) (bh i) t)) (Np (cpt (blo 1 i) (bh i) t) - par 13)
  obtain ⟨hc, d2, h2, ka, V⟩ := f_cell i hi; obtain ⟨nn, b, tl, -⟩ := f_cls.2.2.2.2.2 _ hc
  --> hc : lc_ i < nC;  d2 : (∑ k ∈ range 3, bh i k ^ 2) / 4 ≤ cP (lc_ i) 4
  --> h2 : ∀ k < 3, bh i k ^ 2 ≤ cP (lc_ i) 5
  --> ka : cP (lc_ i) 7 ≤ (sC (cA (lc_ i)) - cP (lc_ i) 6) * rexp (-(uT (cA (lc_ i)) * cP (lc_ i) 8 / (cP (lc_ i) 8 - uT (cA (lc_ i))) * ∑ k ∈ range 3, max (bhi 1 i k - RN (cA (lc_ i)) k) (RN (cA (lc_ i)) k - blo 1 i k) ^ 2))
  --> V : ∀ e < 8, lv i e < nV ∧ vc (lv i e) = lc_ i ∧ ∀ k < 3, vx (lv i e) k = if bt e k = 0 then blo 1 i k else bhi 1 i k
  --> nn : ∀ i_1 < 9, 0 ≤ cP (lc_ i) i_1;  b : cP (lc_ i) 6 ≤ sC (cA (lc_ i))
  --> tl : uT (cA (lc_ i)) < cP (lc_ i) 8
  have G (j k) (a : j < 9) (b : k < 9) (x) := mul_le_mul_of_nonneg_left (u.lo (nn k b) d2 (blo 1 i) x) (nn j a)
  --> G : ∀ (j k : ℕ), j < 9 → k < 9 → ∀ (x : Space), cP (lc_ i) j * gau (cP (lc_ i) k) (cpt (blo 1 i) (bh i) t) x ≤ cP (lc_ i) j * (rexp (cP (lc_ i) k * cP (lc_ i) 4) * ∑ e ∈ range 8, W8 t e * gau (cP (lc_ i) k) (cpt (blo 1 i) (bh i) fun k => ↑(bt e k)) x)
  refine mixl (P := fun e => cpt (blo 1 i) (bh i) fun k => bt e k) hc (Nat.lt_succ_of_lt hc) u.pos (W8_one t) (fun e h => ⟨(V e h).1, (V e h).2.1, ?_⟩)
    (fun x => by simpa [qC, mul_assoc] using G 0 1 (by omega) (by omega) x) (fun x => by simpa [qC, mul_assoc] using G 2 3 (by omega) (by omega) x) (fun x s _ => ⟨?_, ?_⟩) (fun x => ?_) (scal hi u o)
  --> e : ℕ;  h : e < 8  ⊢ pt (vx (lv i e)) = cpt (blo 1 i) (bh i) fun k => ↑(bt e k)
  · ext k; simp only [cpt, pt_ap, (V e h).2.2 k k.2, bh]; have a : bt e k = 0 ∨ bt e k = 1 := Nat.mod_two_eq_zero_or_one _
    --> k : Fin 3
    --> ⊢ (if bt e ↑k = 0 then blo 1 i ↑k else bhi 1 i ↑k) = blo 1 i ↑k + ↑(bt e ↑k) * (bhi 1 i ↑k - blo 1 i ↑k)
    rcases a with a | a <;> simp [a]
  --> x : Space;  s : ℕ;  x✝ : s < 2
  --> ⊢ cY (lc_ i) s * rexp (-(cT (lc_ i) s * cP (lc_ i) 4)) * gau (cT (lc_ i) s) (cpt (blo 1 i) (bh i) t) x ≤ cY (lc_ i) s * ∑ e ∈ range 8, W8 t e * gau (cT (lc_ i) s) (cpt (blo 1 i) (bh i) fun k => ↑(bt e k)) x
  · rw [mul_assoc]; refine mul_le_mul_of_nonneg_left ?_ (abs_nonneg _); rw [exp_neg, inv_mul_le_iff₀ (exp_pos _)]; /-> ⊢ … ≤ rexp (cT (lc_ i) s * cP (lc_ i) 4) * … -/ exact u.lo (abs_nonneg _) d2 _ x
  --> x : Space;  s : ℕ;  x✝ : s < 2
  --> ⊢ cY (lc_ i) s * ∑ e ∈ range 8, W8 t e * gau (cT (lc_ i) s) (cpt (blo 1 i) (bh i) fun k => ↑(bt e k)) x ≤ cY (lc_ i) s * gau (cT (lc_ i) s * (1 - cT (lc_ i) s * cP (lc_ i) 5 / 2)) (cpt (blo 1 i) (bh i) t) x
  · exact mul_le_mul_of_nonneg_left (u.hi (abs_nonneg _) h2 _ x) (abs_nonneg _)
  --> x : Space
  --> ⊢ cP (lc_ i) 7 * gau (cP (lc_ i) 8) (cpt (blo 1 i) (bh i) t) x ≤ (sC (cA (lc_ i)) - cP (lc_ i) 6) * gau (uT (cA (lc_ i))) (Rn (cA (lc_ i))) x
  · refine (mul_le_mul_of_nonneg_right ka (gau_pos ..).le).trans ?_; rw [mul_assoc]; refine mul_le_mul_of_nonneg_left ?_ (sub_nonneg.2 b)
    --> ⊢ rexp (-(uT (cA (lc_ i)) * cP (lc_ i) 8 / (cP (lc_ i) 8 - uT (cA (lc_ i))) * ∑ k ∈ range 3, max (bhi 1 i k - RN (cA (lc_ i)) k) (RN (cA (lc_ i)) k - blo 1 i k) ^ 2)) * … ≤ …
    rw [gau, gau, ← exp_add, exp_le_exp]; clear G V ka nn b h2 d2
    --> ⊢ -… + -(cP (lc_ i) 8 * ‖x - cpt (blo 1 i) (bh i) t‖ ^ 2) ≤ -(uT (cA (lc_ i)) * ‖x - Rn (cA (lc_ i))‖ ^ 2)
    generalize cA (lc_ i) = a at *; generalize cP (lc_ i) 8 = T at *; have t0 := uT_nn a; generalize uT a = τ at *
    --> a : ℕ;  T τ : ℝ;  tl : τ < T;  t0 : 0 ≤ τ
    --> ⊢ -(τ * T / (T - τ) * ∑ k ∈ range 3, max (bhi 1 i k - RN a k) (RN a k - blo 1 i k) ^ 2) + -(T * ‖x - cpt (blo 1 i) (bh i) t‖ ^ 2) ≤ -(τ * ‖x - Rn a‖ ^ 2)
    have D : ‖cpt (blo 1 i) (bh i) t - Rn a‖ ^ 2 ≤ ∑ k ∈ range 3, max (bhi 1 i k - RN a k) (RN a k - blo 1 i k) ^ 2 := (pt_dist ..).trans_le (sle fun k h => by
      --> k : ℕ;  h : k < 3
      --> ⊢ (blo 1 i k + t k * bh i k - RN a k) ^ 2 ≤ max (bhi 1 i k - RN a k) (RN a k - blo 1 i k) ^ 2
      obtain ⟨p, q⟩ := u k h; have l := f_leaf 1 one_lt_two i hi k h
      --> p : 0 ≤ t k;  q : t k ≤ 1;  l : blo 1 i k < bhi 1 i k
      apply sq_le_sq' <;> simp only [bh] <;> nlinarith [le_max_left (bhi 1 i k - RN a k) (RN a k - blo 1 i k), le_max_right (bhi 1 i k - RN a k) (RN a k - blo 1 i k)])
    have T0 := t0.trans_lt tl; have T1 := sub_pos.2 tl; have q : 0 ≤ τ * T / (T - τ) := by positivity
    --> T0 : 0 < T;  T1 : 0 < T - τ
    have d := dist3 (add_pos_of_pos_of_nonneg T0 q) (cpt (blo 1 i) (bh i) t) x (Rn a)
    --> d : T * (τ * T / (T - τ)) / (T + τ * T / (T - τ)) * ‖x - Rn a‖ ^ 2 ≤ T * ‖cpt (blo 1 i) (bh i) t - x‖ ^ 2 + τ * T / (T - τ) * ‖cpt (blo 1 i) (bh i) t - Rn a‖ ^ 2
    rw [show T * (τ * T / (T - τ)) / (T + τ * T / (T - τ)) = τ by rw [div_eq_iff (by positivity)]; field_simp; ring, norm_sub_rev _ x] at d
    --> d : τ * ‖x - Rn a‖ ^ 2 ≤ T * ‖x - cpt (blo 1 i) (bh i) t‖ ^ 2 + …
    linarith only [d, mul_le_mul_of_nonneg_left D q]
lemma lower (p : Space) (a : 0 ≤ p 0) (b : 0 ≤ p 1) : LowP (par 13) p := by
  obtain ⟨e, -⟩ | ⟨-, k, h⟩ := box_cases (tlo 1 0) (thi 1 0) p
  --> e : ↑(boxD (tlo 1 0) (thi 1 0)) p = 1
  · obtain ⟨i, hi, n⟩ := exists_ne_zero_of_sum_ne_zero (((tree one_lt_two p).trans e).trans_ne one_ne_zero); rw [mem_range] at hi
    --> i : ℕ;  hi : i < tK 1 + 1;  n : ↑(bxD 1 i) p ≠ 0
    have h := ((box_cases (blo 1 i) (bhi 1 i) p).resolve_right fun h => n h.1).2
    --> h : ∀ (k : Fin 3), blo 1 i ↑k ≤ p.ofLp k ∧ p.ofLp k < bhi 1 i ↑k
    have H (k : ℕ) : ∃ t : ℝ, ∀ hk : k < 3, (0 ≤ t ∧ t ≤ 1) ∧ p ⟨k, hk⟩ = blo 1 i k + t * bh i k := by
      by_cases hk : k < 3
      swap; /-> hk : ¬k < 3 -/ exact ⟨0, fun h => absurd h hk⟩
      --> hk : k < 3
      obtain ⟨l, r⟩ := h ⟨k, hk⟩; have q : 0 < bh i k := sub_pos.2 (l.trans_lt r)
      --> l : blo 1 i ↑⟨k, hk⟩ ≤ p.ofLp ⟨k, hk⟩;  r : p.ofLp ⟨k, hk⟩ < bhi 1 i ↑⟨k, hk⟩
      exact ⟨(p ⟨k, hk⟩ - blo 1 i k) / bh i k, fun _ => ⟨⟨div_nonneg (sub_nonneg.2 l) q.le, (div_le_one q).2 (sub_le_sub_right r.le _)⟩, by field_simp; /-> ⊢ p.ofLp ⟨k, x✝⟩ = blo 1 i k + (p.ofLp ⟨k, x✝⟩ - blo 1 i k) -/ ring⟩⟩
    obtain ⟨t, ht⟩ := Classical.skolem.1 H
    --> t : ℕ → ℝ
    --> ht : ∀ (x : ℕ) (hk : x < 3), (0 ≤ t x ∧ t x ≤ 1) ∧ p.ofLp ⟨x, hk⟩ = blo 1 i x + t x * bh i x
    have E : p = cpt (blo 1 i) (bh i) t := by ext k; /-> k : Fin 3  ⊢ p.ofLp k = (cpt (blo 1 i) (bh i) t).ofLp k -/ exact (ht k k.2).2
    rw [E]; /-> ⊢ LowP (par 13) (cpt (blo 1 i) (bh i) t) -/ exact low_cell hi fun k hk => (ht k hk).1
  --> k : Fin 3;  h : p.ofLp k < tlo 1 0 ↑k ∨ thi 1 0 ↑k ≤ p.ofLp k
  · obtain ⟨-, -, -, l0, l1, l2, u, -⟩ := f_far
    --> l0 : tlo 1 0 0 ≤ 0;  l1 : tlo 1 0 1 ≤ 0;  l2 : tlo 1 0 2 ≤ -(rFar + 3)
    --> u : ∀ k < 3, rFar + 3 ≤ thi 1 0 k
    refine low_far (le_trans ?_ (PiLp.norm_apply_le p k)); rw [norm_eq_abs, le_abs]
    --> ⊢ rFar + 3 ≤ p.ofLp k ∨ rFar + 3 ≤ -p.ofLp k
    rcases h with h | h
    --> h : p.ofLp k < tlo 1 0 ↑k
    · right; /-> ⊢ rFar + 3 ≤ -p.ofLp k -/ fin_cases k <;> simp at h ⊢ <;> linarith
    --> h : thi 1 0 ↑k ≤ p.ofLp k
    · exact .inl ((u k k.2).trans h)
end P
end

end

theorem main : Facts → Claim (-167.3197) ∧ ¬Claim (-157.4255) := by
  intro h
  --> h : Facts
  have : FF := ⟨h⟩
  obtain ⟨a, b⟩ := P.final P.lower P.upper
  --> a : Numerics.par 13 ≤ quantity;  b : quantity < Numerics.par 17
  obtain ⟨c, d⟩ := f_fin
  --> c : -167.3197 ≤ Numerics.par 13;  d : Numerics.par 17 < -157.4255
  unfold Claim
  --> ⊢ -167.3197 ≤ quantity ∧ ¬-157.4255 ≤ quantity
  exact ⟨by linarith, fun e => by linarith⟩
```
